# Quantum backflow: bounds proved in Lean

## Problem

I want a rigorous lower bound on the net probability that flows to the right past a point in a given time, for a free particle on a line whose momentum is certain to be positive. Classically that flow can't be negative, but in quantum mechanics it can. This is quantum backflow, and its greatest size is the Bracken–Melloy constant, which doesn't depend on the mass, the time or ħ. The Hamiltonian is p²/2, with ħ = 1, and the flow is the integral of the probability current at the origin from time 0 to time 1. The bound must hold for every normalised wavefunction that has only positive momenta. The known infimum, from my own calculation with a cutoff on the momentum that I extrapolated to infinity, is -0.038451.

## Result

The exact value is -0.03845056501859962218282417285687147597238120143041044700689739480568101554633… The proved lower and upper bounds agree to 152891 decimal places. The bounds differ by 5.2e-152892 of the size of the lower one. The known value quoted above is only approximate.

## The claim in Lean 4

```lean
import Mathlib

open MeasureTheory

/-- The particle's momentum is certain to be above this. -/
noncomputable def leastMomentum : ℝ := 0

/-- The wavefunction at time `t` and position `x` of a free particle that starts with the
amplitude `φ p` for each momentum `p`. -/
noncomputable def wave (φ : ℝ → ℂ) (t x : ℝ) : ℂ :=
  (∫ p : ℝ, φ p * Complex.exp (Complex.I * (p * x - p ^ 2 * t / 2))) / √(2 * Real.pi)

/-- The probability current to the right through the origin at time `t`. -/
noncomputable def current (φ : ℝ → ℂ) (t : ℝ) : ℝ :=
  (star (wave φ t 0) * deriv (wave φ t) 0).im

/-- In every state, the net flow of probability from time 0 to time 1 is at least `bound`. -/
def Claim (bound : ℝ) : Prop :=
  ∀ φ : ℝ → ℂ, ContDiff ℝ (⊤ : ℕ∞) φ → HasCompactSupport φ → tsupport φ ⊆ Set.Ioi leastMomentum →
    bound * ∫ p, ‖φ p‖ ^ 2 ≤ ∫ t in (0 : ℝ)..1, current φ t
```

## Numerical facts

These assertions were checked in ball arithmetic. The proof assumes them, as the proposition `Facts` about exact real numbers, with their definitions in the namespace `Numerics`. A body of `...` stands for an array in the certificate.

```python
# Written by solver/make.py. solver/README.md gives the argument.
bits = 16384

# ---------------------------------------------------------------------------------------------------------------------
# Long numbers. A number is the exact sum of L + 1 words. The first L are short enough for their products to be exact,
# and the last is a ball that holds all the rest. The proof never asks how a word was chosen.

L = 87
K = 72
J = 4028
X = 426
limbs = 89
stride = 64 * limbs - 8
two64 = real(2) ** 64
huge = real(2) ** 16258

def extra() -> Nat: ...
def hint(h: Nat, l: Nat, t: Nat) -> Nat: ...
def hintsign(h: Nat) -> Real: ...
def gscale(k: Nat, i: Nat) -> Nat: ...
def mscale(u: Nat, r: Nat) -> Nat: ...
def length(u: Nat) -> Nat: ...
def offset(u: Nat) -> Nat: ...

assert all(offset(u) <= length(u) and length(u) <= L for u in range(J + 1))

@table(L + 1)
def unit(l: Nat) -> Real:
    return 1 / real(2) ** (128 + stride * (l + 1))

@table(2048)
def mark(i: Nat) -> Real:
    return i / 2048

k11 = real(2048)
k9 = real(512)

def nine(x: Real) -> Nat:
    d0 = 0 if x < mark(1024) else 1024
    d1 = d0 if x < mark(d0 + 512) else d0 + 512
    d2 = d1 if x < mark(d1 + 256) else d1 + 256
    d3 = d2 if x < mark(d2 + 128) else d2 + 128
    d4 = d3 if x < mark(d3 + 64) else d3 + 64
    d5 = d4 if x < mark(d4 + 32) else d4 + 32
    d6 = d5 if x < mark(d5 + 16) else d5 + 16
    d7 = d6 if x < mark(d6 + 8) else d6 + 8
    return d7 if x < mark(d7 + 4) else d7 + 4

def eleven(x: Real) -> Nat:
    d0 = nine(x)
    d1 = d0 if x < mark(d0 + 2) else d0 + 2
    return d1 if x < mark(d1 + 1) else d1 + 1

def limb(x: Real) -> Nat:
    x0 = x + huge - huge
    d0 = eleven(x0)
    x1 = (x0 - mark(d0)) * k11
    d1 = eleven(x1)
    x2 = (x1 - mark(d1)) * k11
    d2 = eleven(x2)
    x3 = (x2 - mark(d2)) * k11
    d3 = eleven(x3)
    x4 = (x3 - mark(d3)) * k11
    d4 = eleven(x4)
    return ((((d0 * 2048 + d1) * 2048 + d2) * 2048 + d3) * 2048 + d4) * 512 + nine((x4 - mark(d4)) * k11) // 4

@table(258)
def place(t: Nat) -> Real:
    return two64 ** t

# The whole part of x 2^(64 n), for x from 0 to 1.
def whole(x: Real, n: Nat) -> Real:
    d = real(0 if n == 0 else limb(x))
    return 0 if n == 0 else d * place(n - 1) + whole(x * two64 - d, n - 1)

@table(2)
def noise(i: Nat) -> Real:
    return whole(sqrt(0.26), limbs + 2 * i)

half = 140737488355213 / real(2) ** 48

# An exact number near x, for word l of a number whose size is scale.
def rnd(x: Real, scale: Real, l: Nat) -> Real:
    i = 1 - l
    u = scale * unit(l)
    return 0 if abs(x) < u * 1181 / 2048 else (whole((x / u + (noise(i) + half)) / place(limbs + 2 * i), limbs + 2 * i) - noise(i)) * u

# This is x, as a cheaper ball with a radius of about u / 2^126.
def trim(x: Real, u: Real) -> Real:
    return x + u * huge - u * huge

def pick(l: Nat, words: Nat, r: Real, z: Real, d: Real) -> Real:
    return rnd((r + z) / d, 1, l) if l < words else 0

# The words of c - a b, and of b.
@table(2, L + 1)
def given(h: Nat, l: Nat) -> Real:
    return hintsign(h) * sum(hint(h, l, t) * place(t) for t in range(256)) * (unit(l) if l < L else unit(l) / real(2) ** extra())

def zero(l: Nat) -> Real:
    return 0

def one(l: Nat) -> Real:
    return 1 if l == 0 else 0

anum = real(0)
aden = real(1)
a = anum / aden
b = sum(given(1, l) for l in range(L + 1))
cc = sum(given(0, l) for l in range(L + 1))
c = cc + a * b
assert 0.1 <= b and b <= 2 and abs(cc) <= 1 and abs(c) <= 6

# ---------------------------------------------------------------------------------------------------------------------
# The rough part: the recessive solutions at 10 (i + 1) and 10 (i - 1), and the phase of the first on the real axis.

def size() -> Nat: ...
def cells() -> Nat: ...
def node(j: Nat) -> Real: ...
def turn() -> Real: ...

N = size()
reach = node(cells())
coarse = 1 / real(2) ** 128

@table(N + 4)
def A(n: Nat) -> Real:
    return (1 if n == 3 else 0) if n < 4 else -(c * A(n - 1) + (b + a ** 2 / 4) * A(n - 2) + a / 2 * A(n - 3) + A(n - 4) / 4) / (real(n) - 3) ** 2

@table(N + 4)
def D(n: Nat) -> Real:
    return 0 if n < 4 else -(c * D(n - 1) + (b + a ** 2 / 4) * D(n - 2) + a / 2 * D(n - 3) + D(n - 4) / 4 + 2 * (real(n) - 3) * A(n)) / (real(n) - 3) ** 2

def QQ(r: Real) -> Real:
    return 6 * r + 17 / 4 * r ** 2 + 3 / 2 * r ** 3 + r ** 4 / 4

last = 1 / real(10) ** 100 / (11 * (real(N) + 9))
assert 30 <= reach and 2 * QQ(3 / 2 * reach) <= (real(N) + 1) ** 2 and all(
    abs(A(N + j)) * reach ** (N + j) <= last * reach ** 3 and abs(D(N + j)) * reach ** (N + j) <= last * reach ** 3 for j in range(4))

@table(2, 2, N + 1)
def co(u: Nat, k: Nat, n: Nat) -> Real:
    return real(n) ** k * (A(n + 3) if u == 0 else D(n + 3))

assert all(sum(abs(co(u, 0, n)) * real(15) ** n for n in range(N + 1)) + 1 <= exp(150) for u in range(2))

def sign(s: Nat) -> Real:
    return real(1) if s == 0 else -1

@table(2, N + 1, 2)
def power(s: Nat, n: Nat, f: Nat) -> Real:
    return one(f) if n == 0 else 10 * (sign(s) * power(s, n - 1, f) - sign(f) * power(s, n - 1, 1 - f))

@table(2, 2, 2, 2)
def corner(s: Nat, u: Nat, k: Nat, f: Nat) -> Real:
    return sum(co(u, k, n) * power(s, n, f) for n in range(N + 1))

def hyp(x: Real, y: Real) -> Real:
    return sqrt(x * x + y * y)

@table(2, 2)
def ratio(s: Nat, f: Nat) -> Real:
    return (corner(s, 1, 0, f) * corner(s, 0, 0, 0) + sign(f) * corner(s, 1, 0, 1 - f) * corner(s, 0, 0, 1)) / (corner(s, 0, 0, 0) ** 2 + corner(s, 0, 0, 1) ** 2)

assert all(
    real(10) ** 26 <= corner(s, 0, 0, 0) * corner(s, 0, 1, 0) + corner(s, 0, 0, 1) * corner(s, 0, 1, 1)
    and 2 <= hyp(corner(s, 0, 0, 0), corner(s, 0, 0, 1))
    and hyp(corner(s, 0, 0, 0), corner(s, 0, 0, 1)) + hyp(corner(s, 0, 1, 0), corner(s, 0, 1, 1)) <= real(10) ** 60
    and hyp(ratio(s, 0), ratio(s, 1)) <= 8 for s in range(2))

@table(2, 2)
def weyl(s: Nat, f: Nat) -> Real:
    return -ratio(0, 0) - log(200) / 2 if f == 0 else -ratio(0, 1) - pi / 4 + s * pi

def horner(u: Nat, k: Nat, w: Real, m: Nat) -> Real:
    return 0 if m == 0 else co(u, k, N + 1 - m) + w * horner(u, k, w, m - 1)

@table(2, 2, 2, cells() + 1)
def series(u: Nat, k: Nat, s: Nat, j: Nat) -> Real:
    return trim(horner(u, k, sign(s) * node(j), N + 1), coarse)

@table(cells() + 1)
def time(j: Nat) -> Real:
    return trim(log(node(j)), coarse)

@table(2, cells() + 1)
def angle(s: Nat, j: Nat) -> Real:
    w = trim(sign(s) * node(j) + 1 / 3, coarse) - 1 / 3
    return w ** 2 / 4 + a * w / 2 + turn() + arctan(4 * w) + b / 2 * log(1 + 16 * w ** 2)

@table(2, cells() + 1, 2, 2)
def turned(s: Nat, j: Nat, k: Nat, f: Nat) -> Real:
    x = series(0, k, s, j) * (time(j) + weyl(s, 0)) + k * series(0, 0, s, j) + series(1, k, s, j)
    y = series(0, k, s, j) * weyl(s, 1)
    return x * cos(angle(s, j)) + y * sin(angle(s, j)) if f == 0 else y * cos(angle(s, j)) - x * sin(angle(s, j))

eta = 1 / real(10) ** 15

def cell(s: Nat, j: Nat) -> Real:
    lip = node(j + 1) ** 2 / 2 + 2 * node(j + 1) + 5
    return eta + (max(hyp(turned(s, j, 0, 0), turned(s, j, 0, 1)), hyp(turned(s, j, 1, 0), turned(s, j, 1, 1)) / lip) + 2 * eta) * (exp(2 * lip * (time(j + 1) - time(j))) - 1)

def mode(s: Nat, o: Real, f: Nat) -> Real:
    return turned(s, cells(), 1, f) + turned(s, cells(), 0, f) - sign(f) * o * turned(s, cells(), 0, 1 - f)

def freq(s: Nat) -> Real:
    return (sign(s) * reach + a) * (sign(s) * reach) / 2 + b

def far(s: Nat) -> Real:
    o = freq(s)
    u = hyp(mode(s, o, 0), mode(s, o, 1))
    v = hyp(mode(s, -o, 0), mode(s, -o, 1))
    return v + 2 * (eta * (2 + abs(o))) + 2 * ((max(u, v) + 2 * (eta * (2 + abs(o)))) * (exp(8 / reach) - 1))

assert (cos(turn()) <= -1 / 4 and time(0) <= -60 and node(0) <= 1 / 1000000
    and all(0 < node(j) and node(j) <= reach and abs(time(j)) <= 100 for j in range(cells() + 1))
    and all(hyp(weyl(s, 0), weyl(s, 1)) <= 7 and far(s) < mode(s, freq(s), 1)
        and all(cell(s, j) < turned(s, j, 0, 0) for j in range(cells()))
        and all(abs(series(0, k, s, j)) <= real(10) ** 9 for j in range(cells() + 1) for k in range(2)) for s in range(2)))

# ---------------------------------------------------------------------------------------------------------------------
# Long constants: pi, the claimed eigenvalue, and exp(-2 pi b). Entry (v, 1, l, 1) is word l after v steps.

chunk = 295

def base(s: Nat) -> Real:
    return real(5) if s == 0 else real(239)

def blocks(s: Nat) -> Nat:
    return 371 if s == 0 else 109

@table(2, blocks(0) + 1)
def odds(s: Nat, v: Nat) -> Real:
    return prod(2 * real((blocks(s) - v) * chunk + l) + 1 for l in range(chunk))

@table(2, blocks(0) + 1)
def under(s: Nat, v: Nat) -> Real:
    return odds(s, v) * base(s) ** (2 * chunk)

@table(2, blocks(0) + 1)
def over(s: Nat, v: Nat) -> Real:
    return sum((-1) ** ((blocks(s) - v) * chunk + l) * under(s, v) / (2 * real((blocks(s) - v) * chunk + l) + 1) / base(s) ** (2 * l + 1) for l in range(chunk))

def ramp(v: Nat, steps: Nat) -> Nat:
    return (L + 3) * v // steps

pieces = 77
width = 1986
ten = real(10) ** width

def piece(j: Nat) -> Real:
    return (real(384505650185996221828241…(1985 characters)) if j == 0 else
        real(777279027096331484524715…(1986 characters)) if j == 1 else
        real(202672665260364686037212…(1986 characters)) if j == 2 else
        real(976165127015788051887853…(1986 characters)) if j == 3 else
        real(437311469329459906682269…(1986 characters)) if j == 4 else
        real(283311951379137835723036…(1986 characters)) if j == 5 else
        real(116230170535714465256504…(1986 characters)) if j == 6 else
        … (69 more lines like those above)
        real(492272085330247710325152…(1986 characters)) if j == 76 else
        real(0))

… (the rest is unrolled code or a table)
group = 55
groups = 135
halvings = 59
halved = real(2) ** halvings

@table(1 + 1, 2, L + 1, 2)
def SA(v: Nat, h: Nat, l: Nat, k: Nat) -> Real:
    return zero(l) if v == 0 else (
        ((anum) * one(l) + (0) * SA(v - 1, 1, l, 1) if k == 0 else 0) if h == 0 else
        (SA(v, 0, 0, 0) if l == 0 else SA(v, h, l - 1, 0) - (aden) * SA(v, h, l - 1, 1) + SA(v, 0, l, 0)) if k == 0 else
        pick(l, L, SA(v, h, l, 0), SA(v, 0, l + 1, 0), aden) if l < L else SA(v, h, l, 0) / (aden))

@table(1 + 1, 2, L + 1, 2)
def SB(v: Nat, h: Nat, l: Nat, k: Nat) -> Real:
    return given(1, l) if v == 0 else (
        ((0) * one(l) + (1) * (sum(SB(v - 1, 1, l - ((i * 7 + j) * 7 + t), 1) * SB(v - 1, 1, ((i * 7 + j) * 7 + t), 1) if ((i * 7 + j) * 7 + t) <= l else 0
                for i in range(L // 49 + 1) for j in range(7) for t in range(7)) if l < L
            else sum(sum(SB(v - 1, 1, L - p + t, 1) for t in range(p + 1)) * SB(v - 1, 1, p, 1) for p in range(L + 1))) if k == 0 else 0) if h == 0 else
        (SB(v, 0, 0, 0) if l == 0 else SB(v, h, l - 1, 0) - (1) * SB(v, h, l - 1, 1) + SB(v, 0, l, 0)) if k == 0 else
        pick(l, L, SB(v, h, l, 0), SB(v, 0, l + 1, 0), 1) if l < L else SB(v, h, l, 0) / (1))

@table(blocks(0) + 1, 2, L + 1, 2)
def S0(v: Nat, h: Nat, l: Nat, k: Nat) -> Real:
    return zero(l) if v == 0 else (
        ((over(0, v)) * one(l) + (odds(0, v)) * S0(v - 1, 1, l, 1) if k == 0 else 0) if h == 0 else
        (S0(v, 0, 0, 0) if l == 0 else S0(v, h, l - 1, 0) - (under(0, v)) * S0(v, h, l - 1, 1) + S0(v, 0, l, 0)) if k == 0 else
        pick(l, ramp(v, blocks(0)), S0(v, h, l, 0), S0(v, 0, l + 1, 0), under(0, v)) if l < L else S0(v, h, l, 0) / (under(0, v)))

@table(blocks(1) + 1, 2, L + 1, 2)
def S1(v: Nat, h: Nat, l: Nat, k: Nat) -> Real:
    return zero(l) if v == 0 else (
        ((over(1, v)) * one(l) + (odds(1, v)) * S1(v - 1, 1, l, 1) if k == 0 else 0) if h == 0 else
        (S1(v, 0, 0, 0) if l == 0 else S1(v, h, l - 1, 0) - (under(1, v)) * S1(v, h, l - 1, 1) + S1(v, 0, l, 0)) if k == 0 else
        pick(l, ramp(v, blocks(1)), S1(v, h, l, 0), S1(v, 0, l + 1, 0), under(1, v)) if l < L else S1(v, h, l, 0) / (under(1, v)))

@table(pieces + 1, 2, L + 1, 2)
def S2(v: Nat, h: Nat, l: Nat, k: Nat) -> Real:
    return zero(l) if v == 0 else (
        ((piece(pieces - v)) * one(l) + (1) * S2(v - 1, 1, l, 1) if k == 0 else 0) if h == 0 else
        (S2(v, 0, 0, 0) if l == 0 else S2(v, h, l - 1, 0) - (ten) * S2(v, h, l - 1, 1) + S2(v, 0, l, 0)) if k == 0 else
        pick(l, ramp(v, pieces), S2(v, h, l, 0), S2(v, 0, l + 1, 0), ten) if l < L else S2(v, h, l, 0) / (ten))

def machin(l: Nat) -> Real:
    return 16 * S0(blocks(0), 1, l, 1) - 4 * S1(blocks(1), 1, l, 1)

@table(1 + 1, 2, L + 1, 2)
def S3(v: Nat, h: Nat, l: Nat, k: Nat) -> Real:
    return machin(l) if v == 0 else (
        ((0) * one(l) + (-2) * (sum(S3(v - 1, 1, l - ((i * 7 + j) * 7 + t), 1) * given(1, ((i * 7 + j) * 7 + t)) if ((i * 7 + j) * 7 + t) <= l else 0
                for i in range(L // 49 + 1) for j in range(7) for t in range(7)) if l < L
            else sum(sum(S3(v - 1, 1, L - p + t, 1) for t in range(p + 1)) * given(1, p) for p in range(L + 1))) if k == 0 else 0) if h == 0 else
        (S3(v, 0, 0, 0) if l == 0 else S3(v, h, l - 1, 0) - (halved) * S3(v, h, l - 1, 1) + S3(v, 0, l, 0)) if k == 0 else
        pick(l, L, S3(v, h, l, 0), S3(v, 0, l + 1, 0), halved) if l < L else S3(v, h, l, 0) / (halved))

@table(group + 1, 2, L + 1, 2)
def SP(v: Nat, h: Nat, l: Nat, k: Nat) -> Real:
    return one(l) if v == 0 else (
        ((0) * one(l) + (1) * (sum(SP(v - 1, 1, l - ((i * 7 + j) * 7 + t), 1) * S3(1, 1, ((i * 7 + j) * 7 + t), 1) if ((i * 7 + j) * 7 + t) <= l else 0
                for i in range(L // 49 + 1) for j in range(7) for t in range(7)) if l < L
            else sum(sum(SP(v - 1, 1, L - p + t, 1) for t in range(p + 1)) * S3(1, 1, p, 1) for p in range(L + 1))) if k == 0 else 0) if h == 0 else
        (SP(v, 0, 0, 0) if l == 0 else SP(v, h, l - 1, 0) - (1) * SP(v, h, l - 1, 1) + SP(v, 0, l, 0)) if k == 0 else
        pick(l, L, SP(v, h, l, 0), SP(v, 0, l + 1, 0), 1) if l < L else SP(v, h, l, 0) / (1))

@table(groups + 1, group)
def rising(v: Nat, i: Nat) -> Real:
    return prod(real((groups - v) * group + i + t + 1) for t in range(group - i))

@table(groups + 1, L + 1)
def grouped(v: Nat, l: Nat) -> Real:
    return sum(rising(v, i) * SP(i, 1, l, 1) for i in range(group))

@table(groups + 1, 2, L + 1, 2)
def S4(v: Nat, h: Nat, l: Nat, k: Nat) -> Real:
    return zero(l) if v == 0 else (
        (grouped(v, l) + (1) * (sum(S4(v - 1, 1, l - ((i * 7 + j) * 7 + t), 1) * SP(group, 1, ((i * 7 + j) * 7 + t), 1) if ((i * 7 + j) * 7 + t) <= l else 0
                for i in range(L // 49 + 1) for j in range(7) for t in range(7)) if l < L
            else sum(sum(S4(v - 1, 1, L - p + t, 1) for t in range(p + 1)) * SP(group, 1, p, 1) for p in range(L + 1))) if k == 0 else 0) if h == 0 else
        (S4(v, 0, 0, 0) if l == 0 else S4(v, h, l - 1, 0) - (rising(v, 0)) * S4(v, h, l - 1, 1) + S4(v, 0, l, 0)) if k == 0 else
        pick(l, ramp(v, groups) * 21 // 20, S4(v, h, l, 0), S4(v, 0, l + 1, 0), rising(v, 0)) if l < L else S4(v, h, l, 0) / (rising(v, 0)))

@table(halvings + 1, 2, L + 1, 2)
def S5(v: Nat, h: Nat, l: Nat, k: Nat) -> Real:
    return S4(groups, 1, l, 1) if v == 0 else (
        ((0) * one(l) + (1) * (sum(S5(v - 1, 1, l - ((i * 7 + j) * 7 + t), 1) * S5(v - 1, 1, ((i * 7 + j) * 7 + t), 1) if ((i * 7 + j) * 7 + t) <= l else 0
                for i in range(L // 49 + 1) for j in range(7) for t in range(7)) if l < L
            else sum(sum(S5(v - 1, 1, L - p + t, 1) for t in range(p + 1)) * S5(v - 1, 1, p, 1) for p in range(L + 1))) if k == 0 else 0) if h == 0 else
        (S5(v, 0, 0, 0) if l == 0 else S5(v, h, l - 1, 0) - (1) * S5(v, h, l - 1, 1) + S5(v, 0, l, 0)) if k == 0 else
        pick(l, L, S5(v, h, l, 0), S5(v, 0, l + 1, 0), 1) if l < L else S5(v, h, l, 0) / (1))

def lamplus(l: Nat) -> Real:
    return one(l) + S2(pieces, 1, l, 1)

@table(1 + 1, 2, L + 1, 2)
def S6(v: Nat, h: Nat, l: Nat, k: Nat) -> Real:
    return S5(halvings, 1, l, 1) if v == 0 else (
        ((0) * one(l) + (1) * (sum(S6(v - 1, 1, l - ((i * 7 + j) * 7 + t), 1) * lamplus(((i * 7 + j) * 7 + t)) if ((i * 7 + j) * 7 + t) <= l else 0
                for i in range(L // 49 + 1) for j in range(7) for t in range(7)) if l < L
            else sum(sum(S6(v - 1, 1, L - p + t, 1) for t in range(p + 1)) * lamplus(p) for p in range(L + 1))) if k == 0 else 0) if h == 0 else
        (S6(v, 0, 0, 0) if l == 0 else S6(v, h, l - 1, 0) - (1) * S6(v, h, l - 1, 1) + S6(v, 0, l, 0)) if k == 0 else
        pick(l, L, S6(v, h, l, 0), S6(v, 0, l + 1, 0), 1) if l < L else S6(v, h, l, 0) / (1))

lam = sum(S2(pieces, 1, l, 1) for l in range(L + 1))
small = sum(S3(1, 1, l, 1) for l in range(L + 1))
root = sum(S4(groups, 1, l, 1) for l in range(L + 1))
pierror = 32 / base(0) ** (2 * (blocks(0) * chunk)) + 8 / base(1) ** (2 * (blocks(1) * chunk))
digits = 152893
eps = lam / real(10) ** digits / 24
assert 1 / real(10) ** digits <= lam and lam <= 1 and abs(root) <= 1 and -1 <= small and small <= 0 and show(3 * (
    abs(sum(S6(1, 1, l, 1) - S2(pieces, 1, l, 1) for l in range(L + 1))) + 4 * halved * (abs(small) ** (groups * group) / factorial(groups * group)) + 8 * pierror) / eps) <= 1

# ---------------------------------------------------------------------------------------------------------------------
# The polynomials in x that make K steps of the recurrence. Entry (k + 1, i + 3, f) is part f of coefficient i after k
# steps. Each round solves roughly for what is missing (GY), rounds it to a word (GX) and finds the exact residual (GR).

def param(t: Nat, l: Nat) -> Real:
    return given(0, l) if t == 0 else SA(1, 1, l, 1) if t == 1 else SB(1, 1, l, 1) if t == 2 else given(1, l) if t == 3 else one(l)

@table(5, L + 1, L + 1)
def pcut(t: Nat, m: Nat, l: Nat) -> Real:
    return param(t, l) if l < m else sum(param(t, m + i) for i in range(L + 1 - m)) if l == m else 0

def source(k: Nat) -> Nat:
    return k - 2 - 2 * (k - (K + 2))

def degree(k: Nat) -> Nat:
    return 3 * (source(k) + 1) // 2

def gterm(p: Nat, l: Nat, k: Nat, i: Nat, f: Nat, u0: Real, v0: Real, u1: Real, v1: Real, x0: Real, x1: Real, x2: Real, x3: Real, y0: Real, y1: Real, y2: Real) -> Real:
    s = source(k)
    m = L - p
    return 0 if k < 2 or i < 3 or degree(k) + 3 < i else (
        (pcut(0, m, l) * (u0 - sign(f) * v0) + (0 if pcut(1, m, l) == 0 else pcut(1, m, l) * (-((2 * s + 1) / 2 * (u0 + sign(f) * v0) + u1 + sign(f) * v1))) if k < K + 2 else 0)
        + pcut(2, m, l) * (-(2 * s) * x0 - 2 * x1) + pcut(3, m, l) * (-4 * sign(f) * (s * s * y0 + 2 * s * y1 + y2))
        + (0 if pcut(4, m, l) == 0 else pcut(4, m, l) * (2 * (s * s * s * x0 + 3 * s * s * x1 + 3 * s * x2 + x3))))

def grhs(l: Nat, k: Nat, i: Nat, f: Nat) -> Real:
    return one(l) if k == 1 and i == 3 and f == 0 else 0

def gnext(l: Nat, k: Nat, i: Nat, f: Nat, r: Real, t: Real, x: Real, s: Real) -> Real:
    return r + 1 * t - 1 * x + 1 * s + grhs(l, k, i, f)

def gguess(l: Nat, k: Nat, i: Nat, r: Real, t: Real) -> Real:
    return trim(r + t, real(2) ** gscale(k, i) * unit(l))

def ground(l: Nat, k: Nat, i: Nat, y: Real) -> Real:
    return rnd(y, real(2) ** gscale(k, i), l)

P = 3 * K // 2 + 6

def GS0(q: Nat, u: Nat, v: Nat, f: Nat) -> Real:
    return 0
def GW0(p: Nat, u: Nat, v: Nat, f: Nat) -> Real:
    return 0
@table(K + 4, P, 2)
def GR0(u: Nat, v: Nat, f: Nat) -> Real:
    return grhs(0, u, v, f)
@table(K + 4, P, 2)
def GY0(u: Nat, v: Nat, f: Nat) -> Real:
    def old(k: Nat, i: Nat, g: Nat) -> Real:
        return GY0(k, i, g) if k < u else 0
    return gguess(0, u, v, GR0(u, v, f), gterm(0, 0, u, v, f, old(u - 1, v, f), old(u - 1, v, 1 - f), old(u - 1, v - 1, f), old(u - 1, v - 1, 1 - f), old(u - 2 - 2 * (u - (K + 2)), v, f), old(u - 2 - 2 * (u - (K + 2)), v - 1, f), old(u - 2 - 2 * (u - (K + 2)), v - 2, f), old(u - 2 - 2 * (u - (K + 2)), v - 3, f), old(u - 2 - 2 * (u - (K + 2)), v, 1 - f), old(u - 2 - 2 * (u - (K + 2)), v - 1, 1 - f), old(u - 2 - 2 * (u - (K + 2)), v - 2, 1 - f)))
@table(K + 4, P, 2)
def GX0(u: Nat, v: Nat, f: Nat) -> Real:
    return ground(0, u, v, GY0(u, v, f))
def GT0(l: Nat, u: Nat, v: Nat, f: Nat) -> Real:
    return gterm(0, l, u, v, f, GX0(u - 1, v, f), GX0(u - 1, v, 1 - f), GX0(u - 1, v - 1, f), GX0(u - 1, v - 1, 1 - f), GX0(u - 2 - 2 * (u - (K + 2)), v, f), GX0(u - 2 - 2 * (u - (K + 2)), v - 1, f), GX0(u - 2 - 2 * (u - (K + 2)), v - 2, f), GX0(u - 2 - 2 * (u - (K + 2)), v - 3, f), GX0(u - 2 - 2 * (u - (K + 2)), v, 1 - f), GX0(u - 2 - 2 * (u - (K + 2)), v - 1, 1 - f), GX0(u - 2 - 2 * (u - (K + 2)), v - 2, 1 - f))
def GS1(q: Nat, u: Nat, v: Nat, f: Nat) -> Real:
    return GS0(q, u, v, f) + GT0(q - 0, u, v, f)
def GW1(p: Nat, u: Nat, v: Nat, f: Nat) -> Real:
    return GX0(u, v, f) if p == 0 else GW0(p, u, v, f)
@table(K + 4, P, 2)
def GR1(u: Nat, v: Nat, f: Nat) -> Real:
    return gnext(1, u, v, f, GR0(u, v, f), GT0(0, u, v, f), GX0(u, v, f), GS1(1, u, v, f))
# Left out here: 1455 repetitive lines, which define GY1, GX1, GT1, GS2, GW2, GR2, GY2, GX2, GT2, GS3, GW3, GR3 and more.

def GS(q: Nat, u: Nat, v: Nat, f: Nat) -> Real:
    return GS86(q, u, v, f) + GT86(q - 86, u, v, f)
def GW(p: Nat, u: Nat, v: Nat, f: Nat) -> Real:
    return GX86(u, v, f) if p == 86 else GW86(p, u, v, f)
@table(K + 4, P, 2)
def GR(u: Nat, v: Nat, f: Nat) -> Real:
    return gnext(87, u, v, f, GR86(u, v, f), GT86(0, u, v, f), GX86(u, v, f), GS(87, u, v, f))
@table(K + 4, P, 2)
def GY(u: Nat, v: Nat, f: Nat) -> Real:
    def old(k: Nat, i: Nat, g: Nat) -> Real:
        return GY(k, i, g) if k < u else 0
    return (GR(u, v, f) + 1 * gterm(L, 0, u, v, f, old(u - 1, v, f), old(u - 1, v, 1 - f), old(u - 1, v - 1, f), old(u - 1, v - 1, 1 - f), old(u - 2 - 2 * (u - (K + 2)), v, f), old(u - 2 - 2 * (u - (K + 2)), v - 1, f), old(u - 2 - 2 * (u - (K + 2)), v - 2, f), old(u - 2 - 2 * (u - (K + 2)), v - 3, f), old(u - 2 - 2 * (u - (K + 2)), v, 1 - f), old(u - 2 - 2 * (u - (K + 2)), v - 1, 1 - f), old(u - 2 - 2 * (u - (K + 2)), v - 2, 1 - f))) / 1

def gword(p: Nat, k: Nat, i: Nat, f: Nat) -> Real:
    return 0 if i < 3 or degree(k) + 3 < i else GW(p, k, i, f) if p < L else GY(k, i, f)

top = J * K - 1

@table(K, 2 * K + 5)
def numpoly(k: Nat, i: Nat) -> Real:
    return (1 if i == 3 else 0) if k == 0 else ((real(k) - 1) ** 2 - real(top) ** 2) * numpoly(k - 1, i) + 2 * (real(k) - 1) * numpoly(k - 1, i - 1) + numpoly(k - 1, i - 1 - 1)

PZ = 7 * K // 2 + 6

@table(K, L + 1, 2, PZ)
def weighted(k: Nat, l: Nat, f: Nat, i: Nat) -> Real:
    return 0 if 7 * k // 2 + 4 < i else sum(numpoly(k, u + 3) * gword(l, k + 1, i - u, f) for u in range(2 * k + 1))

@table(K, L + 1, 2, PZ)
def summed(k: Nat, l: Nat, f: Nat, i: Nat) -> Real:
    return 0 if 7 * k // 2 + 4 < i else weighted(k, l, f, i) + (0 if k == 0 else
        X * (2 * k - 1) * k * k * summed(k - 1, l, f, i) + X * (6 * k - 2) * k * summed(k - 1, l, f, i - 1)
        + X * (6 * k - 1) * summed(k - 1, l, f, i - 2) + X * 2 * summed(k - 1, l, f, i - 3))

def count(e: Nat) -> Nat:
    return PZ - 3 if e == 2 else P - 3

def entry(e: Nat, r: Nat, f: Nat, i: Nat, l: Nat) -> Real:
    return summed(K - 1 - r, l, f, i + 3) if e == 2 else gword(l, K + 1 - r if e == 0 else K + 2 + r, i + 3, f)

# With t = 0 this is word l of a coefficient, and with t = 1 it is the sum of the words from l on.
@table(2, 3, 2, 2, L + 1, PZ - 3)
def coef(t: Nat, e: Nat, r: Nat, f: Nat, l: Nat, i: Nat) -> Real:
    return entry(e, r, f, i, l) if t == 0 else sum(entry(e, r, f, i, l + p) for p in range(L + 1 - l))

def poly(t: Nat, e: Nat, r: Nat, f: Nat, l: Nat, x: Real, m: Nat) -> Real:
    return 0 if m == 0 else coef(t, e, r, f, l, count(e) - m) + x * poly(t, e, r, f, l, x, m - 1)

def value(e: Nat, r: Nat, f: Nat, u: Nat, m: Nat, l: Nat) -> Real:
    return 0 if m < l else poly(l + 1 - m, e, r, f, l, (J - u) * K + r, count(e))

# ---------------------------------------------------------------------------------------------------------------------
# The recurrence itself, in J blocks of K steps. Entry (u, r, f) is part f of component r after u blocks.

@table(2, 2, 2, L + 1, J + 1)
def block(e: Nat, r: Nat, f: Nat, l: Nat, u: Nat) -> Real:
    return value(e, r, f, u, length(u), l)

def up(x: Real) -> Real:
    return x ** 2 - real(top) ** 2

def down(x: Real) -> Real:
    return (2 * x + 1) * (x + 1) ** 2 * X

@table(J + 1)
def ups(u: Nat) -> Real:
    return prod(up(real((J - u) * K) + k) for k in range(K))

@table(J + 1)
def downs(u: Nat) -> Real:
    return prod(down(real((J - u) * K) + k) for k in range(K))

def after(e: Nat, r: Nat, f: Nat, m: Nat, u: Nat) -> Real:
    return sum(block(e, r, f, m + i, u) for i in range(L + 1 - m))

@table(2, 2, 2, J + 1)
def total(e: Nat, r: Nat, f: Nat, u: Nat) -> Real:
    return after(e, r, f, 0, u)

def rest(e: Nat, r: Nat, f: Nat, m: Nat, u: Nat) -> Real:
    return total(e, r, f, u) if m == 0 else after(e, r, f, m, u)

def cross(f: Nat, m0: Real, m1: Real, m2: Real, m3: Real, x0: Real, x1: Real, x2: Real, x3: Real) -> Real:
    return m0 * x0 + m2 * x2 - (m1 * x1 + m3 * x3) if f == 0 else m0 * x0 + m2 * x2 + (m1 * x1 + m3 * x3)

def mterm(p: Nat, l: Nat, u: Nat, r: Nat, f: Nat, x0: Real, x1: Real, x2: Real, x3: Real) -> Real:
    m = length(u) - p
    return (cross(f, block(0, r, 0, l, u), block(0, r, 1, l, u), block(1, r, 0, l, u), block(1, r, 1, l, u), x0, x1, x2, x3) if l < m
        else cross(f, rest(0, r, 0, m, u), rest(0, r, 1, m, u), rest(1, r, 0, m, u), rest(1, r, 1, m, u), x0, x1, x2, x3) if l == m else 0)

def mrhs(l: Nat, u: Nat, r: Nat, f: Nat) -> Real:
    return 0 if u == 0 or l < offset(u) else (
        down(real((J - u) * K) + K - 1) * (1 if r == 0 else up((J - u) * K)) * value(2, r, f, u, length(u) - offset(u), l - offset(u)))

def mnext(l: Nat, u: Nat, r: Nat, f: Nat, old: Real, t: Real, x: Real, s: Real) -> Real:
    return old + ups(u) * t - downs(u) * x + ups(u) * s + mrhs(l, u, r, f)

@table(J + 1, 2)
def scale(u: Nat, r: Nat) -> Real:
    return real(2) ** mscale(u, r) / two64

@table(J + 1)
def inverse(u: Nat) -> Real:
    return trim(1 / downs(u), unit(0) / downs(u))

@table(J + 1, 2, 2, 2)
def rough(u: Nat, r: Nat, e: Nat, f: Nat) -> Real:
    return trim(block(e, r, f, 0, u) * ups(u) / downs(u), unit(0) * scale(u, r) / scale(u - 1, e))

def mguess(l: Nat, u: Nat, r: Nat, f: Nat, old: Real, x0: Real, x1: Real, x2: Real, x3: Real) -> Real:
    return 0 if length(u) <= l else trim(
        old * inverse(u) + cross(f, rough(u, r, 0, 0), rough(u, r, 0, 1), rough(u, r, 1, 0), rough(u, r, 1, 1), x0, x1, x2, x3), scale(u, r) * unit(l))

def mround(l: Nat, u: Nat, r: Nat, y: Real) -> Real:
    return rnd(y, scale(u, r), l)

def MS0(q: Nat, u: Nat, v: Nat, f: Nat) -> Real:
    return 0
def MW0(p: Nat, u: Nat, v: Nat, f: Nat) -> Real:
    return 0
@table(J + 1, 2, 2)
def MR0(u: Nat, v: Nat, f: Nat) -> Real:
    return mrhs(0, u, v, f)
@table(J + 1, 2, 2)
def MY0(u: Nat, v: Nat, f: Nat) -> Real:
    def old(k: Nat, i: Nat, g: Nat) -> Real:
        return MY0(k, i, g) if k < u else 0
    return mguess(0, u, v, f, MR0(u, v, f), old(u - 1, 0, f), old(u - 1, 0, 1 - f), old(u - 1, 1, f), old(u - 1, 1, 1 - f))
@table(J + 1, 2, 2)
def MX0(u: Nat, v: Nat, f: Nat) -> Real:
    return mround(0, u, v, MY0(u, v, f))
def MT0(l: Nat, u: Nat, v: Nat, f: Nat) -> Real:
    return mterm(0, l, u, v, f, MX0(u - 1, 0, f), MX0(u - 1, 0, 1 - f), MX0(u - 1, 1, f), MX0(u - 1, 1, 1 - f))
def MS1(q: Nat, u: Nat, v: Nat, f: Nat) -> Real:
    return MS0(q, u, v, f) + MT0(q - 0, u, v, f)
def MW1(p: Nat, u: Nat, v: Nat, f: Nat) -> Real:
    return MX0(u, v, f) if p == 0 else MW0(p, u, v, f)
@table(J + 1, 2, 2)
def MR1(u: Nat, v: Nat, f: Nat) -> Real:
    return mnext(1, u, v, f, MR0(u, v, f), MT0(0, u, v, f), MX0(u, v, f), MS1(1, u, v, f))
# Left out here: 1455 repetitive lines, which define MY1, MX1, MT1, MS2, MW2, MR2, MY2, MX2, MT2, MS3, MW3, MR3 and more.

def MS(q: Nat, u: Nat, v: Nat, f: Nat) -> Real:
    return MS86(q, u, v, f) + MT86(q - 86, u, v, f)
def MW(p: Nat, u: Nat, v: Nat, f: Nat) -> Real:
    return MX86(u, v, f) if p == 86 else MW86(p, u, v, f)
@table(J + 1, 2, 2)
def MR(u: Nat, v: Nat, f: Nat) -> Real:
    return mnext(87, u, v, f, MR86(u, v, f), MT86(0, u, v, f), MX86(u, v, f), MS(87, u, v, f))
@table(J + 1, 2, 2)
def MY(u: Nat, v: Nat, f: Nat) -> Real:
    def old(k: Nat, i: Nat, g: Nat) -> Real:
        return MY(k, i, g) if k < u else 0
    return (MR(u, v, f) + ups(u) * mterm(L, 0, u, v, f, old(u - 1, 0, f), old(u - 1, 0, 1 - f), old(u - 1, 1, f), old(u - 1, 1, 1 - f))) / downs(u)

def result(r: Nat, f: Nat) -> Real:
    return sum(MW(p, J, r, f) for p in range(L)) + MY(J, r, f)

def growth() -> Real: ...

slope = top / ((exp(1) - exp(-1)) / 2)
assert 9 <= growth() and top - slope * (1 + (exp(1) + exp(-1)) / 2) + (slope * 2 / X + (abs(a) + 2)) ** 2 / 4 <= growth()
assert 0 < hyp(result(1, 0), result(1, 1)) and show(
    (1 + show(abs(result(0, 0)) + abs(result(0, 1)))) * (46400 * exp(501 + growth())) / (eps * hyp(result(1, 0), result(1, 1)))) <= 1
```

The certificate's arrays, by value or by size: extra = 8139; hint: 2 × 88 × 256; hintsign = [1.0, 1.0]; gscale: 76 × 114; mscale: 4029 × 2; length: 4029; offset: 4029; growth = 9.01; size = 1648; cells = 1855; node: 1856; turn = 3.5873946161192296.

The calls to `show` printed:

```text
[1.245365952836945769420125e-26 +/- 4.43e-51]
[1.573857159167136708894699e-7 +/- 6.99e-33]
[1.556945638884994450518563e-13 +/- 2.11e-38]
```

## Proof

Comments that start with `-->` or `/->` are Lean's own output: what is new in the first goal and its hypotheses before the next tactic, apart from very long entries. In them, … is a subterm that hasn't changed since that goal or hypothesis was last shown.

```lean
/-! ## Functions of exponential type on the strip, and Cauchy's theorem for their boundary values -/
noncomputable section
namespace BF
open Complex Filter Topology Set MeasureTheory ComplexConjugate
open scoped Real

/-- In the variable `a + exp z`: analytic and polynomially bounded in the upper half-plane. -/
structure Nice (g : ℂ → ℂ) : Prop where
  cont : ContinuousOn g (im ⁻¹' Icc 0 π)
  diff : DifferentiableOn ℂ g (im ⁻¹' Ioo 0 π)
  bound : ∃ C k : ℝ, 0 ≤ C ∧ 0 ≤ k ∧
    ∀ z : ℂ, 0 ≤ z.im → z.im ≤ π → ‖g z‖ ≤ C * Real.exp (k * |z.re|)

lemma Nice.mul {f g : ℂ → ℂ} (hf : Nice f) (hg : Nice g) : Nice fun z => f z * g z := by
  obtain ⟨C, k, hC, hk, h⟩ := hf.bound
  --> C k : ℝ;  hC : 0 ≤ C;  hk : 0 ≤ k;  h : ∀ (z : ℂ), 0 ≤ z.im → z.im ≤ π → ‖f z‖ ≤ C * rexp (k * |z.re|)
  obtain ⟨D, l, hD, hl, h'⟩ := hg.bound
  --> D l : ℝ;  hD : 0 ≤ D;  hl : 0 ≤ l
  --> h' : ∀ (z : ℂ), 0 ≤ z.im → z.im ≤ π → ‖g z‖ ≤ D * rexp (l * |z.re|)
  refine ⟨hf.cont.mul hg.cont, hf.diff.mul hg.diff, C * D, k + l, by positivity, by positivity,
    fun z h0 h1 => ?_⟩
  --> z : ℂ;  h0 : 0 ≤ z.im;  h1 : z.im ≤ π  ⊢ ‖f z * g z‖ ≤ C * D * rexp ((k + l) * |z.re|)
  rw [norm_mul]
  --> ⊢ ‖f z‖ * ‖g z‖ ≤ C * D * rexp ((k + l) * |z.re|)
  refine (mul_le_mul (h z h0 h1) (h' z h0 h1) (by positivity) (by positivity)).trans_eq ?_
  --> ⊢ C * rexp (k * |z.re|) * (D * rexp (l * |z.re|)) = C * D * rexp ((k + l) * |z.re|)
  rw [add_mul, Real.exp_add]; /-> ⊢ C * rexp (k * |z.re|) * (D * rexp (l * |z.re|)) = C * D * (rexp (k * |z.re|) * rexp (l * |z.re|)) -/ ring

lemma nice_const (c : ℂ) : Nice fun _ => c :=
  ⟨by fun_prop, by fun_prop, ‖c‖, 0, by positivity, le_rfl, by simp⟩

lemma nice_exp : Nice cexp :=
  ⟨by fun_prop, by fun_prop, 1, 1, by simp, by simp, by simp [norm_exp, le_abs_self]⟩

lemma gauss_le {e : ℝ} (h0 : 0 ≤ e) (h1 : e ≤ 1) {z : ℂ} (h2 : 0 ≤ z.im) (h3 : z.im ≤ π) :
    ‖cexp (-e * z ^ 2)‖ ≤ Real.exp (π ^ 2 - e * z.re ^ 2) := by
  rw [norm_exp, Real.exp_le_exp]
  --> ⊢ (-↑e * z ^ 2).re ≤ π ^ 2 - e * z.re ^ 2
  have : z.im ^ 2 ≤ π ^ 2 := by gcongr
  simp [sq] at *
  --> this : z.im * z.im ≤ π * π  ⊢ e * (z.re * z.re) ≤ π * π + e * (z.re * z.re - z.im * z.im)
  nlinarith [mul_self_nonneg z.im]

lemma strip_cauchy {g : ℂ → ℂ} (hg : Nice g) (i0 : Integrable fun t : ℝ => g t)
    (i1 : Integrable fun t : ℝ => g (t + π * I)) : ∫ t : ℝ, g t = ∫ t : ℝ, g (t + π * I) := by
  have hpi := Real.pi_pos
  --> hpi : 0 < π
  set G : ℝ → ℂ → ℂ := fun e z => cexp (-e * z ^ 2) * g z with hG
  have bd : ∀ e ∈ Ioo (0:ℝ) 1, ∀ s ∈ Icc 0 π, ∀ t : ℝ,
      ‖cexp (-e * (t + s * I) ^ 2)‖ ≤ Real.exp (π ^ 2) := fun e he s hs t =>
    (gauss_le he.1.le he.2.le (by simpa using hs.1) (by simpa using hs.2)).trans
      (Real.exp_le_exp.2 (sub_le_self _ (mul_nonneg he.1.le (sq_nonneg _))))
  have int : ∀ e ∈ Ioo (0:ℝ) 1, ∀ s ∈ Icc 0 π, (Integrable fun t : ℝ => g (t + s * I)) →
      Integrable fun t : ℝ => G e (t + s * I) := fun e he s hs h =>
    h.bdd_mul (Continuous.aestronglyMeasurable (by fun_prop)) (.of_forall (bd e he s hs))
  have ev : ∀ᶠ e in 𝓝[>] (0:ℝ), e ∈ Ioo (0:ℝ) 1 := Ioo_mem_nhdsGT one_pos
  have lim : ∀ s ∈ Icc 0 π, (Integrable fun t : ℝ => g (t + s * I)) →
      Tendsto (fun e => ∫ t : ℝ, G e (t + s * I)) (𝓝[>] 0) (𝓝 (∫ t : ℝ, g (t + s * I))) := by
    intro s hs h
    --> s : ℝ;  hs : s ∈ Icc 0 π;  h : Integrable (fun t => g (↑t + ↑s * I)) volume
    refine tendsto_integral_filter_of_dominated_convergence _
      (ev.mono fun e he => (int e he s hs h).1) (ev.mono fun e he => .of_forall fun t => ?_)
      (h.norm.const_mul (Real.exp (π ^ 2))) (.of_forall fun t => ?_)
    --> e : ℝ;  he : e ∈ Ioo 0 1;  t : ℝ  ⊢ ‖G e (↑t + ↑s * I)‖ ≤ rexp (π ^ 2) * ‖g (↑t + ↑s * I)‖
    · simp only [hG, norm_mul]; gcongr; /-> ⊢ ‖cexp (-↑e * (↑t + ↑s * I) ^ 2)‖ ≤ rexp (π ^ 2) -/ exact bd e he s hs t
    --> t : ℝ  ⊢ Tendsto (fun n => G n (↑t + ↑s * I)) (𝓝[>] 0) (𝓝 (g (↑t + ↑s * I)))
    · refine tendsto_nhdsWithin_of_tendsto_nhds (Continuous.tendsto' ?_ _ _ (by simp [hG]))
      --> ⊢ Continuous fun n => G n (↑t + ↑s * I)
      simp only [hG]; /-> ⊢ Continuous fun n => cexp (-↑n * (↑t + ↑s * I) ^ 2) * g (↑t + ↑s * I) -/ fun_prop
  have i0' : Integrable fun t : ℝ => g (t + (0:ℝ) * I) := by simpa using i0
  have m0 : (0:ℝ) ∈ Icc 0 π := ⟨le_rfl, hpi.le⟩
  have m1 : π ∈ Icc 0 π := ⟨hpi.le, le_rfl⟩
  suffices ∫ t : ℝ, g (t + (0:ℝ) * I) = ∫ t : ℝ, g (t + π * I) by simpa using this
  refine tendsto_nhds_unique_of_eventuallyEq (lim 0 m0 i0') (lim π m1 i1) (ev.mono fun e he => ?_)
  --> e : ℝ;  he : e ∈ Ioo 0 1
  --> ⊢ (fun e => ∫ (t : ℝ), G e (↑t + ↑0 * I)) e = (fun e => ∫ (t : ℝ), G e (↑t + ↑π * I)) e
  obtain ⟨C, k, hC, hk, hb⟩ := hg.bound
  --> C k : ℝ;  hC : 0 ≤ C;  hk : 0 ≤ k
  --> hb : ∀ (z : ℂ), 0 ≤ z.im → z.im ≤ π → ‖g z‖ ≤ C * rexp (k * |z.re|)
  have side : ∀ u : ℝ → ℝ, Tendsto (fun T => |u T|) atTop atTop →
      Tendsto (fun T => ∫ y in (0:ℝ)..π, G e (u T + y * I)) atTop (𝓝 0) := by
    intro u hu
    --> u : ℝ → ℝ;  hu : Tendsto (fun T => |u T|) atTop atTop
    have : Tendsto (fun x : ℝ => π ^ 2 + x * (k + -e * x)) atTop atBot :=
      tendsto_atBot_add_const_left _ _ (tendsto_id.atTop_mul_atBot₀ (tendsto_atBot_add_const_left _ _
        (tendsto_id.const_mul_atTop_of_neg (by linarith [he.1]))))
    have := ((Real.tendsto_exp_atBot.comp (this.comp hu)).const_mul C).mul_const |π - 0|
    --> this : Tendsto (fun x => C * (rexp ∘ (fun x => π ^ 2 + x * (k + -e * x)) ∘ fun T => |u T|) x * |π - 0|) atTop (𝓝 (C * 0 * |π - 0|))
    rw [mul_zero, zero_mul] at this
    --> this : Tendsto (fun x => C * (rexp ∘ (fun x => π ^ 2 + x * (k + -e * x)) ∘ fun T => |u T|) x * |π - 0|) atTop (𝓝 0)
    refine squeeze_zero_norm (fun T => intervalIntegral.norm_integral_le_of_norm_le_const
      fun y hy => ?_) this
    --> T y : ℝ;  hy : y ∈ uIoc 0 π
    --> ⊢ ‖G e (↑(u T) + ↑y * I)‖ ≤ C * (rexp ∘ (fun x => π ^ 2 + x * (k + -e * x)) ∘ fun T => |u T|) T
    rw [uIoc_of_le hpi.le] at hy
    --> hy : y ∈ Ioc 0 π
    have a0 : 0 ≤ (u T + y * I).im := by simpa using hy.1.le
    have a1 : (u T + y * I).im ≤ π := by simpa using hy.2
    simp only [hG, norm_mul]
    --> ⊢ ‖cexp (-↑e * (↑(u T) + ↑y * I) ^ 2)‖ * ‖g (↑(u T) + ↑y * I)‖ ≤ …
    refine (mul_le_mul (gauss_le he.1.le he.2.le a0 a1) (hb _ a0 a1) (by positivity)
      (by positivity)).trans_eq ?_
    --> ⊢ rexp (π ^ 2 - e * (↑(u T) + ↑y * I).re ^ 2) * (C * rexp (k * |(↑(u T) + ↑y * I).re|)) = …
    rw [mul_left_comm, ← Real.exp_add]
    --> ⊢ C * rexp (π ^ 2 - e * (↑(u T) + ↑y * I).re ^ 2 + k * |(↑(u T) + ↑y * I).re|) = …
    simp only [Function.comp]
    --> ⊢ … = C * rexp (π ^ 2 + |u T| * (k + -e * |u T|))
    congr 2
    --> ⊢ π ^ 2 - e * (↑(u T) + ↑y * I).re ^ 2 + k * |(↑(u T) + ↑y * I).re| = π ^ 2 + |u T| * (k + -e * |u T|)
    simp; rw [← sq_abs (u T)]; /-> ⊢ π ^ 2 - e * |u T| ^ 2 + k * |u T| = π ^ 2 + |u T| * (k + -(e * |u T|)) -/ ring
  have l0 := intervalIntegral_tendsto_integral (int e he 0 m0 i0') tendsto_neg_atTop_atBot tendsto_id
  --> l0 : Tendsto (fun i => ∫ (x : ℝ) in -i..id i, G e (↑x + ↑0 * I)) atTop (𝓝 (∫ (x : ℝ), G e (↑x + ↑0 * I) ∂volume))
  have l1 := intervalIntegral_tendsto_integral (int e he π m1 i1) tendsto_neg_atTop_atBot tendsto_id
  --> l1 : Tendsto (fun i => ∫ (x : ℝ) in -i..id i, G e (↑x + ↑π * I)) atTop (𝓝 (∫ (x : ℝ), G e (↑x + ↑π * I) ∂volume))
  have l2 := side id tendsto_abs_atTop_atTop
  --> l2 : Tendsto (fun T => ∫ (y : ℝ) in 0..π, G e (↑(id T) + ↑y * I)) atTop (𝓝 0)
  have l3 := side (fun T => -T) (by simpa using tendsto_abs_atTop_atTop)
  --> l3 : Tendsto (fun T => ∫ (y : ℝ) in 0..π, G e (↑(-T) + ↑y * I)) atTop (𝓝 0)
  have := ((l0.sub l1).add (l2.const_smul I)).sub (l3.const_smul I)
  --> this : Tendsto (fun x => (((∫ (x : ℝ) in -x..id x, G e (↑x + ↑0 * I)) - ∫ (x : ℝ) in -x..id x, G e (↑x + ↑π * I)) + I • ∫ (y : ℝ) in 0..π, G e (↑(id x) + ↑y * I)) - I • ∫ (y : ℝ) in 0..π, G e (↑(-x) + ↑y * I)) atTop (𝓝 (∫ (x : ℝ), G e (↑x + ↑0 * I) ∂volume - ∫ (x : ℝ), G e (↑x + ↑π * I) ∂volume + I • 0 - I • 0))
  have := tendsto_nhds_unique this (tendsto_const_nhds (x := (0:ℂ)).congr fun T => by
    --> T : ℝ
    --> ⊢ 0 = (((∫ (x : ℝ) in -T..id T, G e (↑x + ↑0 * I)) - ∫ (x : ℝ) in -T..id T, G e (↑x + ↑π * I)) + I • ∫ (y : ℝ) in 0..π, G e (↑(id T) + ↑y * I)) - I • ∫ (y : ℝ) in 0..π, G e (↑(-T) + ↑y * I)
    have := integral_boundary_rect_eq_zero_of_continuousOn_of_differentiableOn (G e) ⟨-T, 0⟩ ⟨T, π⟩
      (ContinuousOn.mul (by fun_prop) (hg.cont.mono fun z hz => by
        --> z : ℂ
        --> hz : z ∈ uIcc { re := -T, im := 0 }.re { re := T, im := π }.re ×ℂ uIcc { re := -T, im := 0 }.im { re := T, im := π }.im
        --> ⊢ z ∈ im ⁻¹' Icc 0 π
        simpa [uIcc_of_le hpi.le] using hz.2))
      (DifferentiableOn.mul (by fun_prop) (hg.diff.mono fun z hz => by
        --> z : ℂ
        --> hz : z ∈ Ioo (min { re := -T, im := 0 }.re { re := T, im := π }.re) (max { re := -T, im := 0 }.re { re := T, im := π }.re) ×ℂ Ioo (min { re := -T, im := 0 }.im { re := T, im := π }.im) (max { re := -T, im := 0 }.im { re := T, im := π }.im)
        --> ⊢ z ∈ im ⁻¹' Ioo 0 π
        simpa [hpi.le] using hz.2))
    exact this.symm)
  --> this : ∫ (x : ℝ), G e (↑x + ↑0 * I) ∂volume - ∫ (x : ℝ), G e (↑x + ↑π * I) ∂volume + I • 0 - I • 0 = 0
  simpa [sub_eq_zero] using this

/-- `X` is the boundary value of such a function. -/
def Bd (a : ℝ) (X : ℝ → ℂ) : Prop :=
  ∃ g, Nice g ∧ ∀ t : ℝ, X (a + Real.exp t) = g t ∧ X (a - Real.exp t) = g (t + π * I)

lemma Bd.mul {a X Y} (hX : Bd a X) (hY : Bd a Y) : Bd a fun p => X p * Y p := by
  obtain ⟨f, hf, h⟩ := hX
  --> f : ℂ → ℂ;  hf : Nice f;  h : ∀ (t : ℝ), X (a + rexp t) = f ↑t ∧ X (a - rexp t) = f (↑t + ↑π * I)
  obtain ⟨g, hg, h'⟩ := hY
  --> g : ℂ → ℂ;  hg : Nice g;  h' : ∀ (t : ℝ), Y (a + rexp t) = g ↑t ∧ Y (a - rexp t) = g (↑t + ↑π * I)
  exact ⟨_, hf.mul hg, fun t => by simp [h t, h' t]⟩

lemma Bd.integral {a X} (hX : Bd a X) (hi : Integrable X) : ∫ p, X p = 0 := by
  obtain ⟨g, hg, h⟩ := hX
  --> g : ℂ → ℂ;  hg : Nice g;  h : ∀ (t : ℝ), X (a + rexp t) = g ↑t ∧ X (a - rexp t) = g (↑t + ↑π * I)
  have d0 : ∀ t ∈ univ, HasDerivWithinAt (fun t => a + Real.exp t) (Real.exp t) univ t :=
    fun t _ => ((Real.hasDerivAt_exp t).const_add a).hasDerivWithinAt
  have d1 : ∀ t ∈ univ, HasDerivWithinAt (fun t => a - Real.exp t) (-Real.exp t) univ t :=
    fun t _ => ((Real.hasDerivAt_exp t).const_sub a).hasDerivWithinAt
  have j0 : InjOn (fun t => a + Real.exp t) univ := fun x _ y _ h => by simpa using h
  have j1 : InjOn (fun t => a - Real.exp t) univ := fun x _ y _ h => by simpa using h
  have r0 : (fun t => a + Real.exp t) '' univ = Ioi a := by
    ext p; constructor
    --> p : ℝ  ⊢ p ∈ (fun t => a + rexp t) '' univ → p ∈ Ioi a
    · rintro ⟨t, -, rfl⟩; /-> t : ℝ  ⊢ (fun t => a + rexp t) t ∈ Ioi a -/ simp [Real.exp_pos]
    --> p : ℝ  ⊢ p ∈ Ioi a → p ∈ (fun t => a + rexp t) '' univ
    · intro hp; /-> hp : p ∈ Ioi a -/ exact ⟨Real.log (p - a), trivial, by simp [Real.exp_log (sub_pos.2 hp)]⟩
  have r1 : (fun t => a - Real.exp t) '' univ = Iio a := by
    ext p; constructor
    --> p : ℝ  ⊢ p ∈ (fun t => a - rexp t) '' univ → p ∈ Iio a
    · rintro ⟨t, -, rfl⟩; /-> t : ℝ  ⊢ (fun t => a - rexp t) t ∈ Iio a -/ simp [Real.exp_pos]
    --> p : ℝ  ⊢ p ∈ Iio a → p ∈ (fun t => a - rexp t) '' univ
    · intro hp; /-> hp : p ∈ Iio a -/ exact ⟨Real.log (a - p), trivial, by simp [Real.exp_log (sub_pos.2 hp)]⟩
  have e0 := integral_image_eq_integral_abs_deriv_smul .univ d0 j0 X
  --> e0 : ∫ (x : ℝ) in (fun t => a + rexp t) '' univ, X x = ∫ (x : ℝ) in univ, |rexp x| • X (a + rexp x)
  have e1 := integral_image_eq_integral_abs_deriv_smul .univ d1 j1 X
  --> e1 : ∫ (x : ℝ) in (fun t => a - rexp t) '' univ, X x = ∫ (x : ℝ) in univ, |(-rexp x)| • X (a - rexp x)
  have i0 := (integrableOn_image_iff_integrableOn_abs_deriv_smul .univ d0 j0 X).1 hi.integrableOn
  --> i0 : IntegrableOn (fun x => |rexp x| • X (a + rexp x)) univ volume
  have i1 := (integrableOn_image_iff_integrableOn_abs_deriv_smul .univ d1 j1 X).1 hi.integrableOn
  --> i1 : IntegrableOn (fun x => |(-rexp x)| • X (a - rexp x)) univ volume
  rw [r0] at e0; rw [r1] at e1
  --> e0 : ∫ (x : ℝ) in Ioi a, X x = ∫ (x : ℝ) in univ, |rexp x| • X (a + rexp x)
  --> e1 : ∫ (x : ℝ) in Iio a, X x = ∫ (x : ℝ) in univ, |(-rexp x)| • X (a - rexp x)
  have := strip_cauchy (nice_exp.mul hg) (by simpa [h] using i0) (by simpa [h] using i1)
  --> this : ∫ (t : ℝ), cexp ↑t * g ↑t = ∫ (t : ℝ), cexp (↑t + ↑π * I) * g (↑t + ↑π * I)
  rw [← intervalIntegral.integral_Iic_add_Ioi (b := a) hi.integrableOn hi.integrableOn,
    integral_Iic_eq_integral_Iio, e0, e1]
  --> ⊢ (∫ (x : ℝ) in univ, |(-rexp x)| • X (a - rexp x)) + ∫ (x : ℝ) in univ, |rexp x| • X (a + rexp x) = 0
  simp [h, this, integral_neg]

/-- Phragmén–Lindelöf on the strip. -/
lemma strip_pl {g : ℂ → ℂ} (hc : ContinuousOn g (im ⁻¹' Icc 0 π))
    (hd : DifferentiableOn ℂ g (im ⁻¹' Ioo 0 π)) (C B M : ℝ)
    (hb : ∀ z : ℂ, 0 ≤ z.im → z.im ≤ π → ‖g z‖ ≤ C * Real.exp (B * Real.exp (1 / 4 * |z.re|)))
    (h : ∀ t : ℝ, ‖g t‖ ≤ M ∧ ‖g (t + π * I)‖ ≤ M) (z : ℂ) (h0 : 0 ≤ z.im) (h1 : z.im ≤ π) :
    ‖g z‖ ≤ M := by
  have hpi := Real.pi_pos
  --> hpi : 0 < π
  refine PhragmenLindelof.horizontal_strip (a := 0) (b := π) ⟨hd, ?_⟩ ⟨1 / 4, ?_, B, ?_⟩ ?_ ?_ h0 h1
  --> ⊢ ContinuousOn g (closure (im ⁻¹' Ioo 0 π))
  · rwa [closure_preimage_im, closure_Ioo hpi.ne]
  --> ⊢ 1 / 4 < π / (π - 0)
  · rw [sub_zero, div_self hpi.ne']; /-> ⊢ 1 / 4 < 1 -/ norm_num
  --> ⊢ g =O[comap (abs ∘ re) atTop ⊓ 𝓟 (im ⁻¹' Ioo 0 π)] fun z => rexp (B * rexp (1 / 4 * |z.re|))
  · refine Asymptotics.IsBigO.of_bound C (eventually_inf_principal.2 (.of_forall fun z hz => ?_))
    --> h0 : 0 ≤ z✝.im;  h1 : z✝.im ≤ π;  hz : z ∈ im ⁻¹' Ioo 0 π
    --> ⊢ ‖g z‖ ≤ C * ‖rexp (B * rexp (1 / 4 * |z.re|))‖
    simpa using hb z hz.1.le hz.2.le
  --> ⊢ ∀ (z : ℂ), z.im = 0 → ‖g z‖ ≤ M
  · intro z hz
    --> h0 : 0 ≤ z✝.im;  h1 : z✝.im ≤ π;  hz : z.im = 0
    rw [← re_add_im z, hz]; /-> ⊢ ‖g (↑z.re + ↑0 * I)‖ ≤ M -/ simpa using (h z.re).1
  --> ⊢ ∀ (z : ℂ), z.im = π → ‖g z‖ ≤ M
  · intro z hz
    --> h0 : 0 ≤ z✝.im;  h1 : z✝.im ≤ π;  hz : z.im = π
    rw [← re_add_im z, hz]; /-> ⊢ ‖g (↑z.re + ↑π * I)‖ ≤ M -/ exact (h z.re).2

lemma Nice.re_nonneg {f : ℂ → ℂ} (hf : Nice f) (M : ℝ) (hM : 0 ≤ M)
    (h : ∀ t : ℝ, ∀ z : ℂ, z = t ∨ z = t + π * I →
      ‖f z‖ ≤ M * (1 + Real.exp (-t / 4)) ∧ 0 < (f z).re)
    (z : ℂ) (h0 : 0 ≤ z.im) (h1 : z.im ≤ π) : 0 ≤ (f z).re := by
  have hpi := Real.pi_pos
  --> hpi : 0 < π
  have hn : ∀ z : ℂ, ‖cexp (-z / 4)‖ = Real.exp (-z.re / 4) := by simp [norm_exp]
  have hE : ∀ z : ℂ, 0 ≤ z.im → z.im ≤ π → 1 + Real.exp (-z.re / 4) ≤ 2 * ‖1 + cexp (-z / 4)‖ := by
    intro z h0 h1
    --> h0✝ : 0 ≤ z✝.im;  h1✝ : z✝.im ≤ π
    have : 0 ≤ (cexp (-z / 4)).re := by
      rw [exp_re]
      --> ⊢ 0 ≤ rexp (-z / 4).re * Real.cos (-z / 4).im
      exact mul_nonneg (by positivity) (Real.cos_nonneg_of_mem_Icc (by simp; /-> ⊢ -(π / 2) ≤ -z.im / 4 ∧ -z.im / 4 ≤ π / 2 -/ constructor <;> linarith))
    rw [← hn]
    --> ⊢ 1 + ‖cexp (-z / 4)‖ ≤ 2 * ‖1 + cexp (-z / 4)‖
    generalize cexp (-z / 4) = u at *
    --> u : ℂ;  this : 0 ≤ u.re  ⊢ 1 + ‖u‖ ≤ 2 * ‖1 + u‖
    have : 1 + ‖u‖ ^ 2 ≤ ‖1 + u‖ ^ 2 := by
      simp [Complex.sq_norm, normSq_apply]; /-> ⊢ 1 + (u.re * u.re + u.im * u.im) ≤ (1 + u.re) * (1 + u.re) + u.im * u.im -/ nlinarith
    exact le_of_sq_le_sq (by nlinarith [sq_nonneg (1 - ‖u‖)]) (by positivity)
  have hE1 : ∀ z : ℂ, 0 ≤ z.im → z.im ≤ π → 1 / 2 ≤ ‖1 + cexp (-z / 4)‖ := fun z h0 h1 => by
    --> h0✝ : 0 ≤ z✝.im;  h1✝ : z✝.im ≤ π  ⊢ 1 / 2 ≤ ‖1 + cexp (-z / 4)‖
    linarith [hE z h0 h1, Real.exp_pos (-z.re / 4)]
  have hE0 : ∀ z : ℂ, 0 ≤ z.im → z.im ≤ π → 0 < ‖1 + cexp (-z / 4)‖ := fun z h0 h1 => by
    --> h0✝ : 0 ≤ z✝.im;  h1✝ : z✝.im ≤ π  ⊢ 0 < ‖1 + cexp (-z / 4)‖
    linarith [hE1 z h0 h1]
  obtain ⟨C, k, hC, hk, hb⟩ := hf.bound
  --> C k : ℝ;  hC : 0 ≤ C;  hk : 0 ≤ k
  --> hb : ∀ (z : ℂ), 0 ≤ z.im → z.im ≤ π → ‖f z‖ ≤ C * rexp (k * |z.re|)
  have s1 := strip_pl (g := fun z => f z / (1 + cexp (-z / 4)))
    (hf.cont.div (by fun_prop) fun z hz => norm_pos_iff.1 (hE0 z hz.1 hz.2))
    (hf.diff.div (by fun_prop) fun z hz => norm_pos_iff.1 (hE0 z hz.1.le hz.2.le)) (2 * C) (4 * k) (2 * M)
    (fun z h0 h1 => by
      --> h0✝ : 0 ≤ z✝.im;  h1✝ : z✝.im ≤ π
      --> ⊢ ‖f z / (1 + cexp (-z / 4))‖ ≤ 2 * C * rexp (4 * k * rexp (1 / 4 * |z.re|))
      rw [norm_div]
      --> ⊢ ‖f z‖ / ‖1 + cexp (-z / 4)‖ ≤ 2 * C * rexp (4 * k * rexp (1 / 4 * |z.re|))
      calc _ ≤ C * Real.exp (k * |z.re|) / (1 / 2) := by gcongr; /-> ⊢ ‖f z‖ ≤ C * rexp (k * |z.re|) -/ exacts [hb z h0 h1, hE1 z h0 h1]
        _ = 2 * C * Real.exp (4 * k * (1 / 4 * |z.re|)) := by ring_nf
        _ ≤ _ := by gcongr; /-> ⊢ 1 / 4 * |z.re| ≤ rexp (1 / 4 * |z.re|) -/ linarith [Real.add_one_le_exp (1 / 4 * |z.re|)])
    (fun t => by
      --> t : ℝ
      --> ⊢ ‖f ↑t / (1 + cexp (-↑t / 4))‖ ≤ 2 * M ∧ ‖f (↑t + ↑π * I) / (1 + cexp (-(↑t + ↑π * I) / 4))‖ ≤ 2 * M
      have : ∀ z : ℂ, z = t ∨ z = t + π * I → ‖f z / (1 + cexp (-z / 4))‖ ≤ 2 * M := by
        intro z hz
        --> h0 : 0 ≤ z✝.im;  h1 : z✝.im ≤ π;  hz : z = ↑t ∨ z = ↑t + ↑π * I
        obtain ⟨h0, h1, h2⟩ : 0 ≤ z.im ∧ z.im ≤ π ∧ z.re = t := by
          rcases hz with rfl | rfl <;> simp [hpi.le]
        rw [norm_div, div_le_iff₀ (hE0 z h0 h1)]
        --> ⊢ ‖f z‖ ≤ 2 * M * ‖1 + cexp (-z / 4)‖
        have := hE z h0 h1
        --> this : 1 + rexp (-z.re / 4) ≤ 2 * ‖1 + cexp (-z / 4)‖
        rw [h2] at this
        --> this : 1 + rexp (-t / 4) ≤ 2 * ‖1 + cexp (-z / 4)‖
        nlinarith [(h t z hz).1]
      exact ⟨this _ (.inl rfl), this _ (.inr rfl)⟩)
  --> s1 : ∀ (z : ℂ), 0 ≤ z.im → z.im ≤ π → ‖f z / (1 + cexp (-z / 4))‖ ≤ 2 * M
  have s2 := strip_pl (g := fun z => cexp (-f z)) hf.cont.neg.cexp hf.diff.neg.cexp 1 (4 * M) 1
    (fun z h0 h1 => by
      --> h0✝ : 0 ≤ z✝.im;  h1✝ : z✝.im ≤ π  ⊢ ‖cexp (-f z)‖ ≤ 1 * rexp (4 * M * rexp (1 / 4 * |z.re|))
      have := s1 z h0 h1
      --> this : ‖f z / (1 + cexp (-z / 4))‖ ≤ 2 * M
      rw [norm_div, div_le_iff₀ (hE0 z h0 h1)] at this
      --> this : ‖f z‖ ≤ 2 * M * ‖1 + cexp (-z / 4)‖
      rw [one_mul, norm_exp, Real.exp_le_exp]
      --> ⊢ (-f z).re ≤ 4 * M * rexp (1 / 4 * |z.re|)
      have a := norm_add_le 1 (cexp (-z / 4))
      --> a : ‖1 + cexp (-z / 4)‖ ≤ ‖1‖ + ‖cexp (-z / 4)‖
      rw [hn, norm_one] at a
      --> a : ‖1 + cexp (-z / 4)‖ ≤ 1 + rexp (-z.re / 4)
      have b : 1 ≤ Real.exp (1 / 4 * |z.re|) := Real.one_le_exp (by positivity)
      have c : Real.exp (-z.re / 4) ≤ Real.exp (1 / 4 * |z.re|) :=
        Real.exp_le_exp.2 (by linarith [neg_le_abs z.re])
      refine (re_le_norm _).trans ?_
      --> ⊢ ‖-f z‖ ≤ 4 * M * rexp (1 / 4 * |z.re|)
      rw [norm_neg]; /-> ⊢ ‖f z‖ ≤ 4 * M * rexp (1 / 4 * |z.re|) -/ nlinarith)
    (fun t => by
      --> t : ℝ  ⊢ ‖cexp (-f ↑t)‖ ≤ 1 ∧ ‖cexp (-f (↑t + ↑π * I))‖ ≤ 1
      simp [norm_exp, (h t _ (.inl rfl)).2.le, (h t _ (.inr rfl)).2.le]) z h0 h1
  --> s2 : ‖cexp (-f z)‖ ≤ 1
  simpa [norm_exp] using s2

lemma Nice.inv {f : ℂ → ℂ} (hf : Nice f) (h : ∀ z : ℂ, 0 ≤ z.im → z.im ≤ π → 0 ≤ (f z).re)
    {e : ℝ} (he : 0 < e) : Nice fun z => (f z + e)⁻¹ := by
  have a : ∀ z : ℂ, 0 ≤ z.im → z.im ≤ π → e ≤ ‖f z + e‖ := fun z h0 h1 =>
    le_trans (by simpa using h z h0 h1) (re_le_norm _)
  refine ⟨(hf.cont.add continuousOn_const).inv₀ fun z hz => norm_pos_iff.1 (he.trans_le (a z hz.1 hz.2)),
    (hf.diff.add_const _).inv fun z hz => norm_pos_iff.1 (he.trans_le (a z hz.1.le hz.2.le)),
    e⁻¹, 0, by positivity, le_rfl, fun z h0 h1 => ?_⟩
  --> z : ℂ;  h0 : 0 ≤ z.im;  h1 : z.im ≤ π  ⊢ ‖(f z + ↑e)⁻¹‖ ≤ e⁻¹ * rexp (0 * |z.re|)
  simpa using inv_anti₀ he (a z h0 h1)

end BF
end

/-! ## The flux in terms of Hardy functions -/
noncomputable section
namespace BF
open Complex Filter Topology Set MeasureTheory ComplexConjugate
open scoped Real FourierTransform SchwartzMap

def Good (u : ℝ → ℂ) : Prop :=
  ∃ v : ℝ → ℂ, (∀ x, HasDerivAt u (v x) x) ∧ Integrable u ∧ Integrable v ∧
    Integrable fun x : ℝ => |x| * ‖u x‖

lemma good_schwartz (u : 𝓢(ℝ, ℂ)) : Good u :=
  ⟨SchwartzMap.derivCLM ℝ ℂ u, u.hasDerivAt, u.integrable, SchwartzMap.integrable _,
    by simpa using u.integrable_pow_mul volume 1⟩

lemma Good.neg {u} (h : Good u) : Good fun x => u (-x) := by
  obtain ⟨v, d, a, b, c⟩ := h
  --> v : ℝ → ℂ;  d : ∀ (x : ℝ), HasDerivAt u (v x) x;  a : Integrable u volume;  b : Integrable v volume
  --> c : Integrable (fun x => |x| * ‖u x‖) volume
  refine ⟨fun x => -v (-x), fun x => ?_, a.comp_neg, b.comp_neg.neg, by simpa using c.comp_neg⟩
  --> x : ℝ  ⊢ HasDerivAt (fun x => u (-x)) ((fun x => -v (-x)) x) x
  simpa [Function.comp_def] using (d (-x)).scomp x (hasDerivAt_neg x)

lemma Good.cj {u} (h : Good u) : Good fun x => conj (u x) := by
  obtain ⟨v, d, a, b, c⟩ := h
  --> v : ℝ → ℂ;  d : ∀ (x : ℝ), HasDerivAt u (v x) x;  a : Integrable u volume;  b : Integrable v volume
  --> c : Integrable (fun x => |x| * ‖u x‖) volume
  exact ⟨fun x => conj (v x), fun x => (d x).star, conjCLE.toContinuousLinearMap.integrable_comp a,
    conjCLE.toContinuousLinearMap.integrable_comp b, by simpa using c⟩

def Lap (u : ℝ → ℂ) (z : ℂ) : ℂ := ∫ x in Ioi (0:ℝ), cexp (2 * π * I * z * x) * u x

def Hardy (a : ℝ) (X : ℝ → ℂ) : Prop := Bd a X ∧ MemLp X 2

lemma Good.hardy {u} (h : Good u) (a : ℝ) : Hardy a fun p => Lap u p := by
  obtain ⟨v, d, iu, iv, ix⟩ := h
  --> v : ℝ → ℂ;  d : ∀ (x : ℝ), HasDerivAt u (v x) x;  iu : Integrable u volume;  iv : Integrable v volume
  --> ix : Integrable (fun x => |x| * ‖u x‖) volume
  have hpi := Real.pi_pos
  --> hpi : 0 < π
  have hn : ∀ z : ℂ, 0 ≤ z.im → ∀ x : ℝ, 0 < x → ‖cexp (2 * π * I * z * x)‖ ≤ 1 := by
    intro z hz x hx; simp [norm_exp]; /-> z : ℂ;  hz : 0 ≤ z.im;  x : ℝ;  hx : 0 < x  ⊢ 0 ≤ 2 * π * z.im * x -/ positivity
  have ae : ∀ᵐ x ∂volume.restrict (Ioi (0:ℝ)), 0 < x := ae_restrict_mem measurableSet_Ioi
  have int : ∀ w : ℝ → ℂ, Integrable w → ∀ z : ℂ, 0 ≤ z.im →
      IntegrableOn (fun x : ℝ => cexp (2 * π * I * z * x) * w x) (Ioi 0) := fun w hw z hz =>
    hw.integrableOn.bdd_mul (Continuous.aestronglyMeasurable (by fun_prop)) (ae.mono (hn z hz))
  have hb : ∀ w : ℝ → ℂ, ∀ z : ℂ, 0 ≤ z.im → ∀ᵐ x : ℝ ∂volume.restrict (Ioi (0:ℝ)),
      ‖cexp (2 * π * I * z * x) * w x‖ ≤ ‖w x‖ := fun w z hz => ae.mono fun x hx => by
    --> w : ℝ → ℂ;  z : ℂ;  hz : 0 ≤ z.im;  x : ℝ;  hx : 0 < x  ⊢ ‖cexp (2 * ↑π * I * z * ↑x) * w x‖ ≤ ‖w x‖
    rw [norm_mul]; /-> ⊢ ‖cexp (2 * ↑π * I * z * ↑x)‖ * ‖w x‖ ≤ ‖w x‖ -/ exact mul_le_of_le_one_left (by positivity) (hn z hz x hx)
  have bdd : ∀ w : ℝ → ℂ, Integrable w → ∃ C, 0 ≤ C ∧ ∀ z : ℂ, 0 ≤ z.im → ‖Lap w z‖ ≤ C :=
    fun w hw => ⟨∫ x in Ioi 0, ‖w x‖, by positivity, fun z hz =>
      norm_integral_le_of_norm_le hw.norm.integrableOn (hb w z hz)⟩
  have cont : ContinuousOn (Lap u) {z | 0 ≤ z.im} :=
    continuousOn_of_dominated (fun z hz => (int u iu z hz).1) (hb u) iu.norm.integrableOn
      (.of_forall fun x => by fun_prop)
  have diff : DifferentiableOn ℂ (Lap u) {z | 0 < z.im} := by
    intro z hz
    --> z : ℂ;  hz : z ∈ {z | 0 < z.im}  ⊢ DifferentiableWithinAt ℂ (Lap u) {z | 0 < z.im} z
    have ho : {z : ℂ | 0 < z.im} ∈ 𝓝 z := (isOpen_lt continuous_const continuous_im).mem_nhds hz
    refine (hasDerivAt_integral_of_dominated_loc_of_deriv_le ho
      (F' := fun z (x : ℝ) => cexp (2 * π * I * z * x) * (2 * π * I * 1 * x) * u x)
      (eventually_of_mem ho fun z hz => (int u iu z (le_of_lt hz)).1) (int u iu z (le_of_lt hz))
      ((Continuous.aestronglyMeasurable (by fun_prop)).mul iu.1.restrict)
      (ae.mono fun x hx z hz => ?_) (ix.const_mul (2 * π)).integrableOn
      (.of_forall fun x z _ => ((((hasDerivAt_id' z).const_mul _).mul_const _).cexp).mul_const _)
      ).2.differentiableAt.differentiableWithinAt
    --> hz✝ : z✝ ∈ {z | 0 < z.im};  ho : {z | 0 < z.im} ∈ 𝓝 z✝;  x : ℝ;  hx : 0 < x
    --> ⊢ ‖cexp (2 * ↑π * I * z * ↑x) * (2 * ↑π * I * 1 * ↑x) * u x‖ ≤ 2 * π * (|x| * ‖u x‖)
    rw [mul_assoc, norm_mul]
    --> ⊢ ‖cexp (2 * ↑π * I * z * ↑x)‖ * ‖2 * ↑π * I * 1 * ↑x * u x‖ ≤ 2 * π * (|x| * ‖u x‖)
    refine (mul_le_of_le_one_left (by positivity) (hn z (le_of_lt hz) x hx)).trans_eq ?_
    --> ⊢ ‖2 * ↑π * I * 1 * ↑x * u x‖ = 2 * π * (|x| * ‖u x‖)
    simp [abs_of_pos hpi, mul_assoc]
  obtain ⟨C, hC, hu⟩ := bdd u iu
  --> C : ℝ;  hC : 0 ≤ C;  hu : ∀ (z : ℂ), 0 ≤ z.im → ‖Lap u z‖ ≤ C
  obtain ⟨D, hD, hv⟩ := bdd v iv
  --> D : ℝ;  hD : 0 ≤ D;  hv : ∀ (z : ℂ), 0 ≤ z.im → ‖Lap v z‖ ≤ D
  have up : ∀ z : ℂ, 0 ≤ z.im → z.im ≤ π → 0 ≤ (a + cexp z).im := fun z h0 h1 => by
    --> z : ℂ;  h0 : 0 ≤ z.im;  h1 : z.im ≤ π  ⊢ 0 ≤ (↑a + cexp z).im
    have := Real.sin_nonneg_of_nonneg_of_le_pi h0 h1
    --> this : 0 ≤ Real.sin z.im
    simp [exp_im]; /-> ⊢ 0 ≤ rexp z.re * Real.sin z.im -/ positivity
  constructor
  --> ⊢ Bd a fun p => Lap u ↑p
  · refine ⟨fun z => Lap u (a + cexp z), ⟨cont.comp (by fun_prop) fun z hz => up z hz.1 hz.2,
      diff.comp (by fun_prop) fun z hz => ?_, C, 0, hC, le_rfl, fun z h0 h1 => ?_⟩, fun t => ?_⟩
    --> z : ℂ;  hz : z ∈ im ⁻¹' Ioo 0 π  ⊢ ↑a + cexp z ∈ {z | 0 < z.im}
    · have := Real.sin_pos_of_pos_of_lt_pi hz.1 hz.2
      --> this : 0 < Real.sin z.im
      simp [exp_im]; /-> ⊢ 0 < rexp z.re * Real.sin z.im -/ positivity
    --> z : ℂ;  h0 : 0 ≤ z.im;  h1 : z.im ≤ π  ⊢ ‖Lap u (↑a + cexp z)‖ ≤ C * rexp (0 * |z.re|)
    · simpa using hu _ (up z h0 h1)
    --> t : ℝ
    --> ⊢ (fun p => Lap u ↑p) (a + rexp t) = (fun z => Lap u (↑a + cexp z)) ↑t ∧ (fun p => Lap u ↑p) (a - rexp t) = (fun z => Lap u (↑a + cexp z)) (↑t + ↑π * I)
    · simp [sub_eq_add_neg]
  --> ⊢ MemLp (fun p => Lap u ↑p) 2 volume
  have c : Continuous fun p : ℝ => Lap u p := cont.comp_continuous continuous_ofReal (by simp)
  rw [memLp_two_iff_integrable_sq_norm c.aestronglyMeasurable]
  --> ⊢ Integrable (fun x => ‖Lap u ↑x‖ ^ 2) volume
  refine (integrable_inv_one_add_sq.const_mul (C ^ 2 + (‖u 0‖ + D) ^ 2)).mono'
    (c.norm.pow 2).aestronglyMeasurable (.of_forall fun p => ?_)
  --> p : ℝ  ⊢ ‖‖Lap u ↑p‖ ^ 2‖ ≤ (C ^ 2 + (‖u 0‖ + D) ^ 2) * (1 + p ^ 2)⁻¹
  have hp : 0 ≤ (p : ℂ).im := by simp
  have dd : ∀ x : ℝ, HasDerivAt (fun x : ℝ => cexp (2 * π * I * p * x) * u x)
      (2 * π * I * p * (cexp (2 * π * I * p * x) * u x) + cexp (2 * π * I * p * x) * v x) x := fun x =>
    (((hasDerivAt_id' (x : ℂ)).const_mul (2 * π * I * p)).cexp.comp_ofReal.mul (d x)).congr_deriv (by ring)
  have i1 := (int u iu p hp).const_mul (2 * π * I * p)
  --> i1 : Integrable (fun x => 2 * ↑π * I * ↑p * (cexp (2 * ↑π * I * ↑p * ↑x) * u x)) (volume.restrict (Ioi 0))
  have i2 := i1.add (int v iv p hp)
  --> i2 : Integrable ((fun x => 2 * ↑π * I * ↑p * (cexp (2 * ↑π * I * ↑p * ↑x) * u x)) + fun x => cexp (2 * ↑π * I * ↑p * ↑x) * v x) (volume.restrict (Ioi 0))
  have := integral_Ioi_of_hasDerivAt_of_tendsto' (fun x _ => dd x) i2
    (tendsto_zero_of_hasDerivAt_of_integrableOn_Ioi (fun x _ => dd x) i2 (int u iu p hp))
  --> this : ∫ (x : ℝ) in Ioi 0, 2 * ↑π * I * ↑p * (cexp (2 * ↑π * I * ↑p * ↑x) * u x) + cexp (2 * ↑π * I * ↑p * ↑x) * v x = 0 - cexp (2 * ↑π * I * ↑p * ↑0) * u 0
  rw [integral_add i1 (int v iv p hp), integral_const_mul] at this
  --> this : 2 * ↑π * I * ↑p * ∫ (a : ℝ) in Ioi 0, cexp (2 * ↑π * I * ↑p * ↑a) * u a ∂volume + ∫ (a : ℝ) in Ioi 0, cexp (2 * ↑π * I * ↑p * ↑a) * v a ∂volume = …
  have e : 2 * π * I * p * Lap u p = -u 0 - Lap v p := by
    rw [eq_sub_iff_add_eq]; /-> ⊢ 2 * ↑π * I * ↑p * Lap u ↑p + Lap v ↑p = -u 0 -/ simpa [Lap] using this
  have e2 := norm_sub_le (-u 0) (Lap v p)
  --> e2 : ‖-u 0 - Lap v ↑p‖ ≤ ‖-u 0‖ + ‖Lap v ↑p‖
  rw [← e] at e2
  --> e2 : ‖2 * ↑π * I * ↑p * Lap u ↑p‖ ≤ ‖-u 0‖ + ‖Lap v ↑p‖
  simp [abs_of_pos hpi] at e2
  --> e2 : 2 * π * |p| * ‖Lap u ↑p‖ ≤ ‖u 0‖ + ‖Lap v ↑p‖
  have e3 : |p| * ‖Lap u p‖ ≤ ‖u 0‖ + D := by
    have : 0 ≤ |p| * ‖Lap u p‖ := by positivity
    nlinarith [hv p hp, Real.two_le_pi]
  rw [norm_pow, norm_norm, le_mul_inv_iff₀ (by positivity)]
  --> ⊢ ‖Lap u ↑p‖ ^ 2 * (1 + p ^ 2) ≤ C ^ 2 + (‖u 0‖ + D) ^ 2
  calc _ = ‖Lap u p‖ ^ 2 + (|p| * ‖Lap u p‖) ^ 2 := by rw [mul_pow, sq_abs]; /-> ⊢ ‖Lap u ↑p‖ ^ 2 * (1 + p ^ 2) = ‖Lap u ↑p‖ ^ 2 + p ^ 2 * ‖Lap u ↑p‖ ^ 2 -/ ring
    _ ≤ _ := by gcongr; /-> ⊢ ‖Lap u ↑p‖ ≤ C -/ exact hu p hp

lemma Hardy.orth {a X Y} (hX : Hardy a X) (hY : Hardy a Y) : ∫ p, X p * Y p = 0 :=
  (hX.1.mul hY.1).integral (hX.2.integrable_mul hY.2)

lemma l2_conj {X : ℝ → ℂ} (h : MemLp X 2) : MemLp (fun p => conj (X p)) 2 := h.star

/-- The real inner product of two square-integrable functions. -/
def ip (X Y : ℝ → ℂ) : ℝ := ∫ p, (conj (X p) * Y p).re

lemma ip_int {X Y : ℝ → ℂ} (hX : MemLp X 2) (hY : MemLp Y 2) :
    Integrable fun p => (conj (X p) * Y p).re := ((l2_conj hX).integrable_mul hY).re

lemma re_int {f : ℝ → ℂ} (h : Integrable f) : ∫ p, (f p).re = (∫ p, f p).re := integral_re h

lemma re_sq (z : ℂ) : (conj z * z).re = ‖z‖ ^ 2 := by simp [Complex.sq_norm, normSq_apply]

lemma ip_proj {a X Y G} {g : ℝ → ℂ} (hX : Hardy a X) (hY : Hardy a Y) (hG : Hardy a G)
    (h : ∀ p, g p = X p + conj (Y p)) : ip g G = ip X G := by
  have i : Integrable fun p => Y p * G p := hY.2.integrable_mul hG.2
  simp only [ip, h, map_add, conj_conj, add_mul, add_re]
  --> ⊢ ∫ (p : ℝ), ((starRingEnd ℂ) (X p) * G p).re + (Y p * G p).re = ∫ (p : ℝ), ((starRingEnd ℂ) (X p) * G p).re
  rw [integral_add (ip_int hX.2 hG.2) (by exact i.re), re_int i, hY.orth hG]; /-> ⊢ (∫ (a : ℝ), ((starRingEnd ℂ) (X a) * G a).re) + re 0 = ∫ (p : ℝ), ((starRingEnd ℂ) (X p) * G p).re -/ simp

lemma fourierInv_real (g : ℝ → ℂ) (x : ℝ) : 𝓕⁻ g x = ∫ p : ℝ, cexp (2 * π * I * p * x) * g p := by
  rw [Real.fourierInv_eq']; congr 1; ext p; simp; left; /-> p : ℝ  ⊢ cexp (2 * ↑π * (↑x * ↑p) * I) = cexp (2 * ↑π * I * ↑p * ↑x) -/ ring_nf

lemma decomp (a : ℝ) (g : 𝓢(ℝ, ℂ)) : ∃ X Y, Hardy a X ∧ Hardy a Y ∧ (∀ p, g p = X p + conj (Y p)) ∧
    ip Y Y = ∫ x in Ioi 0, ‖𝓕⁻ (g : ℝ → ℂ) x‖ ^ 2 := by
  set u : 𝓢(ℝ, ℂ) := 𝓕⁻ g with hu
  have hX := (good_schwartz u).neg.hardy a
  --> hX : Hardy a fun p => Lap (fun x => u (-x)) ↑p
  have hY := (good_schwartz u).cj.hardy a
  --> hY : Hardy a fun p => Lap (fun x => (starRingEnd ℂ) (u x)) ↑p
  have h : ∀ p : ℝ, g p = Lap (fun x => u (-x)) p + conj (Lap (fun x => conj (u x)) p) := by
    intro p
    --> p : ℝ
    have : g = 𝓕 u := by simp [hu]
    have i : Integrable fun v : ℝ => cexp (↑(-2 * π * v * p) * I) • u v :=
      u.integrable.bdd_mul (c := 1) (Continuous.aestronglyMeasurable (by fun_prop))
        (.of_forall fun x => (norm_exp_ofReal_mul_I _).le)
    rw [this, SchwartzMap.fourier_coe, Real.fourier_real_eq_integral_exp_smul,
      ← intervalIntegral.integral_Iic_add_Ioi (b := -0) i.integrableOn i.integrableOn,
      ← integral_comp_neg_Ioi, Lap, Lap, ← integral_conj, neg_zero]
    --> ⊢ (∫ (x : ℝ) in Ioi 0, cexp (↑(-2 * π * -x * p) * I) • u (-x)) + ∫ (x : ℝ) in Ioi 0, cexp (↑(-2 * π * x * p) * I) • u x ∂volume = (∫ (x : ℝ) in Ioi 0, cexp (2 * ↑π * I * ↑p * ↑x) * u (-x)) + ∫ (x : ℝ) in Ioi 0, (starRingEnd ℂ) (cexp (2 * ↑π * I * ↑p * ↑x) * (starRingEnd ℂ) (u x))
    congr 2 <;> ext x <;> simp [← exp_conj, map_ofNat] <;> left <;> ring_nf
  refine ⟨_, _, hX, hY, h, ?_⟩
  --> ⊢ (ip (fun p => Lap (fun x => (starRingEnd ℂ) (u x)) ↑p) fun p => Lap (fun x => (starRingEnd ℂ) (u x)) ↑p) = ∫ (x : ℝ) in Ioi 0, ‖𝓕⁻ (⇑g) x‖ ^ 2
  rw [← ip_proj (g := fun p => conj (g p)) hY hX hY (fun p => by simp [h p, add_comm])]
  --> ⊢ (ip (fun p => (starRingEnd ℂ) (g p)) …) = ∫ (x : ℝ) in Ioi 0, ‖𝓕⁻ (⇑g) x‖ ^ 2
  simp only [ip, conj_conj]
  --> ⊢ ∫ (p : ℝ), (g p * Lap (fun x => (starRingEnd ℂ) (u x)) ↑p).re = ∫ (x : ℝ) in Ioi 0, ‖𝓕⁻ (⇑g) x‖ ^ 2
  rw [re_int (by exact (g.memLp 2).integrable_mul hY.2)]
  --> ⊢ (∫ (p : ℝ), g p * Lap (fun x => (starRingEnd ℂ) (u x)) ↑p).re = ∫ (x : ℝ) in Ioi 0, ‖𝓕⁻ (⇑g) x‖ ^ 2
  simp only [Lap, ← integral_const_mul]
  --> ⊢ (∫ (p : ℝ), ∫ (a : ℝ) in Ioi 0, g p * (cexp (2 * ↑π * I * ↑p * ↑a) * (starRingEnd ℂ) (u a))).re = ∫ (x : ℝ) in Ioi 0, ‖𝓕⁻ (⇑g) x‖ ^ 2
  rw [integral_integral_swap]
  --> ⊢ (∫ (y : ℝ) in Ioi 0, ∫ (x : ℝ), g x * (cexp (2 * ↑π * I * ↑x * ↑y) * (starRingEnd ℂ) (u y))).re = ∫ (x : ℝ) in Ioi 0, ‖𝓕⁻ (⇑g) x‖ ^ 2
  · have : ∀ x : ℝ, ∫ p : ℝ, g p * (cexp (2 * π * I * p * x) * conj (u x)) =
        ((‖𝓕⁻ (g : ℝ → ℂ) x‖ ^ 2 : ℝ) : ℂ) := by
      intro x
      --> x : ℝ
      rw [ofReal_pow, ← mul_conj', hu, SchwartzMap.fourierInv_coe]
      --> ⊢ ∫ (p : ℝ), g p * (cexp (2 * ↑π * I * ↑p * ↑x) * (starRingEnd ℂ) (𝓕⁻ (⇑g) x)) = 𝓕⁻ (⇑g) x * (starRingEnd ℂ) (𝓕⁻ (⇑g) x)
      generalize conj (𝓕⁻ (g : ℝ → ℂ) x) = c
      --> c : ℂ  ⊢ ∫ (p : ℝ), g p * (cexp (2 * ↑π * I * ↑p * ↑x) * c) = 𝓕⁻ (⇑g) x * c
      rw [fourierInv_real, ← integral_mul_const]
      --> ⊢ ∫ (p : ℝ), g p * (cexp (2 * ↑π * I * ↑p * ↑x) * c) = ∫ (a : ℝ), cexp (2 * ↑π * I * ↑a * ↑x) * g a * c
      congr 1; ext p; /-> p : ℝ  ⊢ g p * (cexp (2 * ↑π * I * ↑p * ↑x) * c) = cexp (2 * ↑π * I * ↑p * ↑x) * g p * c -/ ring
    simp only [this]
    --> ⊢ (∫ (y : ℝ) in Ioi 0, ↑(‖𝓕⁻ (⇑g) y‖ ^ 2)).re = ∫ (x : ℝ) in Ioi 0, ‖𝓕⁻ (⇑g) x‖ ^ 2
    rw [integral_complex_ofReal, ofReal_re]
  --> ⊢ Integrable (Function.uncurry fun p a => …) (volume.prod (volume.restrict (Ioi 0)))
  · refine (g.integrable.norm.mul_prod (u.integrable.norm.integrableOn (s := Ioi 0))).mono'
      (Continuous.aestronglyMeasurable (by unfold Function.uncurry; fun_prop)) (.of_forall fun q => ?_)
    --> q : ℝ × ℝ  ⊢ ‖Function.uncurry (fun p a => …) q‖ ≤ ‖g q.1‖ * ‖u q.2‖
    simp [Function.uncurry, norm_exp]

def Wv (f : ℝ → ℂ) (k : ℕ) (t x : ℝ) : ℂ :=
  ∫ p : ℝ, p ^ k * f p * cexp (I * (p * x - p ^ 2 * t / 2))

section
variable (f : 𝓢(ℝ, ℂ))

lemma phase_norm (p t x : ℝ) : ‖cexp (I * (p * x - p ^ 2 * t / 2))‖ = 1 := by simp [norm_exp, sq]

lemma Wv_int (k : ℕ) (t x : ℝ) : Integrable fun p : ℝ => p ^ k * f p * cexp (I * (p * x - p ^ 2 * t / 2)) :=
  (f.integrable_pow_mul volume k).mono' (Continuous.aestronglyMeasurable (by fun_prop))
    (.of_forall fun p => by simp [phase_norm])

@[fun_prop] lemma Wv_cont (k : ℕ) : Continuous fun q : ℝ × ℝ => Wv f k q.1 q.2 :=
  continuous_of_dominated (fun q => (Wv_int f k _ _).1)
    (fun q => .of_forall fun p => by simp [phase_norm]) (f.integrable_pow_mul volume k)
    (.of_forall fun p => by fun_prop)

lemma Wv_le (k : ℕ) : ∃ C, ∀ t x, ‖Wv f k t x‖ ≤ C :=
  ⟨_, fun t x => norm_integral_le_of_norm_le (f.integrable_pow_mul volume k)
    (.of_forall fun p => by simp [phase_norm])⟩

lemma Wv_dx (k : ℕ) (t x : ℝ) : HasDerivAt (Wv f k t) (I * Wv f (k + 1) t x) x := by
  rw [Wv, ← integral_const_mul]
  --> ⊢ HasDerivAt (Wv (⇑f) k t) (∫ (a : ℝ), I * (↑a ^ (k + 1) * f a * cexp (I * (↑a * ↑x - ↑a ^ 2 * ↑t / 2)))) x
  refine (hasDerivAt_integral_of_dominated_loc_of_deriv_le univ_mem
    (F' := fun (x p : ℝ) => I * (p ^ (k + 1) * f p * cexp (I * (p * x - p ^ 2 * t / 2))))
    (.of_forall fun x => (Wv_int f k t x).1) (Wv_int f k t x) ((Wv_int f _ t x).const_mul _).1
    (.of_forall fun p x _ => by simp [phase_norm]) (f.integrable_pow_mul volume (k + 1))
    (.of_forall fun p x _ => ?_)).2
  --> p : ℝ;  x✝ : x ∈ univ
  --> ⊢ HasDerivAt (fun x => ↑p ^ k * f p * cexp (I * (↑p * ↑x - ↑p ^ 2 * ↑t / 2))) (I * (↑p ^ (k + 1) * f p * cexp (I * (↑p * ↑x - ↑p ^ 2 * ↑t / 2)))) x
  exact (((((hasDerivAt_id' (x : ℂ)).const_mul (p : ℂ)).sub_const (p ^ 2 * t / 2 : ℂ)).const_mul
    I).cexp.const_mul (p ^ k * f p)).comp_ofReal.congr_deriv (by ring)

lemma Wv_dt (k : ℕ) (t x : ℝ) : HasDerivAt (Wv f k · x) (-I / 2 * Wv f (k + 2) t x) t := by
  rw [Wv, ← integral_const_mul]
  --> ⊢ HasDerivAt (fun x_1 => Wv (⇑f) k x_1 x) (∫ (a : ℝ), -I / 2 * (↑a ^ (k + 2) * f a * cexp (I * (↑a * ↑x - ↑a ^ 2 * ↑t / 2)))) t
  refine (hasDerivAt_integral_of_dominated_loc_of_deriv_le univ_mem
    (F' := fun (t p : ℝ) => -I / 2 * (p ^ (k + 2) * f p * cexp (I * (p * x - p ^ 2 * t / 2))))
    (.of_forall fun t => (Wv_int f k t x).1) (Wv_int f k t x) ((Wv_int f _ t x).const_mul _).1
    (.of_forall fun p x _ => by simp [phase_norm]) ((f.integrable_pow_mul volume (k + 2)).const_mul 2⁻¹)
    (.of_forall fun p t _ => ?_)).2
  --> p : ℝ;  x✝ : t ∈ univ
  --> ⊢ HasDerivAt (fun x_1 => ↑p ^ k * f p * cexp (I * (↑p * ↑x - ↑p ^ 2 * ↑x_1 / 2))) (-I / 2 * (↑p ^ (k + 2) * f p * cexp (I * (↑p * ↑x - ↑p ^ 2 * ↑t / 2)))) t
  exact ((((((hasDerivAt_id' (t : ℂ)).const_mul (p ^ 2 : ℂ)).div_const 2).const_sub (p * x : ℂ)).const_mul
    I).cexp.const_mul (p ^ k * f p)).comp_ofReal.congr_deriv (by ring)

lemma Wv_fourier (g : ℝ → ℂ) (t x : ℝ) :
    Wv g 0 t (2 * π * x) = 𝓕⁻ (fun p : ℝ => g p * cexp (-I * p ^ 2 * t / 2)) x := by
  rw [fourierInv_real, Wv]; congr 1; ext p
  --> p : ℝ
  --> ⊢ ↑p ^ 0 * g p * cexp (I * (↑p * ↑(2 * π * x) - ↑p ^ 2 * ↑t / 2)) = cexp (2 * ↑π * I * ↑p * ↑x) * (g p * cexp (-I * ↑p ^ 2 * ↑t / 2))
  rw [mul_left_comm (cexp _), ← exp_add]; push_cast; /-> ⊢ ↑p ^ 0 * g p * cexp (I * (↑p * (2 * ↑π * ↑x) - ↑p ^ 2 * ↑t / 2)) = g p * cexp (2 * ↑π * I * ↑p * ↑x + -I * ↑p ^ 2 * ↑t / 2) -/ ring_nf

lemma hd_re {u : ℝ → ℂ} {u' : ℂ} {x : ℝ} (h : HasDerivAt u u' x) :
    HasDerivAt (fun x => (u x).re) u'.re x := reCLM.hasFDerivAt.comp_hasDerivAt x h

lemma hd_ip {u v : ℝ → ℂ} {u' v' : ℂ} {x : ℝ} (h : HasDerivAt u u' x) (h' : HasDerivAt v v' x) :
    HasDerivAt (fun x => (conj (u x) * v x).re) (conj u' * v x + conj (u x) * v').re x :=
  hd_re (h.star.mul h')

lemma flux_eq (g : 𝓢(ℝ, ℂ)) (hg : ∀ p : ℝ, g p = f p * cexp (-I * p ^ 2 / 2)) :
    ∫ t in (0:ℝ)..1, current f t =
      (∫ x in Ioi 0, ‖𝓕⁻ (g : ℝ → ℂ) x‖ ^ 2) - ∫ x in Ioi 0, ‖𝓕⁻ (f : ℝ → ℂ) x‖ ^ 2 := by
  have hpi := Real.pi_pos
  --> hpi : 0 < π
  set j : ℝ → ℝ → ℝ := fun t x => (conj (Wv f 0 t (2 * π * x)) * Wv f 1 t (2 * π * x)).re / (2 * π) with hj
  set s : ℝ → ℝ → ℝ := fun t x => (conj (Wv f 0 t (2 * π * x)) * Wv f 2 t (2 * π * x)).im with hs
  have cs : Continuous s.uncurry := by unfold Function.uncurry; simp only [hs]; /-> ⊢ Continuous fun a => ((starRingEnd ℂ) (Wv (⇑f) 0 a.1 (2 * π * a.2)) * Wv (⇑f) 2 a.1 (2 * π * a.2)).im -/ fun_prop
  have cj : ∀ x, Continuous (j · x) := fun x => by simp only [hj]; /-> x : ℝ  ⊢ Continuous fun x_1 => ((starRingEnd ℂ) (Wv (⇑f) 0 x_1 (2 * π * x)) * Wv (⇑f) 1 x_1 (2 * π * x)).re / (2 * π) -/ fun_prop
  have h0 : ∀ t, current f t = j t 0 := by
    intro t
    --> t : ℝ
    have : wave f t = fun x => Wv f 0 t x / √(2 * π) := by ext x; /-> x : ℝ  ⊢ wave (⇑f) t x = Wv (⇑f) 0 t x / ↑√(2 * π) -/ simp [wave, Wv]
    rw [current, this, ((Wv_dx f 0 t 0).div_const _).deriv]
    --> ⊢ (star ((fun x => Wv (⇑f) 0 t x / ↑√(2 * π)) 0) * (I * Wv (⇑f) (0 + 1) t 0 / ↑√(2 * π))).im = j t 0
    simp only [hj, star_def, map_div₀, conj_ofReal]
    --> ⊢ ((starRingEnd ℂ) (Wv (⇑f) 0 t 0) / ↑√(2 * π) * …).im = ((starRingEnd ℂ) (Wv (⇑f) 0 t (2 * π * 0)) * Wv (⇑f) 1 t (2 * π * 0)).re / (2 * π)
    rw [div_mul_div_comm, ← ofReal_mul, Real.mul_self_sqrt (by positivity), div_ofReal_im]
    --> ⊢ ((starRingEnd ℂ) (Wv (⇑f) 0 t 0) * (I * Wv (⇑f) (0 + 1) t 0)).im / (2 * π) = …
    simp
  have dx : ∀ k t x, HasDerivAt (fun x => Wv f k t (2 * π * x))
      ((2 * π * 1) • (I * Wv f (k + 1) t (2 * π * x))) x := fun k t x =>
    (Wv_dx f k t _).scomp x ((hasDerivAt_id' x).const_mul (2 * π))
  have h1 : ∀ t L, ∫ x in (0:ℝ)..L, s t x = j t 0 - j t L := by
    intro t L
    --> t L : ℝ
    rw [intervalIntegral.integral_eq_sub_of_hasDerivAt (f := fun x => -j t x) (fun x _ => ?_)
      ((cs.uncurry_left t).intervalIntegrable _ _)]
    --> ⊢ -j t L - -j t 0 = j t 0 - j t L
    · ring
    --> x : ℝ;  x✝ : x ∈ uIcc 0 L  ⊢ HasDerivAt (fun x => -j t x) (s t x) x
    refine ((hd_ip (dx 0 t x) (dx 1 t x)).div_const (2 * π)).neg.congr_deriv ?_
    --> ⊢ -(((starRingEnd ℂ) ((2 * π * 1) • (I * Wv (⇑f) (0 + 1) t (2 * π * x))) * Wv (⇑f) 1 t (2 * π * x) + (starRingEnd ℂ) (Wv (⇑f) 0 t (2 * π * x)) * (2 * π * 1) • (I * Wv (⇑f) (1 + 1) t (2 * π * x))).re / (2 * π)) = s t x
    simp [hs, map_ofNat]; field_simp; /-> ⊢ -((Wv (⇑f) 1 t (2 * π * x)).re * (Wv (⇑f) 1 t (2 * π * x)).im * (1 - 1) + (-((Wv (⇑f) 0 t (2 * π * x)).re * (Wv (⇑f) 2 t (2 * π * x)).im) + (Wv (⇑f) 0 t (2 * π * x)).im * (Wv (⇑f) 2 t (2 * π * x)).re)) = (Wv (⇑f) 0 t (2 * π * x)).re * (Wv (⇑f) 2 t (2 * π * x)).im + -((Wv (⇑f) 0 t (2 * π * x)).im * (Wv (⇑f) 2 t (2 * π * x)).re) -/ ring
  have h2 : ∀ x, ∫ t in (0:ℝ)..1, s t x = ‖𝓕⁻ (g : ℝ → ℂ) x‖ ^ 2 - ‖𝓕⁻ (f : ℝ → ℂ) x‖ ^ 2 := by
    intro x
    --> x : ℝ
    rw [intervalIntegral.integral_eq_sub_of_hasDerivAt (fun t _ =>
      (hd_ip (Wv_dt f 0 t (2 * π * x)) (Wv_dt f 0 t (2 * π * x))).congr_deriv ?_)
      ((cs.uncurry_right x).intervalIntegrable _ _)]
    --> ⊢ ((starRingEnd ℂ) (Wv (⇑f) 0 1 (2 * π * x)) * Wv (⇑f) 0 1 (2 * π * x)).re - ((starRingEnd ℂ) (Wv (⇑f) 0 0 (2 * π * x)) * Wv (⇑f) 0 0 (2 * π * x)).re = ‖𝓕⁻ (⇑g) x‖ ^ 2 - ‖𝓕⁻ (⇑f) x‖ ^ 2
    · simp only [re_sq, Wv_fourier]; /-> ⊢ ‖𝓕⁻ (fun p => f p * cexp (-I * ↑p ^ 2 * ↑1 / 2)) x‖ ^ 2 - ‖𝓕⁻ (fun p => f p * cexp (-I * ↑p ^ 2 * ↑0 / 2)) x‖ ^ 2 = ‖𝓕⁻ (⇑g) x‖ ^ 2 - ‖𝓕⁻ (⇑f) x‖ ^ 2 -/ simp [funext hg]
    --> t : ℝ;  x✝ : t ∈ uIcc 0 1
    --> ⊢ ((starRingEnd ℂ) (-I / 2 * Wv (⇑f) (0 + 2) t (2 * π * x)) * Wv (⇑f) 0 t (2 * π * x) + (starRingEnd ℂ) (Wv (⇑f) 0 t (2 * π * x)) * (-I / 2 * Wv (⇑f) (0 + 2) t (2 * π * x))).re = s t x
    · simp [hs, map_ofNat]; /-> ⊢ 2⁻¹ * (Wv (⇑f) 2 t (2 * π * x)).im * (Wv (⇑f) 0 t (2 * π * x)).re - 2⁻¹ * (Wv (⇑f) 2 t (2 * π * x)).re * (Wv (⇑f) 0 t (2 * π * x)).im + (-((Wv (⇑f) 0 t (2 * π * x)).re * (-1 / 2 * (Wv (⇑f) 2 t (2 * π * x)).im)) + (Wv (⇑f) 0 t (2 * π * x)).im * (-1 / 2 * (Wv (⇑f) 2 t (2 * π * x)).re)) = (Wv (⇑f) 0 t (2 * π * x)).re * (Wv (⇑f) 2 t (2 * π * x)).im + -((Wv (⇑f) 0 t (2 * π * x)).im * (Wv (⇑f) 2 t (2 * π * x)).re) -/ ring
  have int : ∀ g : 𝓢(ℝ, ℂ), IntegrableOn (fun x => ‖𝓕⁻ (g : ℝ → ℂ) x‖ ^ 2) (Ioi 0) := fun g => by
    --> hg : ∀ (p : ℝ), g✝ p = f p * cexp (-I * ↑p ^ 2 / 2)
    --> h2 : ∀ (x : ℝ), ∫ (t : ℝ) in 0..1, s t x = ‖𝓕⁻ (⇑g✝) x‖ ^ 2 - ‖𝓕⁻ (⇑f) x‖ ^ 2
    --> ⊢ IntegrableOn (fun x => ‖𝓕⁻ (⇑g) x‖ ^ 2) (Ioi 0) volume
    rw [← SchwartzMap.fourierInv_coe]
    --> ⊢ IntegrableOn (fun x => ‖(𝓕⁻ g) x‖ ^ 2) (Ioi 0) volume
    exact (((𝓕⁻ g).memLp 2 volume).integrable_norm_pow (p := 2) (by simp)).integrableOn
  obtain ⟨C, hC⟩ := Wv_le f 0
  --> C : ℝ;  hC : ∀ (t x : ℝ), ‖Wv (⇑f) 0 t x‖ ≤ C
  obtain ⟨D, hD⟩ := Wv_le f 1
  --> D : ℝ;  hD : ∀ (t x : ℝ), ‖Wv (⇑f) 1 t x‖ ≤ D
  have jb : ∀ t x, ‖j t x‖ ≤ ‖Wv f 0 t (2 * π * x)‖ * D / (2 * π) := fun t x => by
    --> t x : ℝ  ⊢ ‖j t x‖ ≤ ‖Wv (⇑f) 0 t (2 * π * x)‖ * D / (2 * π)
    simp only [hj]
    --> ⊢ ‖((starRingEnd ℂ) (Wv (⇑f) 0 t (2 * π * x)) * Wv (⇑f) 1 t (2 * π * x)).re / (2 * π)‖ ≤ …
    rw [norm_div, Real.norm_of_nonneg (by positivity : 0 ≤ 2 * π)]
    --> ⊢ ‖…‖ / (2 * π) ≤ …
    gcongr
    --> ⊢ ‖((starRingEnd ℂ) (Wv (⇑f) 0 t (2 * π * x)) * Wv (⇑f) 1 t (2 * π * x)).re‖ ≤ ‖Wv (⇑f) 0 t (2 * π * x)‖ * D
    refine (abs_re_le_norm _).trans ?_
    --> ⊢ ‖(starRingEnd ℂ) (Wv (⇑f) 0 t (2 * π * x)) * Wv (⇑f) 1 t (2 * π * x)‖ ≤ ‖Wv (⇑f) 0 t (2 * π * x)‖ * D
    rw [norm_mul, norm_conj]; gcongr; /-> ⊢ ‖Wv (⇑f) 1 t (2 * π * x)‖ ≤ D -/ apply hD
  have D0 : 0 ≤ D := (norm_nonneg _).trans (hD 0 0)
  have l1 : Tendsto (fun L => ∫ t in (0:ℝ)..1, j t L) atTop (𝓝 (∫ t in (0:ℝ)..1, 0)) := by
    refine intervalIntegral.tendsto_integral_filter_of_dominated_convergence (fun _ => C * D / (2 * π))
      (.of_forall fun L => (cj L).aestronglyMeasurable)
      (.of_forall fun L => .of_forall fun t _ => (jb t L).trans (by gcongr; apply hC)) (by simp)
      (.of_forall fun t _ => squeeze_zero_norm (jb t) ?_)
    --> t : ℝ;  x✝ : t ∈ uIoc 0 1  ⊢ Tendsto (fun n => ‖Wv (⇑f) 0 t (2 * π * n)‖ * D / (2 * π)) atTop (𝓝 0)
    simp only [Wv_fourier, Real.fourierInv_eq_fourier_neg]
    --> ⊢ Tendsto (fun n => ‖𝓕 (fun p => f p * cexp (-I * ↑p ^ 2 * ↑t / 2)) (-n)‖ * D / (2 * π)) atTop (𝓝 0)
    generalize (fun p : ℝ => f p * cexp (-I * p ^ 2 * t / 2)) = u
    --> u : ℝ → ℂ  ⊢ Tendsto (fun n => ‖𝓕 u (-n)‖ * D / (2 * π)) atTop (𝓝 0)
    have := ((((Real.zero_at_infty_fourier u).comp
      (tendsto_neg_atTop_atBot.mono_right atBot_le_cocompact)).norm).mul_const D).div_const (2 * π)
    --> this : Tendsto (fun a => ‖(𝓕 u ∘ Neg.neg) a‖ * D / (2 * π)) atTop (𝓝 (‖0‖ * D / (2 * π)))
    rw [norm_zero, zero_mul, zero_div] at this
    --> this : Tendsto (fun a => ‖(𝓕 u ∘ Neg.neg) a‖ * D / (2 * π)) atTop (𝓝 0)
    exact this
  rw [← integral_sub (int g) (int f)]
  --> ⊢ ∫ (t : ℝ) in 0..1, current (⇑f) t = ∫ (a : ℝ) in Ioi 0, ‖𝓕⁻ (⇑g) a‖ ^ 2 - ‖𝓕⁻ (⇑f) a‖ ^ 2 ∂volume
  have l2 := intervalIntegral_tendsto_integral_Ioi 0 ((int g).sub (int f)) tendsto_id
  --> l2 : Tendsto (fun i => ∫ (x : ℝ) in 0..id i, ((fun x => ‖𝓕⁻ (⇑g) x‖ ^ 2) - fun x => ‖𝓕⁻ (⇑f) x‖ ^ 2) x) atTop (𝓝 (∫ (x : ℝ) in Ioi 0, ((fun x => ‖𝓕⁻ (⇑g) x‖ ^ 2) - fun x => ‖𝓕⁻ (⇑f) x‖ ^ 2) x ∂volume))
  have := tendsto_nhds_unique (l1.const_sub (∫ t in (0:ℝ)..1, j t 0)) (l2.congr fun L => by
    --> L : ℝ
    --> ⊢ ∫ (x : ℝ) in 0..id L, ((fun x => ‖𝓕⁻ (⇑g) x‖ ^ 2) - fun x => ‖𝓕⁻ (⇑f) x‖ ^ 2) x = (∫ (t : ℝ) in 0..1, j t 0) - ∫ (t : ℝ) in 0..1, j t L
    rw [← intervalIntegral.integral_sub ((cj 0).intervalIntegrable _ _) ((cj L).intervalIntegrable _ _)]
    --> ⊢ … = ∫ (x : ℝ) in 0..1, j x 0 - j x L
    simp only [Pi.sub_apply, ← h2, ← h1, id]
    --> ⊢ ∫ (x : ℝ) in 0..L, ∫ (t : ℝ) in 0..1, s t x = ∫ (x : ℝ) in 0..1, ∫ (x_1 : ℝ) in 0..L, s x x_1
    exact (intervalIntegral_intervalIntegral_swap ((cs.continuousOn.integrableOn_compact
      (isCompact_uIcc.prod isCompact_uIcc)).mono_set (prod_mono uIoc_subset_uIcc uIoc_subset_uIcc))).symm)
  --> this : (∫ (t : ℝ) in 0..1, j t 0) - ∫ (t : ℝ) in 0..1, 0 = ∫ (x : ℝ) in Ioi 0, ((fun x => ‖𝓕⁻ (⇑g) x‖ ^ 2) - fun x => ‖𝓕⁻ (⇑f) x‖ ^ 2) x ∂volume
  simpa [h0] using this
end

def ee (p : ℝ) : ℂ := cexp (I * p ^ 2 / 2)

lemma ee_norm (p : ℝ) : ‖ee p‖ = 1 := by simp [ee, norm_exp, sq]

/-- All that is used about the flux. -/
lemma flux_hardy (a : ℝ) (f : ℝ → ℂ) (h1 : ContDiff ℝ (⊤ : ℕ∞) f) (h2 : HasCompactSupport f) :
    ∃ X Y, Hardy a X ∧ Hardy a Y ∧ (∫ t in (0:ℝ)..1, current f t) = ip f f - ip X X - ip Y Y ∧
      ∀ G, Hardy a G → ip f (fun p => ee p * G p) = ip X G ∧ ip f (fun p => conj (G p)) = ip Y G := by
  have c : ContDiff ℝ (⊤ : ℕ∞) fun p : ℝ => (p : ℂ) := ofRealCLM.contDiff
  let g : 𝓢(ℝ, ℂ) := (h2.mul_right (f' := fun p : ℝ => cexp (-I * p ^ 2 / 2))).toSchwartzMap
    (h1.mul ((contDiff_const.mul (c.pow 2)).div_const 2).cexp)
  obtain ⟨X0, Y0, x0, y0, e0, n0⟩ := decomp a (h2.toSchwartzMap h1)
  --> X0 Y0 : ℝ → ℂ;  x0 : Hardy a X0;  y0 : Hardy a Y0
  --> e0 : ∀ (p : ℝ), (h2.toSchwartzMap h1) p = X0 p + (starRingEnd ℂ) (Y0 p)
  --> n0 : ip Y0 Y0 = ∫ (x : ℝ) in Ioi 0, ‖𝓕⁻ (⇑(h2.toSchwartzMap h1)) x‖ ^ 2
  obtain ⟨X1, Y1, x1, y1, e1, n1⟩ := decomp a g
  --> X1 Y1 : ℝ → ℂ;  x1 : Hardy a X1;  y1 : Hardy a Y1
  --> e1 : ∀ (p : ℝ), g p = X1 p + (starRingEnd ℂ) (Y1 p)
  --> n1 : ip Y1 Y1 = ∫ (x : ℝ) in Ioi 0, ‖𝓕⁻ (⇑g) x‖ ^ 2
  have fl := flux_eq (h2.toSchwartzMap h1) g (fun p => rfl)
  --> fl : ∫ (t : ℝ) in 0..1, current (⇑(h2.toSchwartzMap h1)) t = (∫ (x : ℝ) in Ioi 0, ‖𝓕⁻ (⇑g) x‖ ^ 2) - ∫ (x : ℝ) in Ioi 0, ‖𝓕⁻ (⇑(h2.toSchwartzMap h1)) x‖ ^ 2
  rw [← n0, ← n1] at fl
  --> fl : ∫ (t : ℝ) in 0..1, current (⇑(h2.toSchwartzMap h1)) t = ip Y1 Y1 - ip Y0 Y0
  have hg : ∀ p, g p = f p * conj (ee p) := fun p => by
    --> p : ℝ  ⊢ g p = f p * (starRingEnd ℂ) (ee p)
    show f p * _ = _
    --> ⊢ f p * (fun p => cexp (-I * ↑p ^ 2 / 2)) p = f p * (starRingEnd ℂ) (ee p)
    simp [ee, ← exp_conj, map_ofNat]
  replace e0 : ∀ p, f p = X0 p + conj (Y0 p) := e0
  refine ⟨X1, Y0, x1, y0, fl.trans ?_, fun G hG => ⟨?_, ?_⟩⟩
  --> ⊢ ip Y1 Y1 - ip Y0 Y0 = ip f f - ip X1 X1 - ip Y0 Y0
  · suffices ip f f = ip X1 X1 + ip Y1 Y1 by linarith
    rw [← ip_proj x1 y1 x1 e1, ← ip_proj (g := fun p => conj (g p)) y1 x1 y1 (fun p => by simp [e1 p, add_comm]),
      ip, ip, ip, ← integral_add (ip_int (g.memLp 2) x1.2) (ip_int (l2_conj (g.memLp 2)) y1.2)]
    --> ⊢ ∫ (p : ℝ), ((starRingEnd ℂ) (f p) * f p).re = ∫ (a : ℝ), ((starRingEnd ℂ) (g a) * X1 a).re + ((starRingEnd ℂ) ((starRingEnd ℂ) (g a)) * Y1 a).re
    congr 1; ext p
    --> p : ℝ
    --> ⊢ ((starRingEnd ℂ) (f p) * f p).re = ((starRingEnd ℂ) (g p) * X1 p).re + ((starRingEnd ℂ) ((starRingEnd ℂ) (g p)) * Y1 p).re
    have : ‖f p‖ = ‖g p‖ := by simp [hg, ee_norm]
    rw [re_sq, this, ← re_sq, e1]; simp; /-> ⊢ ((X1 p).re + (Y1 p).re) * ((X1 p).re + (Y1 p).re) - (-(X1 p).im + (Y1 p).im) * ((X1 p).im + -(Y1 p).im) = ((X1 p).re + (Y1 p).re) * (X1 p).re - (-(X1 p).im + (Y1 p).im) * (X1 p).im + (((X1 p).re + (Y1 p).re) * (Y1 p).re - ((X1 p).im + -(Y1 p).im) * (Y1 p).im) -/ ring
  --> G : ℝ → ℂ;  hG : Hardy a G  ⊢ (ip f fun p => ee p * G p) = ip X1 G
  · rw [← ip_proj x1 y1 hG e1]; /-> ⊢ (ip f fun p => ee p * G p) = ip (⇑g) G -/ simp only [ip, hg, map_mul, conj_conj, mul_assoc]
  --> G : ℝ → ℂ;  hG : Hardy a G  ⊢ (ip f fun p => (starRingEnd ℂ) (G p)) = ip Y0 G
  · rw [← ip_proj (g := fun p => conj (f p)) y0 x0 hG (fun p => by simp [e0 p, add_comm])]
    --> ⊢ (ip f fun p => (starRingEnd ℂ) (G p)) = ip (fun p => (starRingEnd ℂ) (f p)) G
    simp [ip]

end BF
end

/-! ## Both bounds from a nearly extremal pair of Hardy functions -/
noncomputable section
namespace BF
open Complex Filter Topology Set MeasureTheory ComplexConjugate
open scoped Real

lemma l2_mul {X h : ℝ → ℂ} (hX : MemLp X 2) (hm : Measurable h) (C : ℝ) (hb : ∀ᵐ p, ‖h p‖ ≤ C) :
    MemLp (fun p => h p * X p) 2 :=
  hX.of_le_mul (c := C) (hm.aestronglyMeasurable.mul hX.1) (hb.mono fun p hp => by rw [norm_mul]; /-> ⊢ ‖h p‖ * ‖X p‖ ≤ C * ‖X p‖ -/ gcongr)

lemma l2_ee {X : ℝ → ℂ} (hX : MemLp X 2) : MemLp (fun p => ee p * X p) 2 :=
  l2_mul hX (by unfold ee; fun_prop) 1 (.of_forall fun p => (ee_norm p).le)

lemma cross_le {h : ℂ} {l : ℝ} (hh : ‖h‖ ≤ l) (X Y : ℂ) :
    2 * (h * (X * Y)).re ≤ l * (‖X‖ ^ 2 + ‖Y‖ ^ 2) := by
  have l0 := (norm_nonneg _).trans hh
  --> l0 : 0 ≤ l
  have : (h * (X * Y)).re ≤ l * (‖X‖ * ‖Y‖) := (re_le_norm _).trans (by simp only [norm_mul]; /-> ⊢ ‖h‖ * (‖X‖ * ‖Y‖) ≤ l * (‖X‖ * ‖Y‖) -/ gcongr)
  nlinarith [mul_nonneg l0 (sq_nonneg (‖X‖ - ‖Y‖))]

lemma sum_sq {e : ℂ} (he : ‖e‖ = 1) (X Y : ℂ) :
    ‖e * X + conj Y‖ ^ 2 = ‖X‖ ^ 2 + ‖Y‖ ^ 2 + 2 * (e * (X * Y)).re := by
  rw [Complex.sq_norm, normSq_add]; /-> ⊢ normSq (e * X) + normSq ((starRingEnd ℂ) Y) + 2 * (e * X * (starRingEnd ℂ) ((starRingEnd ℂ) Y)).re = … -/ simp only [← Complex.sq_norm, norm_mul, he, norm_conj, conj_conj, one_mul, mul_assoc]

lemma amgm (f u : ℂ) (k : ℝ) : 2 * k * (conj f * u).re ≤ k ^ 2 * ‖f‖ ^ 2 + ‖u‖ ^ 2 := by
  simp [Complex.sq_norm, normSq_apply]
  --> ⊢ 2 * k * (f.re * u.re + f.im * u.im) ≤ k ^ 2 * (f.re * f.re + f.im * f.im) + (u.re * u.re + u.im * u.im)
  nlinarith [sq_nonneg (k * f.re - u.re), sq_nonneg (k * f.im - u.im)]

lemma lower_bound {l : ℝ} (hl : 0 ≤ l) {F G k : ℝ → ℂ} (mF : Measurable F) (mG : Measurable G)
    (mk : Measurable k) (bF : Bd leastMomentum F) (bk : Bd leastMomentum k)
    (bi : ∀ e : ℝ, 0 < e → Bd leastMomentum fun p => (G p * k p + e)⁻¹)
    (pos : ∀ p, p ≠ leastMomentum → 0 < (G p * k p).re)
    (hr : ∀ p, leastMomentum < p → ‖ee p * G p - F p‖ ≤ l * ‖G p‖)
    (hlf : ∀ p, p < leastMomentum → ‖F p‖ ≤ (1 + l) * ‖G p‖) : Claim (-l) := by
  intro f h1 h2 h3
  --> f : ℝ → ℂ;  h1 : ContDiff ℝ (↑⊤) f;  h2 : HasCompactSupport f;  h3 : tsupport f ⊆ Ioi leastMomentum
  --> ⊢ -l * ∫ (p : ℝ), ‖f p‖ ^ 2 ≤ ∫ (t : ℝ) in 0..1, current f t
  generalize leastMomentum = a at *
  --> a : ℝ;  bF : Bd a F;  bk : Bd a k;  bi : ∀ (e : ℝ), 0 < e → Bd a fun p => (G p * k p + ↑e)⁻¹
  --> pos : ∀ (p : ℝ), p ≠ a → 0 < (G p * k p).re;  hr : ∀ (p : ℝ), a < p → ‖ee p * G p - F p‖ ≤ l * ‖G p‖
  --> hlf : ∀ p < a, ‖F p‖ ≤ (1 + l) * ‖G p‖;  h3 : tsupport f ⊆ Ioi a
  obtain ⟨X, Y, hX, hY, fl, pr⟩ := flux_hardy a f h1 h2
  --> X Y : ℝ → ℂ;  hX : Hardy a X;  hY : Hardy a Y
  --> fl : ∫ (t : ℝ) in 0..1, current f t = ip f f - ip X X - ip Y Y
  --> pr : ∀ (G : ℝ → ℂ), Hardy a G → (ip f fun p => ee p * G p) = ip X G ∧ (ip f fun p => (starRingEnd ℂ) (G p)) = ip Y G
  have lf : MemLp f 2 := h1.continuous.memLp_of_hasCompactSupport h2
  have ae : ∀ᵐ p : ℝ, p ≠ a := volume.ae_ne a
  have G0 : ∀ p, p ≠ a → G p ≠ 0 := fun p hp h => by simpa [h] using pos p hp
  have r : ∀ p, a < p → ‖ee p - F p / G p‖ ≤ l := fun p hp => by
    --> p : ℝ;  hp : a < p  ⊢ ‖ee p - F p / G p‖ ≤ l
    rw [sub_div' (G0 p hp.ne'), norm_div, div_le_iff₀ (norm_pos_iff.2 (G0 p hp.ne'))]; /-> ⊢ ‖ee p * G p - F p‖ ≤ l * ‖G p‖ -/ exact hr p hp
  have r' : ∀ p, p ≠ a → ‖F p / G p‖ ≤ 1 + l := fun p hp => by
    --> p : ℝ;  hp : p ≠ a  ⊢ ‖F p / G p‖ ≤ 1 + l
    rcases hp.lt_or_gt with h | h
    --> h : p < a
    · rw [norm_div, div_le_iff₀ (norm_pos_iff.2 (G0 p hp))]; /-> ⊢ ‖F p‖ ≤ (1 + l) * ‖G p‖ -/ exact hlf p h
    --> h : a < p
    · linarith [r p h, ee_norm p, norm_le_norm_add_norm_sub (ee p) (F p / G p)]
  have iXY : Integrable fun p => X p * Y p := hX.2.integrable_mul hY.2
  have ih : Integrable fun p => F p / G p * (X p * Y p) :=
    iXY.bdd_mul (mF.div mG).aestronglyMeasurable (ae.mono r')
  have z : ∫ p, F p / G p * (X p * Y p) = 0 := by
    have hb : ∀ e : ℝ, 0 < e → ∀ p, p ≠ a → ‖F p * k p * (G p * k p + e)⁻¹‖ ≤ 1 + l := by
      intro e he p hp
      --> e : ℝ;  he : 0 < e;  p : ℝ;  hp : p ≠ a
      have : F p * k p * (G p * k p + e)⁻¹ = F p / G p * (G p * k p / (G p * k p + e)) := by
        have := G0 p hp; /-> this : G p ≠ 0 -/ field_simp
      rw [this, norm_mul]
      --> ⊢ ‖F p / G p‖ * ‖G p * k p / (G p * k p + ↑e)‖ ≤ 1 + l
      refine (mul_le_of_le_one_right (by positivity) ?_).trans (r' p hp)
      --> ⊢ ‖G p * k p / (G p * k p + ↑e)‖ ≤ 1
      rw [norm_div]
      --> ⊢ ‖G p * k p‖ / ‖G p * k p + ↑e‖ ≤ 1
      refine div_le_one_of_le₀ (le_of_sq_le_sq ?_ (by positivity)) (by positivity)
      --> ⊢ ‖G p * k p‖ ^ 2 ≤ ‖G p * k p + ↑e‖ ^ 2
      have := pos p hp
      --> this : 0 < (G p * k p).re
      generalize G p * k p = w at *
      --> w : ℂ;  this✝ : F p * k p * (w + ↑e)⁻¹ = F p / G p * (w / (w + ↑e));  this : 0 < w.re
      --> ⊢ ‖w‖ ^ 2 ≤ ‖w + ↑e‖ ^ 2
      simp [Complex.sq_norm, normSq_apply]; /-> ⊢ w.re * w.re ≤ (w.re + e) * (w.re + e) -/ nlinarith
    have ie : ∀ e : ℝ, 0 < e → Integrable fun p => F p * k p * (G p * k p + e)⁻¹ * (X p * Y p) :=
      fun e he => iXY.bdd_mul (Measurable.aestronglyMeasurable (by fun_prop)) (ae.mono (hb e he))
    have ev : ∀ᶠ e in 𝓝[>] (0:ℝ), 0 < e := self_mem_nhdsWithin
    refine tendsto_nhds_unique_of_eventuallyEq (tendsto_integral_filter_of_dominated_convergence _
      (ev.mono fun e he => (ie e he).1) (ev.mono fun e he => ae.mono fun p hp => ?_)
      (iXY.norm.const_mul (1 + l)) (ae.mono fun p hp => ?_)) tendsto_const_nhds
      (ev.mono fun e he => (((bF.mul bk).mul (bi e he)).mul (hX.1.mul hY.1)).integral (ie e he))
    --> e : ℝ;  he : 0 < e;  p : ℝ;  hp : p ≠ a
    --> ⊢ ‖F p * k p * (G p * k p + ↑e)⁻¹ * (X p * Y p)‖ ≤ (1 + l) * ‖X p * Y p‖
    · rw [norm_mul]; gcongr; /-> ⊢ ‖F p * k p * (G p * k p + ↑e)⁻¹‖ ≤ 1 + l -/ exact hb e he p hp
    --> p : ℝ;  hp : p ≠ a
    --> ⊢ Tendsto (fun n => F p * k p * (G p * k p + ↑n)⁻¹ * (X p * Y p)) (𝓝[>] 0) (𝓝 (F p / G p * (X p * Y p)))
    · have k0 : k p ≠ 0 := fun h => by simpa [h] using pos p hp
      have g0 := G0 p hp
      --> g0 : G p ≠ 0
      have : ContinuousAt (fun e : ℝ => F p * k p * (G p * k p + e)⁻¹ * (X p * Y p)) 0 := by
        fun_prop (disch := simp [k0, g0])
      convert this.tendsto.mono_left nhdsWithin_le_nhds using 3
      --> ⊢ F p / G p = F p * k p * (G p * k p + ↑0)⁻¹
      simp; /-> ⊢ F p / G p = F p * k p * ((k p)⁻¹ * (G p)⁻¹) -/ field_simp
  have i1 := ip_int lf (l2_ee hX.2)
  --> i1 : Integrable (fun p => ((starRingEnd ℂ) (f p) * (ee p * X p)).re) volume
  have i2 := ip_int lf (l2_conj hY.2)
  --> i2 : Integrable (fun p => ((starRingEnd ℂ) (f p) * (starRingEnd ℂ) (Y p)).re) volume
  have i3 := ip_int lf lf
  --> i3 : Integrable (fun p => ((starRingEnd ℂ) (f p) * f p).re) volume
  have i4 := ip_int hX.2 hX.2
  --> i4 : Integrable (fun p => ((starRingEnd ℂ) (X p) * X p).re) volume
  have i5 := ip_int hY.2 hY.2
  --> i5 : Integrable (fun p => ((starRingEnd ℂ) (Y p) * Y p).re) volume
  have i6 : Integrable fun p => (F p / G p * (X p * Y p)).re := ih.re
  have key : 2 * (1 + l) * (ip f (fun p => ee p * X p) + ip f fun p => conj (Y p)) ≤
      (1 + l) ^ 2 * ip f f + (1 + l) * (ip X X + ip Y Y) + 2 * ∫ p, (F p / G p * (X p * Y p)).re := by
    simp only [ip]
    --> ⊢ 2 * (1 + l) * ((∫ (p : ℝ), ((starRingEnd ℂ) (f p) * (ee p * X p)).re) + ∫ (p : ℝ), ((starRingEnd ℂ) (f p) * (starRingEnd ℂ) (Y p)).re) ≤ ((1 + l) ^ 2 * ∫ (p : ℝ), ((starRingEnd ℂ) (f p) * f p).re) + (1 + l) * ((∫ (p : ℝ), ((starRingEnd ℂ) (X p) * X p).re) + ∫ (p : ℝ), ((starRingEnd ℂ) (Y p) * Y p).re) + …
    rw [← integral_add i1 i2, ← integral_add i4 i5]
    --> ⊢ 2 * (1 + l) * ∫ (a : ℝ), ((starRingEnd ℂ) (f a) * (ee a * X a)).re + ((starRingEnd ℂ) (f a) * (starRingEnd ℂ) (Y a)).re ≤ (… + (1 + l) * ∫ (a : ℝ), ((starRingEnd ℂ) (X a) * X a).re + ((starRingEnd ℂ) (Y a) * Y a).re) + …
    simp only [← integral_const_mul]
    --> ⊢ ∫ (a : ℝ), 2 * (1 + l) * (… + …) ≤ ((∫ (a : ℝ), (1 + l) ^ 2 * ((starRingEnd ℂ) (f a) * f a).re) + ∫ (a : ℝ), (1 + l) * (((starRingEnd ℂ) (X a) * X a).re + ((starRingEnd ℂ) (Y a) * Y a).re)) + ∫ (a : ℝ), 2 * (F a / G a * (X a * Y a)).re
    rw [← integral_add (by fun_prop) (by fun_prop), ← integral_add (by fun_prop) (by fun_prop)]
    --> ⊢ … ≤ ∫ (a : ℝ), … + … + 2 * (F a / G a * (X a * Y a)).re
    refine integral_mono_ae (by fun_prop) (by fun_prop) (ae.mono fun p hp => ?_)
    --> p : ℝ;  hp : p ≠ a  ⊢ (fun a => …) p ≤ (fun a => …) p
    simp only [re_sq]
    --> ⊢ 2 * (1 + l) * (((starRingEnd ℂ) (f p) * (ee p * X p)).re + ((starRingEnd ℂ) (f p) * (starRingEnd ℂ) (Y p)).re) ≤ (1 + l) ^ 2 * ‖f p‖ ^ 2 + (1 + l) * (‖X p‖ ^ 2 + ‖Y p‖ ^ 2) + 2 * (F p / G p * (X p * Y p)).re
    rcases hp.lt_or_gt with h | h
    --> h : p < a
    · have f0 : f p = 0 := image_eq_zero_of_notMem_tsupport fun h' => lt_asymm h (h3 h')
      have := cross_le ((norm_neg _).trans_le (r' p hp)) (X p) (Y p)
      --> this : 2 * (-(F p / G p) * (X p * Y p)).re ≤ (1 + l) * (‖X p‖ ^ 2 + ‖Y p‖ ^ 2)
      rw [neg_mul, neg_re] at this
      --> this : 2 * -(F p / G p * (X p * Y p)).re ≤ (1 + l) * (‖X p‖ ^ 2 + ‖Y p‖ ^ 2)
      simp only [f0, map_zero, zero_mul, zero_re, norm_zero]; /-> ⊢ 2 * (1 + l) * (0 + 0) ≤ (1 + l) ^ 2 * 0 ^ 2 + (1 + l) * (‖X p‖ ^ 2 + ‖Y p‖ ^ 2) + 2 * (F p / G p * (X p * Y p)).re -/ linarith
    --> h : a < p
    · have a1 := cross_le (r p h) (X p) (Y p)
      --> a1 : 2 * ((ee p - F p / G p) * (X p * Y p)).re ≤ l * (‖X p‖ ^ 2 + ‖Y p‖ ^ 2)
      have a2 := amgm (f p) (ee p * X p + conj (Y p)) (1 + l)
      --> a2 : 2 * (1 + l) * ((starRingEnd ℂ) (f p) * (ee p * X p + (starRingEnd ℂ) (Y p))).re ≤ (1 + l) ^ 2 * ‖f p‖ ^ 2 + ‖ee p * X p + (starRingEnd ℂ) (Y p)‖ ^ 2
      rw [sum_sq (ee_norm p), mul_add (conj _), add_re] at a2
      --> a2 : 2 * (1 + l) * (((starRingEnd ℂ) (f p) * (ee p * X p)).re + ((starRingEnd ℂ) (f p) * (starRingEnd ℂ) (Y p)).re) ≤ (1 + l) ^ 2 * ‖f p‖ ^ 2 + (‖X p‖ ^ 2 + ‖Y p‖ ^ 2 + 2 * (ee p * (X p * Y p)).re)
      rw [sub_mul, sub_re] at a1
      --> a1 : 2 * ((ee p * (X p * Y p)).re - (F p / G p * (X p * Y p)).re) ≤ l * (‖X p‖ ^ 2 + ‖Y p‖ ^ 2)
      linarith
  rw [(pr X hX).1, (pr Y hY).2, re_int ih, z, zero_re] at key
  --> key : 2 * (1 + l) * (ip X X + ip Y Y) ≤ (1 + l) ^ 2 * ip f f + (1 + l) * (ip X X + ip Y Y) + 2 * 0
  have : ∫ p, ‖f p‖ ^ 2 = ip f f := by simp only [ip, re_sq]
  rw [fl, this]
  --> ⊢ -l * ip f f ≤ ip f f - ip X X - ip Y Y
  refine le_of_mul_le_mul_left ?_ (by linarith : 0 < 1 + l)
  --> ⊢ (1 + l) * (-l * ip f f) ≤ (1 + l) * (ip f f - ip X X - ip Y Y)
  linarith

lemma upper_bound {l m : ℝ} (hm : 0 ≤ m) (hl : m < l) {F G : ℝ → ℂ} (hF : Hardy leastMomentum F)
    (hG : Hardy leastMomentum G) (sm : ∀ p, leastMomentum < p → ContDiffAt ℝ (⊤ : ℕ∞) G p)
    (G0 : ∀ p, p ≠ leastMomentum → G p ≠ 0)
    (hr : ∀ p, leastMomentum < p → l * ‖G p‖ ^ 2 ≤ ((ee p * G p - F p) * G p).re)
    (hlf : ∀ p, p < leastMomentum → (1 + l) * ‖G p‖ ^ 2 ≤ (-F p * G p).re) : ¬Claim (-m) := by
  intro cl
  --> cl : Claim (-m)  ⊢ False
  unfold Claim at cl
  --> cl : ∀ (φ : ℝ → ℂ), ContDiff ℝ (↑⊤) φ → HasCompactSupport φ → tsupport φ ⊆ Ioi leastMomentum → -m * ∫ (p : ℝ), ‖φ p‖ ^ 2 ≤ ∫ (t : ℝ) in 0..1, current φ t
  generalize leastMomentum = a at *
  --> a : ℝ;  hF : Hardy a F;  hG : Hardy a G;  sm : ∀ (p : ℝ), a < p → ContDiffAt ℝ (↑⊤) G p
  --> G0 : ∀ (p : ℝ), p ≠ a → G p ≠ 0
  --> hr : ∀ (p : ℝ), a < p → l * ‖G p‖ ^ 2 ≤ ((ee p * G p - F p) * G p).re
  --> hlf : ∀ p < a, (1 + l) * ‖G p‖ ^ 2 ≤ (-F p * G p).re
  --> cl : ∀ (φ : ℝ → ℂ), ContDiff ℝ (↑⊤) φ → HasCompactSupport φ → tsupport φ ⊆ Ioi a → …
  have ae : ∀ᵐ p : ℝ, p ≠ a := volume.ae_ne a
  set u : ℝ → ℂ := fun p => ee p * G p + conj (G p) with hu
  have lu : MemLp u 2 := (l2_ee hG.2).add (l2_conj hG.2)
  have iu : Integrable fun p => ‖u p‖ ^ 2 := by simpa only [re_sq] using ip_int lu lu
  have iG := ip_int hG.2 hG.2
  --> iG : Integrable (fun p => ((starRingEnd ℂ) (G p) * G p).re) volume
  have two : ∀ X : ℝ → ℂ, MemLp X 2 → 2 * ip X G ≤ ip X X + ip G G := by
    intro X hX
    --> X : ℝ → ℂ;  hX : MemLp X 2 volume
    simp only [ip]
    --> ⊢ 2 * ∫ (p : ℝ), ((starRingEnd ℂ) (X p) * G p).re ≤ (∫ (p : ℝ), ((starRingEnd ℂ) (X p) * X p).re) + ∫ (p : ℝ), ((starRingEnd ℂ) (G p) * G p).re
    rw [← integral_add (ip_int hX hX) iG, ← integral_const_mul]
    --> ⊢ ∫ (a : ℝ), 2 * ((starRingEnd ℂ) (X a) * G a).re ≤ ∫ (a : ℝ), ((starRingEnd ℂ) (X a) * X a).re + ((starRingEnd ℂ) (G a) * G a).re
    refine integral_mono ((ip_int hX hG.2).const_mul 2) ((ip_int hX hX).add iG) fun p => ?_
    --> p : ℝ
    --> ⊢ 2 * ((starRingEnd ℂ) (X p) * G p).re ≤ ((starRingEnd ℂ) (X p) * X p).re + ((starRingEnd ℂ) (G p) * G p).re
    simp only [re_sq]; /-> ⊢ 2 * ((starRingEnd ℂ) (X p) * G p).re ≤ ‖X p‖ ^ 2 + ‖G p‖ ^ 2 -/ linarith [amgm (X p) (G p) 1]
  have s1 : ∀ x y, a < x → ∫ p in Icc x y, ‖u p‖ ^ 2 ≤ 2 * (1 + m) * ip G G := by
    intro x y hx
    --> x y : ℝ;  hx : a < x
    have := abs_nonneg (y - x)
    --> this : 0 ≤ |y - x|
    have := le_abs_self (y - x)
    --> this : y - x ≤ |y - x|
    let b : ContDiffBump (x + |y - x| + 1) := ⟨|y - x| + 1, |y - x| + 1 + (x - a) / 2, by positivity, by linarith⟩
    have sb : tsupport b ⊆ Ioi a := fun p hp => by
      --> p : ℝ;  hp : p ∈ tsupport ↑b  ⊢ p ∈ Ioi a
      rw [b.tsupport_eq, Real.closedBall_eq_Icc] at hp
      --> hp : p ∈ Icc (x + |y - x| + 1 - b.rOut) (x + |y - x| + 1 + b.rOut)
      have := hp.1; simp only [b] at this; show a < p; /-> this : x + |y - x| + 1 - (|y - x| + 1 + (x - a) / 2) ≤ p -/ linarith
    set f : ℝ → ℂ := fun p => b p • ((1 + m)⁻¹ • u p) with hf
    have h3 : tsupport f ⊆ Ioi a := (tsupport_smul_subset_left _ _).trans sb
    have h2 : HasCompactSupport f := b.hasCompactSupport.smul_right (f' := fun p => (1 + m)⁻¹ • u p)
    have h1 : ContDiff ℝ (⊤ : ℕ∞) f := contDiff_iff_contDiffAt.2 fun p => by
      --> p : ℝ  ⊢ ContDiffAt ℝ (↑⊤) f p
      by_cases hp : p ∈ tsupport f
      --> hp : p ∈ tsupport f
      · have c : ContDiff ℝ (⊤ : ℕ∞) fun p : ℝ => (p : ℂ) := ofRealCLM.contDiff
        have ce : ContDiff ℝ (⊤ : ℕ∞) ee := ((contDiff_const.mul (c.pow 2)).div_const 2).cexp
        have cu : ContDiffAt ℝ (⊤ : ℕ∞) u p := (ce.contDiffAt.mul (sm p (h3 hp))).add
          (conjCLE.contDiff.comp_contDiffAt p (sm p (h3 hp)))
        exact b.contDiff.contDiffAt.smul (cu.const_smul (1 + m)⁻¹)
      --> hp : p ∉ tsupport f
      · exact contDiffAt_const.congr_of_eventuallyEq (notMem_tsupport_iff_eventuallyEq.1 hp)
    have lf : MemLp f 2 := h1.continuous.memLp_of_hasCompactSupport h2
    obtain ⟨X, Y, hX, hY, fl, pr⟩ := flux_hardy a f h1 h2
    --> X Y : ℝ → ℂ;  hX : Hardy a X;  hY : Hardy a Y
    --> fl : ∫ (t : ℝ) in 0..1, current f t = ip f f - ip X X - ip Y Y
    --> pr : ∀ (G : ℝ → ℂ), Hardy a G → (ip f fun p => ee p * G p) = ip X G ∧ (ip f fun p => (starRingEnd ℂ) (G p)) = ip Y G
    have c := cl f h1 h2 h3
    --> c : -m * ∫ (p : ℝ), ‖f p‖ ^ 2 ≤ ∫ (t : ℝ) in 0..1, current f t
    have : ∫ p, ‖f p‖ ^ 2 = ip f f := by simp only [ip, re_sq]
    rw [fl, this] at c
    --> c : -m * ip f f ≤ ip f f - ip X X - ip Y Y
    have i1 := ip_int lf (l2_ee hG.2)
    --> i1 : Integrable (fun p => ((starRingEnd ℂ) (f p) * (ee p * G p)).re) volume
    have i2 := ip_int lf (l2_conj hG.2)
    --> i2 : Integrable (fun p => ((starRingEnd ℂ) (f p) * (starRingEnd ℂ) (G p)).re) volume
    have i3 := ip_int lf lf
    --> i3 : Integrable (fun p => ((starRingEnd ℂ) (f p) * f p).re) volume
    calc _ ≤ (1 + m) * (2 * (ip f (fun p => ee p * G p) + ip f fun p => conj (G p)) - (1 + m) * ip f f) := by
          simp only [ip]
          --> ⊢ ∫ (p : ℝ) in Icc x y, ‖u p‖ ^ 2 ≤ (1 + m) * (2 * ((∫ (p : ℝ), ((starRingEnd ℂ) (f p) * (ee p * G p)).re) + ∫ (p : ℝ), ((starRingEnd ℂ) (f p) * (starRingEnd ℂ) (G p)).re) - (1 + m) * ∫ (p : ℝ), ((starRingEnd ℂ) (f p) * f p).re)
          rw [← integral_add i1 i2]
          --> ⊢ ∫ (p : ℝ) in Icc x y, ‖u p‖ ^ 2 ≤ (1 + m) * ((2 * ∫ (a : ℝ), ((starRingEnd ℂ) (f a) * (ee a * G a)).re + ((starRingEnd ℂ) (f a) * (starRingEnd ℂ) (G a)).re) - …)
          simp only [← integral_const_mul]
          --> ⊢ ∫ (p : ℝ) in Icc x y, ‖u p‖ ^ 2 ≤ (1 + m) * ((∫ (a : ℝ), 2 * (… + …)) - ∫ (a : ℝ), (1 + m) * ((starRingEnd ℂ) (f a) * f a).re)
          rw [← integral_sub (by fun_prop) (by fun_prop), ← integral_const_mul,
            ← integral_indicator measurableSet_Icc]
          --> ⊢ ∫ (x_1 : ℝ), (Icc x y).indicator (fun p => ‖u p‖ ^ 2) x_1 ≤ ∫ (a : ℝ), (1 + m) * (… - …)
          refine integral_mono (iu.indicator measurableSet_Icc) (by fun_prop) fun p => ?_
          --> p : ℝ
          --> ⊢ (Icc x y).indicator (fun p => ‖u p‖ ^ 2) p ≤ (1 + m) * (2 * (((starRingEnd ℂ) (f p) * (ee p * G p)).re + ((starRingEnd ℂ) (f p) * (starRingEnd ℂ) (G p)).re) - (1 + m) * ((starRingEnd ℂ) (f p) * f p).re)
          have : (1 + m) * (2 * ((conj (f p) * (ee p * G p)).re + (conj (f p) * conj (G p)).re) -
              (1 + m) * (conj (f p) * f p).re) = b p * (2 - b p) * ‖u p‖ ^ 2 := by
            rw [← add_re, ← mul_add, ← re_sq, show ee p * G p + conj (G p) = u p from rfl]
            --> ⊢ (1 + m) * (2 * ((starRingEnd ℂ) (f p) * u p).re - …) = ↑b p * (2 - ↑b p) * ((starRingEnd ℂ) (u p) * u p).re
            simp only [hf, mul_re, conj_re, conj_im, smul_re, smul_im, smul_eq_mul]
            --> ⊢ (1 + m) * (2 * (↑b p * ((1 + m)⁻¹ * (u p).re) * (u p).re - -(↑b p * ((1 + m)⁻¹ * (u p).im)) * (u p).im) - (1 + m) * (↑b p * ((1 + m)⁻¹ * (u p).re) * (↑b p * ((1 + m)⁻¹ * (u p).re)) - -(↑b p * ((1 + m)⁻¹ * (u p).im)) * (↑b p * ((1 + m)⁻¹ * (u p).im)))) = ↑b p * (2 - ↑b p) * ((u p).re * (u p).re - -(u p).im * (u p).im)
            field_simp
          simp only [this]
          --> ⊢ (Icc x y).indicator (fun p => ‖u p‖ ^ 2) p ≤ ↑b p * (2 - ↑b p) * ‖u p‖ ^ 2
          by_cases hp : p ∈ Icc x y
          --> hp : p ∈ Icc x y
          · rw [indicator_of_mem hp, b.one_of_mem_closedBall]
            --> ⊢ ‖u p‖ ^ 2 ≤ 1 * (2 - 1) * ‖u p‖ ^ 2
            · norm_num
            --> ⊢ p ∈ Metric.closedBall (x + |y - x| + 1) b.rIn
            rw [Real.closedBall_eq_Icc]; simp only [b]; /-> ⊢ p ∈ Icc (x + |y - x| + 1 - (|y - x| + 1)) (x + |y - x| + 1 + (|y - x| + 1)) -/ constructor <;> linarith [hp.1, hp.2]
          --> hp : p ∉ Icc x y
          · rw [indicator_of_notMem hp]
            --> ⊢ 0 ≤ ↑b p * (2 - ↑b p) * ‖u p‖ ^ 2
            exact mul_nonneg (mul_nonneg b.nonneg (by linarith [b.le_one (x := p)])) (by positivity)
      _ ≤ (1 + m) * (2 * ip G G) := by
          rw [(pr G hG).1, (pr G hG).2]
          --> ⊢ (1 + m) * (2 * (ip X G + ip Y G) - (1 + m) * ip f f) ≤ (1 + m) * (2 * ip G G)
          gcongr (1 + m) * ?_
          --> ⊢ 2 * (ip X G + ip Y G) - (1 + m) * ip f f ≤ 2 * ip G G
          linarith [two X hX.2, two Y hY.2]
      _ = _ := by ring
  have s2 : ∫ p in Ioi a, ‖u p‖ ^ 2 ≤ 2 * (1 + m) * ip G G := by
    have cov : AECover (volume.restrict (Ioi a)) atTop fun T : ℝ => Icc (a + Real.exp (-T)) T :=
      ⟨(ae_restrict_mem measurableSet_Ioi).mono fun p hp =>
        ((Real.tendsto_exp_neg_atTop_nhds_zero.const_add a).eventually_le_const (by simpa using hp)).and
          (eventually_ge_atTop p), fun _ => measurableSet_Icc⟩
    refine le_of_tendsto' (cov.integral_tendsto_of_countably_generated iu.integrableOn) fun T => ?_
    --> T : ℝ
    --> ⊢ ∫ (x : ℝ) in Icc (a + rexp (-T)) T, ‖u x‖ ^ 2 ∂volume.restrict (Ioi a) ≤ 2 * (1 + m) * ip G G
    have : a < a + Real.exp (-T) := by simp [Real.exp_pos]
    rw [Measure.restrict_restrict_of_subset (show Icc _ T ⊆ Ioi a from fun p hp => this.trans_le hp.1)]
    --> ⊢ ∫ (x : ℝ) in Icc (a + rexp (-T)) T, ‖u x‖ ^ 2 ≤ 2 * (1 + m) * ip G G
    exact s1 _ _ this
  have iFG : Integrable fun p => F p * G p := hF.2.integrable_mul hG.2
  have i6 : Integrable fun p => (F p * G p).re := iFG.re
  have s3 : 2 * (1 + l) * ip G G + 2 * ∫ p, (F p * G p).re ≤ ∫ p in Ioi a, ‖u p‖ ^ 2 := by
    simp only [ip, ← integral_const_mul]
    --> ⊢ (∫ (a : ℝ), 2 * (1 + l) * ((starRingEnd ℂ) (G a) * G a).re) + ∫ (a : ℝ), 2 * (F a * G a).re ≤ ∫ (p : ℝ) in Ioi a, ‖u p‖ ^ 2
    rw [← integral_add (by fun_prop) (by fun_prop), ← integral_indicator measurableSet_Ioi]
    --> ⊢ ∫ (a : ℝ), … + 2 * (F a * G a).re ≤ ∫ (x : ℝ), (Ioi a).indicator (fun p => ‖u p‖ ^ 2) x
    refine integral_mono_ae (by fun_prop) (iu.indicator measurableSet_Ioi) (ae.mono fun p hp => ?_)
    --> p : ℝ;  hp : p ≠ a  ⊢ (fun a => …) p ≤ (Ioi a).indicator (fun p => ‖u p‖ ^ 2) p
    simp only [re_sq]
    --> ⊢ 2 * (1 + l) * ‖G p‖ ^ 2 + 2 * (F p * G p).re ≤ (Ioi a).indicator (fun p => ‖u p‖ ^ 2) p
    rcases hp.lt_or_gt with h | h
    --> h : p < a
    · have := hlf p h
      --> this : (1 + l) * ‖G p‖ ^ 2 ≤ (-F p * G p).re
      rw [neg_mul, neg_re] at this
      --> this : (1 + l) * ‖G p‖ ^ 2 ≤ -(F p * G p).re
      rw [indicator_of_notMem (by simpa using h.le)]; /-> ⊢ 2 * (1 + l) * ‖G p‖ ^ 2 + 2 * (F p * G p).re ≤ 0 -/ linarith
    --> h : a < p
    · have := hr p h
      --> this : l * ‖G p‖ ^ 2 ≤ ((ee p * G p - F p) * G p).re
      rw [sub_mul, sub_re, mul_assoc] at this
      --> this : l * ‖G p‖ ^ 2 ≤ (ee p * (G p * G p)).re - (F p * G p).re
      rw [indicator_of_mem (by exact h), sum_sq (ee_norm p)]; /-> ⊢ 2 * (1 + l) * ‖G p‖ ^ 2 + 2 * (F p * G p).re ≤ ‖G p‖ ^ 2 + ‖G p‖ ^ 2 + 2 * (ee p * (G p * G p)).re -/ linarith
  rw [re_int iFG, hF.orth hG, zero_re] at s3
  --> s3 : 2 * (1 + l) * ip G G + 2 * 0 ≤ ∫ (p : ℝ) in Ioi a, ‖u p‖ ^ 2
  have : 0 < ip G G := by
    simp only [ip, re_sq] at iG ⊢
    --> iG : Integrable (fun p => ‖G p‖ ^ 2) volume  ⊢ 0 < ∫ (p : ℝ), ‖G p‖ ^ 2
    rw [integral_pos_iff_support_of_nonneg (fun p => by positivity) iG]
    --> ⊢ 0 < volume (Function.support fun p => ‖G p‖ ^ 2)
    exact lt_of_lt_of_le (by simp) (measure_mono (s := Ioi a) fun p hp => by simpa using G0 p (ne_of_gt hp))
  nlinarith

end BF
end

/-! ## The differential equation, and its recessive solutions -/
noncomputable section
namespace BF
open Complex Filter Topology Set MeasureTheory ComplexConjugate
open scoped Real

def qq (a b c : ℝ) (w : ℂ) : ℂ := c * w + (b + a ^ 2 / 4) * w ^ 2 + a / 2 * w ^ 3 + w ^ 4 / 4
def om (a : ℝ) (w : ℂ) : ℂ := (w + a) * w / 2
def ph (a : ℝ) (z : ℂ) : ℂ := cexp (-I * (cexp z ^ 2 / 4 + a * cexp z / 2))

structure Par (a b c : ℝ) : Prop where
  ha : |a| ≤ 3
  hb : |b| ≤ 2
  hc : |c| ≤ 6

structure Sol (a b c : ℝ) (y Y : ℂ → ℂ) : Prop where
  d1 : ∀ z, HasDerivAt y (Y z) z
  d2 : ∀ z, HasDerivAt Y (-qq a b c (cexp z) * y z) z

def Loc (y : ℂ → ℂ) : Prop :=
  ∀ T : ℝ, ∃ C : ℝ, 0 ≤ C ∧ ∀ z : ℂ, 0 ≤ z.im → z.im ≤ π → z.re ≤ T → ‖y z‖ ≤ C * Real.exp (-z.re / 4)

lemma gron {f f' : ℝ → ℝ} {K T : ℝ} (hT : 0 ≤ T) (d : ∀ t ∈ Icc 0 T, HasDerivAt f (f' t) t)
    (h : ∀ t ∈ Icc 0 T, f' t ≤ K * f t) : f T ≤ f 0 * Real.exp (K * T) := by
  have dd := fun t ht => (d t ht).mul ((hasDerivAt_id' t).const_mul (-K)).exp
  --> dd : ∀ t ∈ Icc 0 T, HasDerivAt (f * fun x => rexp (-K * x)) (f' t * rexp (-K * t) + f t * (rexp (-K * t) * (-K * 1))) t
  have := antitoneOn_of_hasDerivWithinAt_nonpos (convex_Icc 0 T)
    (fun t ht => (dd t ht).continuousAt.continuousWithinAt)
    (fun t ht => (dd t (interior_subset ht)).hasDerivWithinAt)
    (fun t ht => by nlinarith [h t (interior_subset ht), Real.exp_pos (-K * t)])
    ⟨le_rfl, hT⟩ ⟨hT, le_rfl⟩ hT
  --> this : (f * fun x => rexp (-K * x)) T ≤ (f * fun x => rexp (-K * x)) 0
  simpa [Real.exp_neg, mul_inv_le_iff₀ (Real.exp_pos _)] using this

lemma hd_sq {u : ℝ → ℂ} {u' : ℂ} {x : ℝ} (h : HasDerivAt u u' x) :
    HasDerivAt (fun x => ‖u x‖ ^ 2) (2 * (conj (u x) * u').re) x := by
  simp only [← re_sq]; /-> ⊢ HasDerivAt (fun x => ((starRingEnd ℂ) (u x) * u x).re) (2 * ((starRingEnd ℂ) (u x) * u').re) x -/ exact (hd_ip h h).congr_deriv (by simp; /-> ⊢ u'.re * (u x).re + u'.im * (u x).im + ((u x).re * u'.re + (u x).im * u'.im) = 2 * ((u x).re * u'.re + (u x).im * u'.im) -/ ring)

lemma ip_le (u v : ℂ) : (conj u * v).re ≤ ‖u‖ * ‖v‖ := (re_le_norm _).trans (by simp)

lemma ph_d (a : ℝ) (z : ℂ) : HasDerivAt (ph a) (-I * om a (cexp z) * ph a z) z :=
  (((((hasDerivAt_exp z).fun_pow 2).div_const 4).fun_add (((hasDerivAt_exp z).const_mul (a : ℂ)).div_const 2)).const_mul
    (-I)).cexp.congr_deriv (by simp only [ph, om]; push_cast; /-> ⊢ cexp (-I * (cexp z ^ 2 / 4 + ↑a * cexp z / 2)) * (-I * (2 * cexp z ^ 1 * cexp z / 4 + ↑a * cexp z / 2)) = -I * ((cexp z + ↑a) * cexp z / 2) * cexp (-I * (cexp z ^ 2 / 4 + ↑a * cexp z / 2)) -/ ring)

def ZZ (s a : ℝ) (y Y : ℂ → ℂ) (z : ℂ) : ℂ := (Y z + s * I * om a (cexp z) * y z) * ph a z
def NN (a : ℝ) (y Y : ℂ → ℂ) (z : ℂ) : ℝ := ‖ZZ 1 a y Y z‖ ^ 2 + ‖ZZ (-1) a y Y z‖ ^ 2
def kk (s a b c : ℝ) (w : ℂ) : ℂ := (s * I * (w + a / 2) - b * w - c) * w

section
variable {a b c : ℝ} {y Y u U : ℂ → ℂ}

lemma Sol.add (h : Sol a b c y Y) (h' : Sol a b c u U) (m : ℂ) :
    Sol a b c (fun z => y z + m * u z) (fun z => Y z + m * U z) :=
  ⟨fun z => (h.d1 z).add ((h'.d1 z).const_mul m),
    fun z => ((h.d2 z).add ((h'.d2 z).const_mul m)).congr_deriv (by ring)⟩

lemma Sol.dZ (h : Sol a b c y Y) {s : ℝ} (hs : s ^ 2 = 1) (z : ℂ) : HasDerivAt (ZZ s a y Y)
    ((s - 1) * I * om a (cexp z) * ZZ s a y Y z + kk s a b c (cexp z) * (y z * ph a z)) z := by
  have o : HasDerivAt (fun z => om a (cexp z)) _ z :=
    (((hasDerivAt_exp z).add_const (a : ℂ)).mul (hasDerivAt_exp z)).div_const 2
  --> o : HasDerivAt (fun z => om a (cexp z)) ((cexp z * cexp z + (cexp z + ↑a) * cexp z) / 2) z
  refine (((h.d2 z).fun_add ((o.const_mul (s * I)).fun_mul (h.d1 z))).fun_mul (ph_d a z)).congr_deriv ?_
  --> ⊢ (-qq a b c (cexp z) * y z + (↑s * I * ((cexp z * cexp z + (cexp z + ↑a) * cexp z) / 2) * y z + ↑s * I * om a (cexp z) * Y z)) * ph a z + (Y z + ↑s * I * om a (cexp z) * y z) * (-I * om a (cexp z) * ph a z) = … + …
  have : (s * I) ^ 2 = -1 := by rw [mul_pow, ← ofReal_pow, hs]; /-> ⊢ ↑1 * I ^ 2 = -1 -/ simp
  simp only [ZZ, kk, qq, om]
  linear_combination (-((cexp z + a) * cexp z / 2) ^ 2 * y z * ph a z) * this

lemma kk_le (P : Par a b c) {s : ℝ} (hs : |s| = 1) {w : ℂ} (hw : 10 ≤ ‖w‖) :
    ‖kk s a b c w‖ ≤ 4 * ‖w‖ ^ 2 := by
  have h1 := norm_sub_le (s * I * (w + a / 2) - b * w) c
  --> h1 : ‖↑s * I * (w + ↑a / 2) - ↑b * w - ↑c‖ ≤ ‖↑s * I * (w + ↑a / 2) - ↑b * w‖ + ‖↑c‖
  have h2 := norm_sub_le (s * I * (w + a / 2)) (b * w)
  --> h2 : ‖↑s * I * (w + ↑a / 2) - ↑b * w‖ ≤ ‖↑s * I * (w + ↑a / 2)‖ + ‖↑b * w‖
  have h3 := norm_add_le w (a / 2)
  --> h3 : ‖w + ↑a / 2‖ ≤ ‖w‖ + ‖↑a / 2‖
  simp [hs] at h1 h2 h3
  --> h1 : ‖↑s * I * (w + ↑a / 2) - ↑b * w - ↑c‖ ≤ ‖↑s * I * (w + ↑a / 2) - ↑b * w‖ + |c|
  --> h2 : ‖↑s * I * (w + ↑a / 2) - ↑b * w‖ ≤ ‖w + ↑a / 2‖ + |b| * ‖w‖;  h3 : ‖w + ↑a / 2‖ ≤ ‖w‖ + |a| / 2
  rw [kk, norm_mul, sq, ← mul_assoc]; gcongr
  --> ⊢ ‖↑s * I * (w + ↑a / 2) - ↑b * w - ↑c‖ ≤ 4 * ‖w‖
  nlinarith [P.ha, P.hb, P.hc]

lemma ZZ_sub (z : ℂ) : ‖ZZ 1 a y Y z - ZZ (-1) a y Y z‖ = ‖cexp z + a‖ * ‖cexp z‖ * ‖y z * ph a z‖ := by
  have : ZZ 1 a y Y z - ZZ (-1) a y Y z = I * ((cexp z + a) * cexp z * (y z * ph a z)) := by
    simp only [ZZ, om]; push_cast; /-> ⊢ (Y z + 1 * I * ((cexp z + ↑a) * cexp z / 2) * y z) * ph a z - (Y z + -1 * I * ((cexp z + ↑a) * cexp z / 2) * y z) * ph a z = … -/ ring
  simp [this]

lemma G_le (P : Par a b c) {z : ℂ} (hw : 10 ≤ ‖cexp z‖) :
    ‖cexp z‖ ^ 2 * ‖y z * ph a z‖ ≤ 2 * (‖ZZ 1 a y Y z‖ + ‖ZZ (-1) a y Y z‖) := by
  have h1 := norm_sub_le (ZZ 1 a y Y z) (ZZ (-1) a y Y z)
  --> h1 : ‖ZZ 1 a y Y z - ZZ (-1) a y Y z‖ ≤ ‖ZZ 1 a y Y z‖ + ‖ZZ (-1) a y Y z‖
  rw [ZZ_sub] at h1
  --> h1 : ‖cexp z + ↑a‖ * ‖cexp z‖ * ‖y z * ph a z‖ ≤ ‖ZZ 1 a y Y z‖ + ‖ZZ (-1) a y Y z‖
  have h2 := norm_le_add_norm_add (cexp z) a
  --> h2 : ‖cexp z‖ ≤ ‖cexp z + ↑a‖ + ‖↑a‖
  rw [norm_real, Real.norm_eq_abs] at h2
  --> h2 : ‖cexp z‖ ≤ ‖cexp z + ↑a‖ + |a|
  have : ‖cexp z‖ * ‖cexp z‖ * ‖y z * ph a z‖ ≤ 2 * ‖cexp z + a‖ * ‖cexp z‖ * ‖y z * ph a z‖ := by
    gcongr; /-> ⊢ ‖cexp z‖ ≤ 2 * ‖cexp z + ↑a‖ -/ linarith [P.ha]
  linarith

lemma Sol.path (h : Sol a b c y Y) (P : Par a b c) {g g' : ℝ → ℂ} {L T : ℝ} (hT : 0 ≤ T)
    (H : ∀ t ∈ Icc 0 T, HasDerivAt g (g' t) t ∧ ‖g' t‖ ≤ L ∧ 10 ≤ ‖cexp (g t)‖ ∧
      (om a (cexp (g t)) * g' t).im ≤ 0) :
    NN a y Y (g T) ≤ NN a y Y (g 0) * Real.exp (32 * L * T) := by
  refine gron (f := fun t => NN a y Y (g t)) hT (fun t ht =>
    (hd_sq ((h.dZ (s := 1) (by simp) (g t)).comp t (H t ht).1)).add
    (hd_sq ((h.dZ (s := -1) (by simp) (g t)).comp t (H t ht).1))) fun t ht => ?_
  --> t : ℝ;  ht : t ∈ Icc 0 T
  --> ⊢ 2 * ((starRingEnd ℂ) ((ZZ 1 a y Y ∘ g) t) * (((↑1 - 1) * I * om a (cexp (g t)) * ZZ 1 a y Y (g t) + kk 1 a b c (cexp (g t)) * (y (g t) * ph a (g t))) * g' t)).re + 2 * ((starRingEnd ℂ) (ZZ (-1) a y Y (g t)) * (((↑(-1) - 1) * I * om a (cexp (g t)) * ZZ (-1) a y Y (g t) + kk (-1) a b c (cexp (g t)) * (y (g t) * ph a (g t))) * g' t)).re ≤ 32 * L * NN a y Y (g t)
  obtain ⟨-, h1, h2, h3⟩ := H t ht
  --> h1 : ‖g' t‖ ≤ L;  h2 : 10 ≤ ‖cexp (g t)‖;  h3 : (om a (cexp (g t)) * g' t).im ≤ 0
  have hG := G_le (y := y) (Y := Y) P h2
  --> hG : ‖cexp (g t)‖ ^ 2 * ‖y (g t) * ph a (g t)‖ ≤ 2 * (‖ZZ 1 a y Y (g t)‖ + ‖ZZ (-1) a y Y (g t)‖)
  have k1 := kk_le P (s := 1) (by simp) h2
  --> k1 : ‖kk 1 a b c (cexp (g t))‖ ≤ 4 * ‖cexp (g t)‖ ^ 2
  have k2 := kk_le P (s := -1) (by simp) h2
  --> k2 : ‖kk (-1) a b c (cexp (g t))‖ ≤ 4 * ‖cexp (g t)‖ ^ 2
  simp only [NN, Function.comp]
  --> ⊢ 2 * ((starRingEnd ℂ) (ZZ 1 a y Y (g t)) * …).re + … ≤ 32 * L * (‖ZZ 1 a y Y (g t)‖ ^ 2 + ‖ZZ (-1) a y Y (g t)‖ ^ 2)
  generalize ZZ 1 a y Y (g t) = Z at *
  --> Z : ℂ;  hG : ‖cexp (g t)‖ ^ 2 * ‖y (g t) * ph a (g t)‖ ≤ 2 * (‖Z‖ + ‖ZZ (-1) a y Y (g t)‖)
  --> ⊢ 2 * ((starRingEnd ℂ) Z * (((↑1 - 1) * I * om a (cexp (g t)) * Z + …) * g' t)).re + … ≤ 32 * L * (‖Z‖ ^ 2 + ‖ZZ (-1) a y Y (g t)‖ ^ 2)
  generalize ZZ (-1) a y Y (g t) = Q at *
  --> Q : ℂ;  hG : ‖cexp (g t)‖ ^ 2 * ‖y (g t) * ph a (g t)‖ ≤ 2 * (‖Z‖ + ‖Q‖)
  --> ⊢ … + 2 * ((starRingEnd ℂ) Q * (((↑(-1) - 1) * I * om a (cexp (g t)) * Q + …) * g' t)).re ≤ 32 * L * (‖Z‖ ^ 2 + ‖Q‖ ^ 2)
  generalize y (g t) * ph a (g t) = G at *
  --> G : ℂ;  hG : ‖cexp (g t)‖ ^ 2 * ‖G‖ ≤ 2 * (‖Z‖ + ‖Q‖)
  --> ⊢ 2 * ((starRingEnd ℂ) Z * ((… + kk 1 a b c (cexp (g t)) * G) * g' t)).re + 2 * ((starRingEnd ℂ) Q * ((… + kk (-1) a b c (cexp (g t)) * G) * g' t)).re ≤ 32 * L * (‖Z‖ ^ 2 + ‖Q‖ ^ 2)
  generalize kk 1 a b c _ = K1 at *
  --> K1 : ℂ;  k1 : ‖K1‖ ≤ 4 * ‖cexp (g t)‖ ^ 2
  --> ⊢ 2 * ((starRingEnd ℂ) Z * ((… + K1 * G) * g' t)).re + … ≤ 32 * L * (‖Z‖ ^ 2 + ‖Q‖ ^ 2)
  generalize kk (-1) a b c _ = K2 at *
  --> K2 : ℂ;  k2 : ‖K2‖ ≤ 4 * ‖cexp (g t)‖ ^ 2
  --> ⊢ … + 2 * ((starRingEnd ℂ) Q * ((… + K2 * G) * g' t)).re ≤ 32 * L * (‖Z‖ ^ 2 + ‖Q‖ ^ 2)
  generalize om a _ = o at *
  --> o : ℂ;  h3 : (o * g' t).im ≤ 0
  --> ⊢ 2 * ((starRingEnd ℂ) Z * (((↑1 - 1) * I * o * Z + K1 * G) * g' t)).re + 2 * ((starRingEnd ℂ) Q * (((↑(-1) - 1) * I * o * Q + K2 * G) * g' t)).re ≤ 32 * L * (‖Z‖ ^ 2 + ‖Q‖ ^ 2)
  have L0 : 0 ≤ L := (norm_nonneg _).trans h1
  have e : ∀ V K : ℂ, ‖K‖ ≤ 4 * ‖cexp (g t)‖ ^ 2 →
      (conj V * (K * G * g' t)).re ≤ ‖V‖ * (8 * (‖Z‖ + ‖Q‖) * L) := fun V K hK =>
    (ip_le _ _).trans (by simp only [norm_mul]; gcongr ‖V‖ * (?_ * ?_); /-> V K : ℂ;  hK : ‖K‖ ≤ 4 * ‖cexp (g t)‖ ^ 2  ⊢ ‖K‖ * ‖G‖ ≤ 8 * (‖Z‖ + ‖Q‖) -/ nlinarith [norm_nonneg G])
  have e1 := e Z K1 k1
  --> e1 : ((starRingEnd ℂ) Z * (K1 * G * g' t)).re ≤ ‖Z‖ * (8 * (‖Z‖ + ‖Q‖) * L)
  have e2 := e Q K2 k2
  --> e2 : ((starRingEnd ℂ) Q * (K2 * G * g' t)).re ≤ ‖Q‖ * (8 * (‖Z‖ + ‖Q‖) * L)
  have e3 : (conj Q * (((((-1 : ℝ) : ℂ) - 1) * I * o * Q + K2 * G) * g' t)).re =
      2 * (‖Q‖ ^ 2 * (o * g' t).im) + (conj Q * (K2 * G * g' t)).re := by
    rw [← re_sq]; simp; ring
  rw [e3]
  --> ⊢ … + 2 * (2 * (‖Q‖ ^ 2 * (o * g' t).im) + ((starRingEnd ℂ) Q * (K2 * G * g' t)).re) ≤ 32 * L * (‖Z‖ ^ 2 + ‖Q‖ ^ 2)
  simp only [ofReal_one, sub_self, zero_mul, zero_add]
  --> ⊢ 2 * ((starRingEnd ℂ) Z * (K1 * G * g' t)).re + … ≤ 32 * L * (‖Z‖ ^ 2 + ‖Q‖ ^ 2)
  nlinarith [mul_nonneg L0 (sq_nonneg (‖Z‖ - ‖Q‖)), mul_nonpos_of_nonneg_of_nonpos (sq_nonneg ‖Q‖) h3]

lemma exp_up {z : ℂ} (h0 : 0 ≤ z.im) (h1 : z.im ≤ π) : 0 ≤ (cexp z).im := by
  have := Real.sin_nonneg_of_nonneg_of_le_pi h0 h1
  --> this : 0 ≤ Real.sin z.im
  rw [exp_im]; positivity

lemma Sol.seg (h : Sol a b c y Y) (P : Par a b c) {z z' : ℂ} (h0 : 0 ≤ z.im) (h1 : z.im ≤ π)
    (h2 : 0 ≤ z'.im) (h3 : z'.im ≤ π) {d : ℂ} (hd : cexp z' = cexp z + d) {r : ℝ} (hr : 10 ≤ r)
    (hdr : ‖d‖ ≤ 2 * r)
    (H : ∀ t ∈ Icc (0:ℝ) 1, r ≤ ‖cexp z + t * d‖ ∧ ((cexp z + t * d + a) * d).im ≤ 0) :
    NN a y Y z' ≤ NN a y Y z * Real.exp (32 * 2 * 1) := by
  have hpi := Real.pi_pos
  --> hpi : 0 < π
  have inv : ∀ z : ℂ, 0 ≤ z.im → z.im ≤ π → log (cexp z / I) + π / 2 * I = z := fun z h0 h1 => by
    --> h0✝ : 0 ≤ z✝.im;  h1✝ : z✝.im ≤ π;  hd : cexp z' = cexp z✝ + d
    --> H : ∀ t ∈ Icc 0 1, r ≤ ‖cexp z✝ + ↑t * d‖ ∧ ((cexp z✝ + ↑t * d + ↑a) * d).im ≤ 0
    --> ⊢ log (cexp z / I) + ↑π / 2 * I = z
    have : cexp z / I = cexp (z - π / 2 * I) := by rw [exp_sub, exp_pi_div_two_mul_I]
    rw [this, log_exp] <;> simp <;> linarith
  have := h.path P (g := fun t => log ((cexp z + t * d) / I) + π / 2 * I)
    (g' := fun t => d / (cexp z + t * d)) (L := 2) zero_le_one fun t ht => by
      --> t : ℝ;  ht : t ∈ Icc 0 1
      --> ⊢ HasDerivAt (fun t => log ((cexp z + ↑t * d) / I) + ↑π / 2 * I) (d / (cexp z + ↑t * d)) t ∧ ‖d / (cexp z + ↑t * d)‖ ≤ 2 ∧ 10 ≤ ‖cexp (log ((cexp z + ↑t * d) / I) + ↑π / 2 * I)‖ ∧ (om a (cexp (log ((cexp z + ↑t * d) / I) + ↑π / 2 * I)) * (d / (cexp z + ↑t * d))).im ≤ 0
      obtain ⟨a1, a2⟩ := H t ht
      --> a1 : r ≤ ‖cexp z + ↑t * d‖;  a2 : ((cexp z + ↑t * d + ↑a) * d).im ≤ 0
      have n0 : 0 < ‖cexp z + t * d‖ := by linarith
      have n1 := norm_pos_iff.1 n0
      --> n1 : cexp z + ↑t * d ≠ 0
      have e : cexp (log ((cexp z + t * d) / I) + π / 2 * I) = cexp z + t * d := by
        rw [exp_add, exp_log (div_ne_zero n1 I_ne_zero), exp_pi_div_two_mul_I, div_mul_cancel₀ _ I_ne_zero]
      have sl : (cexp z + t * d) / I ∈ slitPlane := by
        have u0 := exp_up h0 h1
        --> u0 : 0 ≤ (cexp z).im
        have u1 := exp_up h2 h3
        --> u1 : 0 ≤ (cexp z').im
        rw [hd, add_im] at u1
        --> u1 : 0 ≤ (cexp z).im + d.im
        have : 0 ≤ (cexp z + t * d).im := by simp; /-> ⊢ 0 ≤ (cexp z).im + t * d.im -/ nlinarith [ht.1, ht.2]
        generalize cexp z + t * d = w at *
        --> w : ℂ;  a1 : r ≤ ‖w‖;  a2 : ((w + ↑a) * d).im ≤ 0;  n0 : 0 < ‖w‖;  n1 : w ≠ 0
        --> e : cexp (log (w / I) + ↑π / 2 * I) = w;  this : 0 ≤ w.im  ⊢ w / I ∈ slitPlane
        rw [mem_slitPlane_iff]; simp
        --> ⊢ 0 < w.im ∨ ¬w.re = 0
        by_contra! hh
        --> hh : w.im ≤ 0 ∧ w.re = 0  ⊢ False
        exact n1 (Complex.ext hh.2 (le_antisymm hh.1 this))
      simp only [e]
      --> ⊢ … ∧ ‖d / (cexp z + ↑t * d)‖ ≤ 2 ∧ 10 ≤ ‖cexp z + ↑t * d‖ ∧ (om a (cexp z + ↑t * d) * (d / (cexp z + ↑t * d))).im ≤ 0
      refine ⟨(((((hasDerivAt_id' (t : ℂ)).mul_const d).const_add (cexp z)).div_const I).clog sl
        |>.add_const _).comp_ofReal.congr_deriv (by field_simp), ?_, by linarith, ?_⟩
      --> ⊢ ‖d / (cexp z + ↑t * d)‖ ≤ 2
      · rw [norm_div, div_le_iff₀ n0]; /-> ⊢ ‖d‖ ≤ 2 * ‖cexp z + ↑t * d‖ -/ linarith
      --> ⊢ (om a (cexp z + ↑t * d) * (d / (cexp z + ↑t * d))).im ≤ 0
      · have : om a (cexp z + t * d) * (d / (cexp z + t * d)) = (cexp z + t * d + a) * d / 2 := by
          rw [om]; /-> ⊢ (cexp z + ↑t * d + ↑a) * (cexp z + ↑t * d) / 2 * (d / (cexp z + ↑t * d)) = (cexp z + ↑t * d + ↑a) * d / 2 -/ field_simp
        rw [this, div_ofNat_im]; /-> ⊢ ((cexp z + ↑t * d + ↑a) * d).im / 2 ≤ 0 -/ linarith
  --> this : NN a y Y (log ((cexp z + ↑1 * d) / I) + ↑π / 2 * I) ≤ NN a y Y (log ((cexp z + ↑0 * d) / I) + ↑π / 2 * I) * rexp (32 * 2 * 1)
  simpa only [ofReal_one, ofReal_zero, one_mul, zero_mul, add_zero, ← hd, inv z h0 h1, inv z' h2 h3] using this

lemma ray_d {f : ℂ → ℂ} {f' z : ℂ} {t : ℝ} (h : HasDerivAt f f' (t + z)) :
    HasDerivAt (fun t : ℝ => f (t + z)) f' t := (h.comp_add_const _ _).comp_ofReal

lemma ray_exp {z : ℂ} {R : ℝ} (hz : cexp z = R * (1 + I)) (hR : 10 ≤ R) {t : ℝ} (ht : 0 ≤ t) :
    ∃ r : ℝ, 10 ≤ r ∧ cexp (t + z) = r * (1 + I) :=
  ⟨Real.exp t * R, by nlinarith [Real.one_le_exp ht], by rw [exp_add, hz]; push_cast; /-> ⊢ cexp ↑t * (↑R * (1 + I)) = cexp ↑t * ↑R * (1 + I) -/ ring⟩

lemma Sol.mono (h : Sol a b c y Y) (P : Par a b c) {z : ℂ} {R : ℝ} (hz : cexp z = R * (1 + I))
    (hR : 10 ≤ R) : MonotoneOn (fun t : ℝ => (conj (y (t + z)) * Y (t + z)).re) (Ici 0) := by
  have dd := fun t : ℝ => hd_ip (ray_d (h.d1 (t + z))) (ray_d (h.d2 (t + z)))
  --> dd : ∀ (t : ℝ), HasDerivAt (fun x => ((starRingEnd ℂ) (y (↑x + z)) * Y (↑x + z)).re) ((starRingEnd ℂ) (Y (↑t + z)) * Y (↑t + z) + (starRingEnd ℂ) (y (↑t + z)) * (-qq a b c (cexp (↑t + z)) * y (↑t + z))).re t
  refine monotoneOn_of_hasDerivWithinAt_nonneg (convex_Ici 0)
    (fun t _ => (dd t).continuousAt.continuousWithinAt) (fun t _ => (dd t).hasDerivWithinAt) fun t ht => ?_
  --> t : ℝ;  ht : t ∈ interior (Ici 0)
  --> ⊢ 0 ≤ ((starRingEnd ℂ) (Y (↑t + z)) * Y (↑t + z) + (starRingEnd ℂ) (y (↑t + z)) * (-qq a b c (cexp (↑t + z)) * y (↑t + z))).re
  obtain ⟨r, hr, e⟩ := ray_exp hz hR (interior_subset ht)
  --> r : ℝ;  hr : 10 ≤ r;  e : cexp (↑t + z) = ↑r * (1 + I)
  have : (qq a b c (r * (1 + I))).re = r * (c - r ^ 2 * (r + a)) := by simp [qq, pow_succ]; /-> ⊢ c * r + -(a / 2 * ((r * r + r * r) * r)) + (-((r * r + r * r) * r * r) - (r * r + r * r) * r * r) / 4 = r * (c - r * r * (r + a)) -/ ring
  have hq : (qq a b c (r * (1 + I))).re ≤ 0 := by
    rw [this]
    --> ⊢ r * (c - r ^ 2 * (r + a)) ≤ 0
    refine mul_nonpos_of_nonneg_of_nonpos (by linarith) ?_
    --> ⊢ c - r ^ 2 * (r + a) ≤ 0
    have : 100 ≤ r ^ 2 := by nlinarith
    nlinarith [abs_le.1 P.ha, abs_le.1 P.hc]
  rw [e, add_re, re_sq, mul_left_comm, conj_mul', ← ofReal_pow, re_mul_ofReal, neg_re]
  --> ⊢ 0 ≤ ‖Y (↑t + z)‖ ^ 2 + -(qq a b c (↑r * (1 + I))).re * ‖y (↑t + z)‖ ^ 2
  have := neg_nonneg.2 hq
  --> this : 0 ≤ -(qq a b c (↑r * (1 + I))).re
  positivity

lemma Sol.diag (h : Sol a b c y Y) (P : Par a b c) {z : ℂ} {R : ℝ} (hz : cexp z = R * (1 + I))
    (hR : 10 ≤ R) (H : ∀ t : ℝ, 0 ≤ t → (conj (y (t + z)) * Y (t + z)).re ≤ 0) :
    ∃ C, 0 ≤ C ∧ ∀ t : ℝ, 0 ≤ t → NN a y Y (t + z) ≤ C * Real.exp (32 * t) := by
  have key : ∀ t : ℝ, 0 ≤ t → 10 ≤ ‖cexp (t + z)‖ ∧
      ‖cexp (t + z)‖ ^ 2 * ‖y (t + z) * ph a (t + z)‖ ≤ 4 * ‖ZZ 1 a y Y (t + z)‖ := by
    intro t ht
    --> t : ℝ;  ht : 0 ≤ t
    obtain ⟨r, hr, e⟩ := ray_exp hz hR ht
    --> r : ℝ;  hr : 10 ≤ r;  e : cexp (↑t + z) = ↑r * (1 + I)
    refine ⟨le_trans (by simpa [e] using hr) (re_le_norm _), ?_⟩
    --> ⊢ ‖cexp (↑t + z)‖ ^ 2 * ‖y (↑t + z) * ph a (↑t + z)‖ ≤ 4 * ‖ZZ 1 a y Y (↑t + z)‖
    have h1 := H t ht
    --> h1 : ((starRingEnd ℂ) (y (↑t + z)) * Y (↑t + z)).re ≤ 0
    rw [ZZ, norm_mul, norm_mul, ← mul_assoc, ← mul_assoc, e]
    --> ⊢ ‖↑r * (1 + I)‖ ^ 2 * ‖y (↑t + z)‖ * ‖ph a (↑t + z)‖ ≤ 4 * ‖Y (↑t + z) + ↑1 * I * om a (↑r * (1 + I)) * y (↑t + z)‖ * ‖ph a (↑t + z)‖
    gcongr ?_ * _
    --> ⊢ ‖↑r * (1 + I)‖ ^ 2 * ‖y (↑t + z)‖ ≤ 4 * ‖Y (↑t + z) + ↑1 * I * om a (↑r * (1 + I)) * y (↑t + z)‖
    generalize y (t + z) = v at *
    --> v : ℂ;  h1 : ((starRingEnd ℂ) v * Y (↑t + z)).re ≤ 0
    --> ⊢ ‖↑r * (1 + I)‖ ^ 2 * ‖v‖ ≤ 4 * ‖Y (↑t + z) + ↑1 * I * om a (↑r * (1 + I)) * v‖
    generalize Y (t + z) = V at *
    --> V : ℂ;  h1 : ((starRingEnd ℂ) v * V).re ≤ 0
    --> ⊢ ‖↑r * (1 + I)‖ ^ 2 * ‖v‖ ≤ 4 * ‖V + ↑1 * I * om a (↑r * (1 + I)) * v‖
    have n : ‖r * (1 + I)‖ ^ 2 = 2 * r ^ 2 := by rw [← re_sq]; simp; /-> ⊢ r * r + r * r = 2 * r ^ 2 -/ ring
    have h2 := ip_le (-v) (V + (1 : ℝ) * I * om a (r * (1 + I)) * v)
    --> h2 : ((starRingEnd ℂ) (-v) * (V + ↑1 * I * om a (↑r * (1 + I)) * v)).re ≤ ‖-v‖ * ‖V + ↑1 * I * om a (↑r * (1 + I)) * v‖
    have : (conj (-v) * (V + (1 : ℝ) * I * om a (r * (1 + I)) * v)).re =
        (r ^ 2 + a * r / 2) * ‖v‖ ^ 2 - (conj v * V).re := by rw [← re_sq]; simp [om]; /-> ⊢ -(v.im * (V.im + (-(((r + a) * r + r * r) / 2 * v.im) + ((r + a) * r - r * r) / 2 * v.re))) + -(v.re * (V.re + (-(((r + a) * r + r * r) / 2 * v.re) - ((r + a) * r - r * r) / 2 * v.im))) = (r ^ 2 + a * r / 2) * (v.re * v.re + v.im * v.im) - (v.re * V.re + v.im * V.im) -/ ring
    rw [this, norm_neg] at h2
    --> h2 : (r ^ 2 + a * r / 2) * ‖v‖ ^ 2 - ((starRingEnd ℂ) v * V).re ≤ ‖v‖ * ‖V + ↑1 * I * om a (↑r * (1 + I)) * v‖
    rw [n]
    --> ⊢ 2 * r ^ 2 * ‖v‖ ≤ 4 * ‖V + ↑1 * I * om a (↑r * (1 + I)) * v‖
    rcases (norm_nonneg v).eq_or_lt with h0 | h0
    --> h0 : 0 = ‖v‖
    · rw [← h0, mul_zero]; /-> ⊢ 0 ≤ 4 * ‖V + ↑1 * I * om a (↑r * (1 + I)) * v‖ -/ positivity
    --> h0 : 0 < ‖v‖
    refine le_of_mul_le_mul_left ?_ h0
    --> ⊢ ‖v‖ * (2 * r ^ 2 * ‖v‖) ≤ ‖v‖ * (4 * ‖V + ↑1 * I * om a (↑r * (1 + I)) * v‖)
    have : 0 ≤ (r * (r + a)) * ‖v‖ ^ 2 :=
      mul_nonneg (mul_nonneg (by linarith) (by linarith [abs_le.1 P.ha])) (by positivity)
    linarith
  refine ⟨82 * ‖ZZ 1 a y Y ((0:ℝ) + z)‖ ^ 2, by positivity, fun T hT => ?_⟩
  --> T : ℝ;  hT : 0 ≤ T  ⊢ NN a y Y (↑T + z) ≤ 82 * ‖ZZ 1 a y Y (↑0 + z)‖ ^ 2 * rexp (32 * T)
  have g := gron (K := 32) hT (fun t _ => hd_sq (ray_d (h.dZ (s := 1) (by simp) (t + z)))) fun t ht => by
    --> t : ℝ;  ht : t ∈ Icc 0 T
    --> ⊢ 2 * ((starRingEnd ℂ) (ZZ 1 a y Y (↑t + z)) * ((↑1 - 1) * I * om a (cexp (↑t + z)) * ZZ 1 a y Y (↑t + z) + kk 1 a b c (cexp (↑t + z)) * (y (↑t + z) * ph a (↑t + z)))).re ≤ 32 * ‖ZZ 1 a y Y (↑t + z)‖ ^ 2
    obtain ⟨k1, k2⟩ := key t ht.1
    --> k1 : 10 ≤ ‖cexp (↑t + z)‖
    --> k2 : ‖cexp (↑t + z)‖ ^ 2 * ‖y (↑t + z) * ph a (↑t + z)‖ ≤ 4 * ‖ZZ 1 a y Y (↑t + z)‖
    simp only [ofReal_one, sub_self, zero_mul, zero_add]
    --> ⊢ 2 * (… * (kk 1 a b c (cexp (↑t + z)) * (y (↑t + z) * ph a (↑t + z)))).re ≤ 32 * ‖ZZ 1 a y Y (↑t + z)‖ ^ 2
    have k3 := kk_le P (s := 1) (by simp) k1
    --> k3 : ‖kk 1 a b c (cexp (↑t + z))‖ ≤ 4 * ‖cexp (↑t + z)‖ ^ 2
    have := ip_le (ZZ 1 a y Y (t + z)) (kk 1 a b c (cexp (t + z)) * (y (t + z) * ph a (t + z)))
    --> this : ((starRingEnd ℂ) (ZZ 1 a y Y (↑t + z)) * (kk 1 a b c (cexp (↑t + z)) * (y (↑t + z) * ph a (↑t + z)))).re ≤ ‖ZZ 1 a y Y (↑t + z)‖ * ‖kk 1 a b c (cexp (↑t + z)) * (y (↑t + z) * ph a (↑t + z))‖
    have k4 : ‖kk 1 a b c (cexp (t + z)) * (y (t + z) * ph a (t + z))‖ ≤ 16 * ‖ZZ 1 a y Y (t + z)‖ := by
      rw [norm_mul]; /-> ⊢ ‖kk 1 a b c (cexp (↑t + z))‖ * ‖y (↑t + z) * ph a (↑t + z)‖ ≤ 16 * ‖ZZ 1 a y Y (↑t + z)‖ -/ nlinarith [norm_nonneg (y (t + z) * ph a (t + z))]
    nlinarith [norm_nonneg (ZZ 1 a y Y (t + z))]
  --> g : ‖ZZ 1 a y Y (↑T + z)‖ ^ 2 ≤ ‖ZZ 1 a y Y (↑0 + z)‖ ^ 2 * rexp (32 * T)
  obtain ⟨k1, k2⟩ := key T hT
  --> k1 : 10 ≤ ‖cexp (↑T + z)‖
  --> k2 : ‖cexp (↑T + z)‖ ^ 2 * ‖y (↑T + z) * ph a (↑T + z)‖ ≤ 4 * ‖ZZ 1 a y Y (↑T + z)‖
  have h1 := norm_le_norm_add_norm_sub (ZZ 1 a y Y (T + z)) (ZZ (-1) a y Y (T + z))
  --> h1 : ‖ZZ (-1) a y Y (↑T + z)‖ ≤ ‖ZZ 1 a y Y (↑T + z)‖ + ‖ZZ 1 a y Y (↑T + z) - ZZ (-1) a y Y (↑T + z)‖
  rw [ZZ_sub] at h1
  --> h1 : ‖ZZ (-1) a y Y (↑T + z)‖ ≤ ‖ZZ 1 a y Y (↑T + z)‖ + ‖cexp (↑T + z) + ↑a‖ * ‖cexp (↑T + z)‖ * ‖y (↑T + z) * ph a (↑T + z)‖
  have h2 := norm_add_le (cexp (T + z)) a
  --> h2 : ‖cexp (↑T + z) + ↑a‖ ≤ ‖cexp (↑T + z)‖ + ‖↑a‖
  rw [norm_real, Real.norm_eq_abs] at h2
  --> h2 : ‖cexp (↑T + z) + ↑a‖ ≤ ‖cexp (↑T + z)‖ + |a|
  have : ‖cexp (T + z) + a‖ * ‖cexp (T + z)‖ * ‖y (T + z) * ph a (T + z)‖ ≤
      2 * ‖cexp (T + z)‖ * ‖cexp (T + z)‖ * ‖y (T + z) * ph a (T + z)‖ := by gcongr; /-> ⊢ ‖cexp (↑T + z) + ↑a‖ ≤ 2 * ‖cexp (↑T + z)‖ -/ linarith [P.ha]
  have : ‖ZZ (-1) a y Y (T + z)‖ ^ 2 ≤ (9 * ‖ZZ 1 a y Y (T + z)‖) ^ 2 := by gcongr; /-> ⊢ ‖ZZ (-1) a y Y (↑T + z)‖ ≤ 9 * ‖ZZ 1 a y Y (↑T + z)‖ -/ linarith
  rw [NN]; /-> ⊢ ‖ZZ 1 a y Y (↑T + z)‖ ^ 2 + ‖ZZ (-1) a y Y (↑T + z)‖ ^ 2 ≤ 82 * ‖ZZ 1 a y Y (↑0 + z)‖ ^ 2 * rexp (32 * T) -/ linarith

lemma Sol.nice (h : Sol a b c y Y) (P : Par a b c) {z0 : ℂ} {R : ℝ} (hz : cexp z0 = R * (1 + I))
    (i0 : 0 ≤ z0.im) (i1 : z0.im ≤ π) (hR : 10 ≤ R)
    (H : ∀ t : ℝ, 0 ≤ t → (conj (y (t + z0)) * Y (t + z0)).re ≤ 0) (loc : Loc y) :
    Nice fun z => y z * ph a z := by
  have hpi := Real.pi_pos
  --> hpi : 0 < π
  have R0 : 0 < R := by linarith
  have dd : Differentiable ℂ fun z => y z * ph a z := fun z => ((h.d1 z).mul (ph_d a z)).differentiableAt
  obtain ⟨C1, c1, b1⟩ := h.diag P hz hR H
  --> C1 : ℝ;  c1 : 0 ≤ C1;  b1 : ∀ (t : ℝ), 0 ≤ t → NN a y Y (↑t + z0) ≤ C1 * rexp (32 * t)
  obtain ⟨z1, hz1, j1⟩ : ∃ z1, cexp z1 = -R ∧ z1.im = π :=
    ⟨Real.log R + π * I, by rw [exp_add, ← ofReal_exp, Real.exp_log R0]; simp, by simp⟩
  have b2 : ∀ t : ℝ, 0 ≤ t → NN a y Y (t + z1) ≤ NN a y Y z1 * Real.exp (32 * t) := fun T hT => by
    --> T : ℝ;  hT : 0 ≤ T  ⊢ NN a y Y (↑T + z1) ≤ NN a y Y z1 * rexp (32 * T)
    have := h.path P (g := fun t => t + z1) (g' := fun _ => 1) (L := 1) hT fun t ht => by
      --> t : ℝ;  ht : t ∈ Icc 0 T
      --> ⊢ HasDerivAt (fun t => ↑t + z1) 1 t ∧ ‖1‖ ≤ 1 ∧ 10 ≤ ‖cexp (↑t + z1)‖ ∧ (om a (cexp (↑t + z1)) * 1).im ≤ 0
      have : cexp (t + z1) = ((-(Real.exp t * R) : ℝ) : ℂ) := by simp [exp_add, hz1]
      refine ⟨ray_d (hasDerivAt_id' _), by simp, ?_, ?_⟩
      --> ⊢ 10 ≤ ‖cexp (↑t + z1)‖
      · rw [this, norm_real, norm_neg, Real.norm_of_nonneg (by positivity)]
        --> ⊢ 10 ≤ rexp t * R
        nlinarith [Real.one_le_exp ht.1]
      --> ⊢ (om a (cexp (↑t + z1)) * 1).im ≤ 0
      · rw [this]; generalize -(Real.exp t * R) = x; /-> x : ℝ  ⊢ (om a ↑x * 1).im ≤ 0 -/ simp [om]
    --> this : NN a y Y (↑T + z1) ≤ NN a y Y (↑0 + z1) * rexp (32 * 1 * T)
    simpa using this
  have c2 : 0 ≤ NN a y Y z1 := by unfold NN; /-> ⊢ 0 ≤ ‖ZZ 1 a y Y z1‖ ^ 2 + ‖ZZ (-1) a y Y z1‖ ^ 2 -/ positivity
  generalize NN a y Y z1 = C2 at *
  --> C2 : ℝ;  b2 : ∀ (t : ℝ), 0 ≤ t → NN a y Y (↑t + z1) ≤ C2 * rexp (32 * t);  c2 : 0 ≤ C2
  have far : ∀ z : ℂ, 0 ≤ z.im → z.im ≤ π → 2 * R ≤ ‖cexp z‖ →
      NN a y Y z ≤ (C1 + C2) * Real.exp (32 * z.re) * Real.exp (32 * 2 * 1) := by
    intro z h0 h1 hw
    --> z : ℂ;  h0 : 0 ≤ z.im;  h1 : z.im ≤ π;  hw : 2 * R ≤ ‖cexp z‖
    have y0 := exp_up h0 h1
    --> y0 : 0 ≤ (cexp z).im
    obtain ⟨r, hr⟩ : ∃ r, r = max |(cexp z).re| (cexp z).im := ⟨_, rfl⟩
    have r1 : |(cexp z).re| ≤ r := hr ▸ le_max_left _ _
    have r2 : (cexp z).im ≤ r := hr ▸ le_max_right _ _
    have r3 : R ≤ r := by
      have := norm_le_abs_re_add_abs_im (cexp z); rw [abs_of_nonneg y0] at this; /-> this : ‖cexp z‖ ≤ |(cexp z).re| + (cexp z).im -/ linarith
    have r4 : r ≤ Real.exp z.re := by rw [← norm_exp, hr]; /-> ⊢ max |(cexp z).re| (cexp z).im ≤ ‖cexp z‖ -/ exact max_le (abs_re_le_norm _) (im_le_norm _)
    have r5 : 10 ≤ r := by linarith
    obtain ⟨t, ht⟩ : ∃ t, Real.exp t * R = r :=
      ⟨Real.log (r / R), by rw [Real.exp_log (by positivity)]; /-> ⊢ r / R * R = r -/ field_simp⟩
    have t0 : 0 ≤ t := Real.one_le_exp_iff.1 (by nlinarith)
    have t1 : t ≤ z.re := Real.exp_le_exp.1 (by nlinarith [Real.exp_pos t])
    have e0 : cexp (t + z0) = r * (1 + I) := by rw [exp_add, hz, ← ht]; push_cast; ring
    have e1 : cexp (t + z1) = -r := by rw [exp_add, hz1, ← ht]; push_cast; /-> ⊢ cexp ↑t * -↑R = -(cexp ↑t * ↑R) -/ ring
    have n0 : NN a y Y (t + z0) ≤ (C1 + C2) * Real.exp (32 * z.re) := (b1 t t0).trans (by gcongr; /-> ⊢ C1 ≤ C1 + C2 -/ linarith)
    have n1 : NN a y Y (t + z1) ≤ (C1 + C2) * Real.exp (32 * z.re) := (b2 t t0).trans (by gcongr; /-> ⊢ C2 ≤ C1 + C2 -/ linarith)
    obtain ⟨a1, a2⟩ := abs_le.1 P.ha
    --> a1 : -3 ≤ a;  a2 : a ≤ 3
    obtain ⟨x1, x2⟩ := abs_le.1 r1
    --> x1 : -r ≤ (cexp z).re;  x2 : (cexp z).re ≤ r
    have cases : (cexp z).re = r ∨ (cexp z).im = r ∨ (cexp z).re = -r := by
      rcases max_cases |(cexp z).re| (cexp z).im with h | h
      --> h : max |(cexp z).re| (cexp z).im = |(cexp z).re| ∧ (cexp z).im ≤ |(cexp z).re|
      · rcases abs_cases (cexp z).re with h' | h'
        --> h' : |(cexp z).re| = (cexp z).re ∧ 0 ≤ (cexp z).re
        · left; /-> ⊢ (cexp z).re = r -/ linarith
        --> h' : |(cexp z).re| = -(cexp z).re ∧ (cexp z).re < 0
        · right; right; /-> ⊢ (cexp z).re = -r -/ linarith
      --> h : max |(cexp z).re| (cexp z).im = (cexp z).im ∧ |(cexp z).re| < (cexp z).im
      · right; left; /-> ⊢ (cexp z).im = r -/ linarith
    rcases cases with hc | hc | hc
    --> hc : (cexp z).re = r
    · refine (h.seg P (z := t + z0) (by simpa) (by simpa) h0 h1 (d := ((cexp z).im - r : ℝ) * I)
        (by apply Complex.ext <;> simp [e0, hc]) r5 ?_ fun s hs => ⟨?_, ?_⟩).trans (by gcongr)
      --> ⊢ ‖↑((cexp z).im - r) * I‖ ≤ 2 * r
      · rw [norm_mul, norm_I, mul_one, norm_real, Real.norm_eq_abs, abs_le]; /-> ⊢ -(2 * r) ≤ (cexp z).im - r ∧ (cexp z).im - r ≤ 2 * r -/ constructor <;> linarith
      --> s : ℝ;  hs : s ∈ Icc 0 1  ⊢ r ≤ ‖cexp (↑t + z0) + ↑s * (↑((cexp z).im - r) * I)‖
      · exact le_trans (by simp [e0]) (re_le_norm _)
      --> s : ℝ;  hs : s ∈ Icc 0 1
      --> ⊢ ((cexp (↑t + z0) + ↑s * (↑((cexp z).im - r) * I) + ↑a) * (↑((cexp z).im - r) * I)).im ≤ 0
      · simp [e0]; /-> ⊢ (r + a) * ((cexp z).im - r) ≤ 0 -/ nlinarith
    --> hc : (cexp z).im = r
    · refine (h.seg P (z := t + z0) (by simpa) (by simpa) h0 h1 (d := ((cexp z).re - r : ℝ))
        (by apply Complex.ext <;> simp [e0, hc]) r5 ?_ fun s hs => ⟨?_, ?_⟩).trans (by gcongr)
      --> ⊢ ‖↑((cexp z).re - r)‖ ≤ 2 * r
      · rw [norm_real, Real.norm_eq_abs, abs_le]; /-> ⊢ -(2 * r) ≤ (cexp z).re - r ∧ (cexp z).re - r ≤ 2 * r -/ constructor <;> linarith
      --> s : ℝ;  hs : s ∈ Icc 0 1  ⊢ r ≤ ‖cexp (↑t + z0) + ↑s * ↑((cexp z).re - r)‖
      · exact le_trans (by simp [e0]) (im_le_norm _)
      --> s : ℝ;  hs : s ∈ Icc 0 1
      --> ⊢ ((cexp (↑t + z0) + ↑s * ↑((cexp z).re - r) + ↑a) * ↑((cexp z).re - r)).im ≤ 0
      · simp [e0]; /-> ⊢ r * ((cexp z).re - r) ≤ 0 -/ nlinarith
    --> hc : (cexp z).re = -r
    · refine (h.seg P (z := t + z1) (by simp [j1, hpi.le]) (by simp [j1]) h0 h1 (d := (cexp z).im * I)
        (by apply Complex.ext <;> simp [e1, hc]) r5 ?_ fun s hs => ⟨?_, ?_⟩).trans (by gcongr)
      --> ⊢ ‖↑(cexp z).im * I‖ ≤ 2 * r
      · rw [norm_mul, norm_I, mul_one, norm_real, Real.norm_eq_abs, abs_le]; /-> ⊢ -(2 * r) ≤ (cexp z).im ∧ (cexp z).im ≤ 2 * r -/ constructor <;> linarith
      --> s : ℝ;  hs : s ∈ Icc 0 1  ⊢ r ≤ ‖cexp (↑t + z1) + ↑s * (↑(cexp z).im * I)‖
      · exact le_trans (by simp [e1, le_abs_self]) (abs_re_le_norm _)
      --> s : ℝ;  hs : s ∈ Icc 0 1
      --> ⊢ ((cexp (↑t + z1) + ↑s * (↑(cexp z).im * I) + ↑a) * (↑(cexp z).im * I)).im ≤ 0
      · simp [e1]; /-> ⊢ (-r + a) * (cexp z).im ≤ 0 -/ nlinarith
  obtain ⟨C3, c3, b3⟩ := loc (Real.log (2 * R))
  --> C3 : ℝ;  c3 : 0 ≤ C3
  --> b3 : ∀ (z : ℂ), 0 ≤ z.im → z.im ≤ π → z.re ≤ Real.log (2 * R) → ‖y z‖ ≤ C3 * rexp (-z.re / 4)
  obtain ⟨C4, b4⟩ := (isCompact_closedBall (0:ℂ) (2 * R)).exists_bound_of_continuousOn
    (f := fun w : ℂ => cexp (-I * (w ^ 2 / 4 + a * w / 2))) (by fun_prop)
  --> C4 : ℝ;  b4 : ∀ x ∈ Metric.closedBall 0 (2 * R), ‖cexp (-I * (x ^ 2 / 4 + ↑a * x / 2))‖ ≤ C4
  have c4 : 0 ≤ C4 := (norm_nonneg _).trans (b4 0 (by simp [R0.le]))
  refine ⟨dd.continuous.continuousOn, dd.differentiableOn,
    C3 * C4 + (1 + (C1 + C2) * Real.exp (32 * 2 * 1)), 32, by positivity, by simp, fun z h0 h1 => ?_⟩
  --> z : ℂ;  h0 : 0 ≤ z.im;  h1 : z.im ≤ π
  --> ⊢ ‖y z * ph a z‖ ≤ (C3 * C4 + (1 + (C1 + C2) * rexp (32 * 2 * 1))) * rexp (32 * |z.re|)
  rw [add_mul]
  --> ⊢ ‖y z * ph a z‖ ≤ C3 * C4 * rexp (32 * |z.re|) + (1 + (C1 + C2) * rexp (32 * 2 * 1)) * rexp (32 * |z.re|)
  rcases le_total ‖cexp z‖ (2 * R) with hw | hw
  --> hw : ‖cexp z‖ ≤ 2 * R
  · refine le_add_of_le_of_nonneg ?_ (by positivity)
    --> ⊢ ‖y z * ph a z‖ ≤ C3 * C4 * rexp (32 * |z.re|)
    rw [norm_mul, mul_right_comm]
    --> ⊢ ‖y z‖ * ‖ph a z‖ ≤ C3 * rexp (32 * |z.re|) * C4
    gcongr
    --> ⊢ ‖y z‖ ≤ C3 * rexp (32 * |z.re|)
    · refine (b3 z h0 h1 ((Real.le_log_iff_exp_le (by positivity)).2 (norm_exp z ▸ hw))).trans ?_
      --> ⊢ C3 * rexp (-z.re / 4) ≤ C3 * rexp (32 * |z.re|)
      gcongr; /-> ⊢ -z.re / 4 ≤ 32 * |z.re| -/ linarith [neg_le_abs z.re, abs_nonneg z.re]
    --> ⊢ ‖ph a z‖ ≤ C4
    · exact b4 _ (by simpa using hw)
  --> hw : 2 * R ≤ ‖cexp z‖
  · refine le_add_of_nonneg_of_le (by positivity) ?_
    --> ⊢ ‖y z * ph a z‖ ≤ (1 + (C1 + C2) * rexp (32 * 2 * 1)) * rexp (32 * |z.re|)
    have f1 : NN a y Y z ≤ (C1 + C2) * Real.exp (32 * |z.re|) * Real.exp (32 * 2 * 1) :=
      (far z h0 h1 hw).trans (by gcongr; /-> ⊢ z.re ≤ |z.re| -/ exact le_abs_self _)
    have f2 := G_le (y := y) (Y := Y) P (z := z) (by linarith)
    --> f2 : ‖cexp z‖ ^ 2 * ‖y z * ph a z‖ ≤ 2 * (‖ZZ 1 a y Y z‖ + ‖ZZ (-1) a y Y z‖)
    have f3 : 2 * ‖y z * ph a z‖ ≤ ‖cexp z‖ ^ 2 * ‖y z * ph a z‖ := by gcongr; /-> ⊢ 2 ≤ ‖cexp z‖ ^ 2 -/ nlinarith
    have f4 : 1 ≤ Real.exp (32 * |z.re|) := Real.one_le_exp (by positivity)
    rw [NN] at f1
    --> f1 : ‖ZZ 1 a y Y z‖ ^ 2 + ‖ZZ (-1) a y Y z‖ ^ 2 ≤ (C1 + C2) * rexp (32 * |z.re|) * rexp (32 * 2 * 1)
    linarith [sq_nonneg (‖ZZ 1 a y Y z‖ - 1 / 2), sq_nonneg (‖ZZ (-1) a y Y z‖ - 1 / 2)]

lemma weyl_disc {u U y Y : ℂ} (W : u * Y - U * y = 1) (hM : 0 < (conj u * U).re)
    (h : (conj y * Y).re ≤ 0) : ‖y / u‖ ≤ 1 / (conj u * U).re := by
  have u0 : u ≠ 0 := fun h => by simp [h] at hM
  have : ‖u‖ ^ 2 * (conj y * Y).re = (conj (y * u) * (u * Y - U * y)).re + ‖y‖ ^ 2 * (conj u * U).re := by
    simp only [← re_sq]; simp; /-> ⊢ (u.re * u.re + u.im * u.im) * (y.re * Y.re + y.im * Y.im) = (y.re * u.re - y.im * u.im) * (u.re * Y.re - u.im * Y.im - (U.re * y.re - U.im * y.im)) - (-(y.re * u.im) + -(y.im * u.re)) * (u.re * Y.im + u.im * Y.re - (U.re * y.im + U.im * y.re)) + (y.re * y.re + y.im * y.im) * (u.re * U.re + u.im * U.im) -/ ring
  rw [W, mul_one, conj_re] at this
  --> this : ‖u‖ ^ 2 * ((starRingEnd ℂ) y * Y).re = (y * u).re + ‖y‖ ^ 2 * ((starRingEnd ℂ) u * U).re
  have h2 := (abs_le.1 (abs_re_le_norm (y * u))).1
  --> h2 : -‖y * u‖ ≤ (y * u).re
  rw [norm_mul] at h2
  --> h2 : -(‖y‖ * ‖u‖) ≤ (y * u).re
  rw [norm_div, div_le_div_iff₀ (norm_pos_iff.2 u0) hM]
  --> ⊢ ‖y‖ * ((starRingEnd ℂ) u * U).re ≤ 1 * ‖u‖
  rcases (norm_nonneg y).eq_or_lt with h0 | h0
  --> h0 : 0 = ‖y‖
  · rw [← h0]; /-> ⊢ 0 * ((starRingEnd ℂ) u * U).re ≤ 1 * ‖u‖ -/ simp
  --> h0 : 0 < ‖y‖
  refine le_of_mul_le_mul_left ?_ h0
  --> ⊢ ‖y‖ * (‖y‖ * ((starRingEnd ℂ) u * U).re) ≤ ‖y‖ * (1 * ‖u‖)
  nlinarith [mul_nonpos_of_nonneg_of_nonpos (sq_nonneg ‖u‖) h]

/-- Weyl's nested discs give the recessive solution, and an enclosure of its coefficient. -/
lemma recessive (hy : Sol a b c y Y) (hu : Sol a b c u U) (P : Par a b c) {z : ℂ} {R : ℝ}
    (hz : cexp z = R * (1 + I)) (i0 : 0 ≤ z.im) (i1 : z.im ≤ π) (hR : 10 ≤ R)
    (W : u z * Y z - U z * y z = 1) (hM : 0 < (conj (u z) * U z).re)
    (loc : ∀ m, Loc fun z => y z + m * u z) :
    ∃ m, ‖m + y z / u z‖ ≤ 1 / (conj (u z) * U z).re ∧ Nice (fun z => (y z + m * u z) * ph a z) ∧
      ∀ t : ℝ, 0 ≤ t → (conj (y (t + z) + m * u (t + z)) * (Y (t + z) + m * U (t + z))).re ≤ 0 := by
  set S : ℝ → Set ℂ := fun t => {m | (conj (y (t + z) + m * u (t + z)) * (Y (t + z) + m * U (t + z))).re ≤ 0}
  have u0 : ∀ t : ℝ, 0 ≤ t → u (t + z) ≠ 0 := fun t ht h => by
    --> t : ℝ;  ht : 0 ≤ t;  h : u (↑t + z) = 0  ⊢ False
    have := hu.mono P hz hR self_mem_Ici ht ht
    --> this : (fun t => ((starRingEnd ℂ) (u (↑t + z)) * U (↑t + z)).re) 0 ≤ (fun t => ((starRingEnd ℂ) (u (↑t + z)) * U (↑t + z)).re) t
    simp only [h, ofReal_zero, zero_add, map_zero, zero_mul, zero_re] at this; /-> this : ((starRingEnd ℂ) (u z) * U z).re ≤ 0 -/ linarith
  have enc : ∀ m ∈ S 0, ‖m + y z / u z‖ ≤ 1 / (conj (u z) * U z).re := fun m hm => by
    --> m : ℂ;  hm : m ∈ S 0  ⊢ ‖m + y z / u z‖ ≤ 1 / ((starRingEnd ℂ) (u z) * U z).re
    have n := u0 0 le_rfl
    --> n : u (↑0 + z) ≠ 0
    simp only [S, ofReal_zero, zero_add, mem_ofPred_eq] at hm n
    --> hm : ((starRingEnd ℂ) (y z + m * u z) * (Y z + m * U z)).re ≤ 0;  n : u z ≠ 0
    convert weyl_disc (by linear_combination W) hM hm using 2
    --> ⊢ m + y z / u z = (y z + m * u z) / u z
    field_simp; /-> ⊢ m * u z + y z = y z + m * u z -/ ring
  have anti : ∀ s t, 0 ≤ s → s ≤ t → S t ⊆ S s := fun s t hs ht m hm =>
    ((hy.add hu m).mono P hz hR hs (hs.trans ht) ht).trans hm
  have cl : ∀ t, IsClosed (S t) := fun t => isClosed_le (by fun_prop) continuous_const
  obtain ⟨m, hm⟩ := IsCompact.nonempty_iInter_of_sequence_nonempty_isCompact_isClosed (fun n : ℕ => S n)
    (fun n => anti _ _ (by simp) (by simp))
    (fun n => ⟨-y ((n : ℝ) + z) / u ((n : ℝ) + z), by
      --> n : ℕ  ⊢ -y (↑↑n + z) / u (↑↑n + z) ∈ S ↑n
      simp only [S, mem_ofPred_eq]; rw [div_mul_cancel₀ _ (u0 n (by simp))]; /-> ⊢ ((starRingEnd ℂ) (y (↑↑n + z) + -y (↑↑n + z)) * (Y (↑↑n + z) + -y (↑↑n + z) / u (↑↑n + z) * U (↑↑n + z))).re ≤ 0 -/ simp⟩)
    ((isCompact_closedBall (-(y z / u z)) (1 / (conj (u z) * U z).re)).of_isClosed_subset (cl _) fun m hm => by
      --> m : ℂ;  hm : m ∈ S ↑0  ⊢ m ∈ Metric.closedBall (-(y z / u z)) (1 / ((starRingEnd ℂ) (u z) * U z).re)
      rw [mem_closedBall_iff_norm, sub_neg_eq_add]; exact enc m (by simpa using hm)) fun n => cl n
  --> m : ℂ;  hm : m ∈ ⋂ i, S ↑i
  have all : ∀ t, 0 ≤ t → m ∈ S t := fun t ht => anti t _ ht (Nat.le_ceil t) (mem_iInter.1 hm _)
  exact ⟨m, enc m (all 0 le_rfl), (hy.add hu m).nice P hz i0 i1 hR all (loc m), all⟩

def mir (f : ℂ → ℂ) (z : ℂ) : ℂ := conj (f (conj z + π * I))

lemma mir_d {f : ℂ → ℂ} {f' z : ℂ} (h : HasDerivAt f f' (conj z + π * I)) :
    HasDerivAt (mir f) (conj f') z := by
  have := (h.comp_add_const _ _).conj_conj
  --> this : HasDerivAt (⇑(starRingEnd ℂ) ∘ (fun x => f (x + ↑π * I)) ∘ ⇑(starRingEnd ℂ)) ((starRingEnd ℂ) f') ((starRingEnd ℂ) ((starRingEnd ℂ) z))
  rwa [conj_conj] at this

lemma mir_exp (z : ℂ) : conj (cexp (conj z + π * I)) = -cexp z := by simp [← exp_conj]

lemma Sol.mirror (h : Sol a b c y Y) : Sol (-a) b (-c) (mir y) (mir Y) :=
  ⟨fun z => mir_d (h.d1 _), fun z => (mir_d (h.d2 _)).congr_deriv (by
    --> ⊢ (starRingEnd ℂ) (-qq a b c (cexp ((starRingEnd ℂ) z + ↑π * I)) * y ((starRingEnd ℂ) z + ↑π * I)) = -qq (-a) b (-c) (cexp z) * mir y z
    simp only [qq, mir, map_mul, map_neg, map_add, map_pow, map_div₀, conj_ofReal, map_ofNat, mir_exp]
    --> ⊢ -(↑c * -cexp z + (↑b + ↑a ^ 2 / 4) * (-cexp z) ^ 2 + ↑a / 2 * (-cexp z) ^ 3 + (-cexp z) ^ 4 / 4) * (starRingEnd ℂ) (y ((starRingEnd ℂ) z + ↑π * I)) = -(↑(-c) * cexp z + (↑b + ↑(-a) ^ 2 / 4) * cexp z ^ 2 + ↑(-a) / 2 * cexp z ^ 3 + cexp z ^ 4 / 4) * (starRingEnd ℂ) (y ((starRingEnd ℂ) z + ↑π * I))
    push_cast; /-> ⊢ … = -(-↑c * cexp z + (↑b + (-↑a) ^ 2 / 4) * cexp z ^ 2 + -↑a / 2 * cexp z ^ 3 + cexp z ^ 4 / 4) * … -/ ring)⟩

lemma Nice.mirror {f : ℂ → ℂ} (h : Nice f) : Nice (mir f) := by
  obtain ⟨C, k, hC, hk, hb⟩ := h.bound
  --> C k : ℝ;  hC : 0 ≤ C;  hk : 0 ≤ k
  --> hb : ∀ (z : ℂ), 0 ≤ z.im → z.im ≤ π → ‖f z‖ ≤ C * rexp (k * |z.re|)
  refine ⟨continuous_conj.comp_continuousOn (h.cont.comp (f := fun z => conj z + π * I) (by fun_prop)
    fun z hz => by simpa [and_comm] using hz), fun z hz => ?_, C, k, hC, hk, fun z h0 h1 => ?_⟩
  --> z : ℂ;  hz : z ∈ im ⁻¹' Ioo 0 π  ⊢ DifferentiableWithinAt ℂ (mir f) (im ⁻¹' Ioo 0 π) z
  · exact (mir_d (h.diff.differentiableAt ((isOpen_Ioo.preimage continuous_im).mem_nhds
      (by simpa [and_comm] using hz))).hasDerivAt).differentiableAt.differentiableWithinAt
  --> z : ℂ;  h0 : 0 ≤ z.im;  h1 : z.im ≤ π  ⊢ ‖mir f z‖ ≤ C * rexp (k * |z.re|)
  · simpa [mir] using hb (conj z + π * I) (by simpa) (by simpa)

lemma recessive' (hy : Sol a b c y Y) (hu : Sol a b c u U) (P : Par a b c) {z : ℂ} {R : ℝ}
    (hz : cexp z = R * (-1 + I)) (i0 : 0 ≤ z.im) (i1 : z.im ≤ π) (hR : 10 ≤ R)
    (W : u z * Y z - U z * y z = 1) (hM : 0 < (conj (u z) * U z).re)
    (loc : ∀ m, Loc fun z => y z + m * u z) :
    ∃ m, ‖m + y z / u z‖ ≤ 1 / (conj (u z) * U z).re ∧ Nice (fun z => (y z + m * u z) / ph a z) ∧
      ∀ t : ℝ, 0 ≤ t → (conj (y (t + z) + m * u (t + z)) * (Y (t + z) + m * U (t + z))).re ≤ 0 := by
  have inv : ∀ f z, mir f (conj z + π * I) = conj (f z) := by simp [mir]
  have eM : (conj (conj (u z)) * conj (U z)).re = (conj (u z) * U z).re := by simp
  obtain ⟨m, h1, h2, h3⟩ := recessive hy.mirror hu.mirror ⟨by simpa using P.ha, P.hb, by simpa using P.hc⟩
    (z := conj z + π * I) (R := R) (by simp [exp_conj, hz]; ring) (by simpa) (by simpa) hR
    (by simp only [inv]; simpa using congrArg conj W) (by simpa only [inv, eM] using hM)
    (fun m T => by
      --> m : ℂ;  T : ℝ
      --> ⊢ ∃ C, 0 ≤ C ∧ ∀ (z : ℂ), 0 ≤ z.im → z.im ≤ π → z.re ≤ T → ‖(fun z => mir y z + m * mir u z) z‖ ≤ C * rexp (-z.re / 4)
      obtain ⟨C, hC, h⟩ := loc (conj m) T
      --> C : ℝ;  hC : 0 ≤ C
      --> h : ∀ (z : ℂ), 0 ≤ z.im → z.im ≤ π → z.re ≤ T → ‖(fun z => y z + (starRingEnd ℂ) m * u z) z‖ ≤ C * rexp (-z.re / 4)
      refine ⟨C, hC, fun z h0 h1 h2 => ?_⟩
      --> hz : cexp z✝ = ↑R * (-1 + I);  i0 : 0 ≤ z✝.im;  i1 : z✝.im ≤ π;  W : u z✝ * Y z✝ - U z✝ * y z✝ = 1
      --> hM : 0 < ((starRingEnd ℂ) (u z✝) * U z✝).re
      --> eM : ((starRingEnd ℂ) ((starRingEnd ℂ) (u z✝)) * (starRingEnd ℂ) (U z✝)).re = ((starRingEnd ℂ) (u z✝) * U z✝).re
      --> h0 : 0 ≤ z.im;  h1 : z.im ≤ π;  h2 : z.re ≤ T
      rw [← norm_conj]
      --> ⊢ ‖(starRingEnd ℂ) ((fun z => mir y z + m * mir u z) z)‖ ≤ C * rexp (-z.re / 4)
      simpa [mir] using h (conj z + π * I) (by simpa) (by simpa) (by simpa))
  --> m : ℂ
  --> h1 : ‖m + mir y ((starRingEnd ℂ) z + ↑π * I) / mir u ((starRingEnd ℂ) z + ↑π * I)‖ ≤ 1 / ((starRingEnd ℂ) (mir u ((starRingEnd ℂ) z + ↑π * I)) * mir U ((starRingEnd ℂ) z + ↑π * I)).re
  --> h2 : Nice fun z => (mir y z + m * mir u z) * ph (-a) z
  --> h3 : ∀ (t : ℝ), 0 ≤ t → ((starRingEnd ℂ) (mir y (↑t + ((starRingEnd ℂ) z + ↑π * I)) + m * mir u (↑t + ((starRingEnd ℂ) z + ↑π * I))) * (mir Y (↑t + ((starRingEnd ℂ) z + ↑π * I)) + m * mir U (↑t + ((starRingEnd ℂ) z + ↑π * I)))).re ≤ 0
  refine ⟨conj m, ?_, ?_, fun t ht => ?_⟩
  --> ⊢ ‖(starRingEnd ℂ) m + y z / u z‖ ≤ 1 / ((starRingEnd ℂ) (u z) * U z).re
  · simp only [inv, eM] at h1
    --> h1 : ‖m + (starRingEnd ℂ) (y z) / (starRingEnd ℂ) (u z)‖ ≤ 1 / ((starRingEnd ℂ) (u z) * U z).re
    rw [← norm_conj]; /-> ⊢ ‖(starRingEnd ℂ) ((starRingEnd ℂ) m + y z / u z)‖ ≤ 1 / ((starRingEnd ℂ) (u z) * U z).re -/ simpa only [map_add, map_div₀, conj_conj] using h1
  --> ⊢ Nice fun z => (y z + (starRingEnd ℂ) m * u z) / ph a z
  · convert h2.mirror using 2 with z
    --> hz : cexp z✝ = ↑R * (-1 + I);  i0 : 0 ≤ z✝.im;  i1 : z✝.im ≤ π;  W : u z✝ * Y z✝ - U z✝ * y z✝ = 1
    --> hM : 0 < ((starRingEnd ℂ) (u z✝) * U z✝).re
    --> eM : ((starRingEnd ℂ) ((starRingEnd ℂ) (u z✝)) * (starRingEnd ℂ) (U z✝)).re = ((starRingEnd ℂ) (u z✝) * U z✝).re
    --> h1 : ‖m + mir y ((starRingEnd ℂ) z✝ + ↑π * I) / mir u ((starRingEnd ℂ) z✝ + ↑π * I)‖ ≤ 1 / ((starRingEnd ℂ) (mir u ((starRingEnd ℂ) z✝ + ↑π * I)) * mir U ((starRingEnd ℂ) z✝ + ↑π * I)).re
    --> h3 : ∀ (t : ℝ), 0 ≤ t → ((starRingEnd ℂ) (mir y (↑t + ((starRingEnd ℂ) z✝ + ↑π * I)) + m * mir u (↑t + ((starRingEnd ℂ) z✝ + ↑π * I))) * (mir Y (↑t + ((starRingEnd ℂ) z✝ + ↑π * I)) + m * mir U (↑t + ((starRingEnd ℂ) z✝ + ↑π * I)))).re ≤ 0
    --> ⊢ (y z + (starRingEnd ℂ) m * u z) / ph a z = mir (fun z => (mir y z + m * mir u z) * ph (-a) z) z
    rw [mir, inv, inv, div_eq_mul_inv]
    --> ⊢ (y z + (starRingEnd ℂ) m * u z) * (ph a z)⁻¹ = (starRingEnd ℂ) (((starRingEnd ℂ) (y z) + m * (starRingEnd ℂ) (u z)) * ph (-a) ((starRingEnd ℂ) z + ↑π * I))
    simp only [map_mul, map_add, conj_conj]
    --> ⊢ … = (y z + (starRingEnd ℂ) m * u z) * (starRingEnd ℂ) (ph (-a) ((starRingEnd ℂ) z + ↑π * I))
    congr 1
    --> ⊢ (ph a z)⁻¹ = (starRingEnd ℂ) (ph (-a) ((starRingEnd ℂ) z + ↑π * I))
    rw [ph, ph, ← exp_neg, ← exp_conj]
    --> ⊢ cexp (-(-I * (cexp z ^ 2 / 4 + ↑a * cexp z / 2))) = cexp ((starRingEnd ℂ) (-I * (cexp ((starRingEnd ℂ) z + ↑π * I) ^ 2 / 4 + ↑(-a) * cexp ((starRingEnd ℂ) z + ↑π * I) / 2)))
    simp only [map_mul, map_neg, map_add, map_pow, map_div₀, conj_ofReal, map_ofNat, mir_exp, conj_I]
    --> ⊢ cexp (-(-I * (cexp z ^ 2 / 4 + ↑a * cexp z / 2))) = cexp (- -I * ((-cexp z) ^ 2 / 4 + ↑(-a) * -cexp z / 2))
    push_cast; /-> ⊢ cexp (-(-I * (cexp z ^ 2 / 4 + ↑a * cexp z / 2))) = cexp (- -I * ((-cexp z) ^ 2 / 4 + -↑a * -cexp z / 2)) -/ ring_nf
  --> t : ℝ;  ht : 0 ≤ t
  --> ⊢ ((starRingEnd ℂ) (y (↑t + z) + (starRingEnd ℂ) m * u (↑t + z)) * (Y (↑t + z) + (starRingEnd ℂ) m * U (↑t + z))).re ≤ 0
  · have := h3 t ht
    --> this : ((starRingEnd ℂ) (mir y (↑t + ((starRingEnd ℂ) z + ↑π * I)) + m * mir u (↑t + ((starRingEnd ℂ) z + ↑π * I))) * (mir Y (↑t + ((starRingEnd ℂ) z + ↑π * I)) + m * mir U (↑t + ((starRingEnd ℂ) z + ↑π * I)))).re ≤ 0
    rw [show t + (conj z + π * I) = conj (t + z) + π * I by simp [add_assoc]] at this
    --> this : ((starRingEnd ℂ) (mir y ((starRingEnd ℂ) (↑t + z) + ↑π * I) + m * mir u ((starRingEnd ℂ) (↑t + z) + ↑π * I)) * (mir Y ((starRingEnd ℂ) (↑t + z) + ↑π * I) + m * mir U ((starRingEnd ℂ) (↑t + z) + ↑π * I))).re ≤ 0
    simp only [inv] at this
    --> this : ((starRingEnd ℂ) ((starRingEnd ℂ) (y (↑t + z)) + m * (starRingEnd ℂ) (u (↑t + z))) * ((starRingEnd ℂ) (Y (↑t + z)) + m * (starRingEnd ℂ) (U (↑t + z)))).re ≤ 0
    rw [← conj_re]; /-> ⊢ ((starRingEnd ℂ) …).re ≤ 0 -/ simpa only [map_mul, map_add, conj_conj] using this
end

end BF
end

/-! ## The Frobenius series -/
noncomputable section
namespace BF
open Complex Filter Topology Set MeasureTheory ComplexConjugate
open scoped Real

def cv (a b c : ℝ) (U : ℕ → ℝ) (n : ℕ) : ℝ :=
  c * U (n + 3) + (b + a ^ 2 / 4) * U (n + 2) + a / 2 * U (n + 1) + U n / 4

/-- The coefficients of `w ^ n` are `A (n + 3)` and `D (n + 3)`. -/
structure Rec (a b c : ℝ) (A D : ℕ → ℝ) : Prop where
  a0 : ∀ n < 3, A n = 0
  a3 : A 3 = 1
  d0 : ∀ n < 4, D n = 0
  ra : ∀ n : ℕ, (n + 1) ^ 2 * A (n + 4) = -cv a b c A n
  rd : ∀ n : ℕ, (n + 1) ^ 2 * D (n + 4) = -(cv a b c D n + 2 * (n + 1) * A (n + 4))

def QQ (r : ℝ) : ℝ := 6 * r + 17 / 4 * r ^ 2 + 3 / 2 * r ^ 3 + r ^ 4 / 4
def term (U : ℕ → ℝ) (k : ℕ) (w : ℂ) (n : ℕ) : ℂ := n ^ k * U (n + 3) * w ^ n
def Ser (U : ℕ → ℝ) (k : ℕ) (w : ℂ) : ℂ := ∑' n, term U k w n
def Ent (U : ℕ → ℝ) : Prop := ∀ r : ℝ, 0 < r → ∃ M N, ∀ n ≥ N, |U (n + 3)| * r ^ n ≤ M

section
variable {a b c : ℝ} {A D U : ℕ → ℝ}

lemma Par.hb' (P : Par a b c) : |b + a ^ 2 / 4| ≤ 17 / 4 := by
  have := abs_le.1 P.ha; have := abs_le.1 P.hb
  --> this✝ : -3 ≤ a ∧ a ≤ 3;  this : -2 ≤ b ∧ b ≤ 2
  rw [abs_le]; /-> ⊢ -(17 / 4) ≤ b + a ^ 2 / 4 ∧ b + a ^ 2 / 4 ≤ 17 / 4 -/ constructor <;> nlinarith

lemma cv_le (P : Par a b c) {r M : ℝ} (hr : 0 < r) {n : ℕ}
    (h : ∀ j < 4, |U (n + j)| * r ^ (n + j) ≤ M) : |cv a b c U n| * r ^ (n + 4) ≤ QQ r * M := by
  have h0 : |cv a b c U n| ≤ 6 * |U (n + 3)| + 17 / 4 * |U (n + 2)| + 3 / 2 * |U (n + 1)| + |U n| / 4 := by
    refine (abs_add_le _ _).trans (add_le_add ((abs_add_three _ _ _).trans ?_) (by simp [abs_div]))
    --> ⊢ |c * U (n + 3)| + |(b + a ^ 2 / 4) * U (n + 2)| + |a / 2 * U (n + 1)| ≤ …
    simp only [abs_mul, abs_div, abs_two]
    --> ⊢ |c| * |U (n + 3)| + |b + a ^ 2 / 4| * |U (n + 2)| + |a| / 2 * |U (n + 1)| ≤ …
    gcongr; /-> ⊢ |c| ≤ 6 -/ exacts [P.hc, P.hb', P.ha]
  calc _ ≤ _ := mul_le_mul_of_nonneg_right h0 (by positivity)
    _ = 6 * r * (|U (n + 3)| * r ^ (n + 3)) + 17 / 4 * r ^ 2 * (|U (n + 2)| * r ^ (n + 2)) +
        3 / 2 * r ^ 3 * (|U (n + 1)| * r ^ (n + 1)) + r ^ 4 / 4 * (|U (n + 0)| * r ^ (n + 0)) := by ring_nf
    _ ≤ 6 * r * M + 17 / 4 * r ^ 2 * M + 3 / 2 * r ^ 3 * M + r ^ 4 / 4 * M := by
        gcongr <;> exact h _ (by norm_num)
    _ = _ := by rw [QQ]; /-> ⊢ … = (6 * r + 17 / 4 * r ^ 2 + 3 / 2 * r ^ 3 + r ^ 4 / 4) * M -/ ring

lemma Rec.decay (h : Rec a b c A D) (P : Par a b c) {r M : ℝ} (hr : 0 < r) {N : ℕ}
    (hQ : 2 * QQ r ≤ (N + 1) ^ 2)
    (H : ∀ j < 4, |A (N + j)| * r ^ (N + j) ≤ M ∧ |D (N + j)| * r ^ (N + j) ≤ M) :
    ∀ n ≥ N, |A n| * r ^ n ≤ M ∧ |D n| * r ^ n ≤ 4 * M := by
  have M0 : 0 ≤ M := le_trans (by positivity) (H 0 (by simp)).1
  intro n
  --> n : ℕ  ⊢ n ≥ N → |A n| * r ^ n ≤ M ∧ |D n| * r ^ n ≤ 4 * M
  induction n using Nat.strong_induction_on with | _ n ih => ?_
  --> ih : ∀ m < n, m ≥ N → |A m| * r ^ m ≤ M ∧ |D m| * r ^ m ≤ 4 * M
  intro hn
  --> hn : n ≥ N
  by_cases h4 : n < N + 4
  --> h4 : n < N + 4
  · obtain ⟨j, rfl⟩ := Nat.exists_eq_add_of_le hn
    --> j : ℕ;  ih : ∀ m < N + j, m ≥ N → |A m| * r ^ m ≤ M ∧ |D m| * r ^ m ≤ 4 * M;  hn : N + j ≥ N
    --> h4 : N + j < N + 4  ⊢ |A (N + j)| * r ^ (N + j) ≤ M ∧ |D (N + j)| * r ^ (N + j) ≤ 4 * M
    have := H j (by omega)
    --> this : |A (N + j)| * r ^ (N + j) ≤ M ∧ |D (N + j)| * r ^ (N + j) ≤ M
    exact ⟨this.1, by linarith⟩
  --> h4 : ¬n < N + 4
  obtain ⟨k, rfl⟩ : ∃ k, n = k + 4 := ⟨n - 4, by omega⟩
  --> ⊢ |A (k + 4)| * r ^ (k + 4) ≤ M ∧ |D (k + 4)| * r ^ (k + 4) ≤ 4 * M
  have c1 := cv_le P hr (n := k) fun j hj => (ih (k + j) (by omega) (by omega)).1
  --> c1 : |cv a b c A k| * r ^ (k + 4) ≤ QQ r * M
  have c2 := cv_le P hr (n := k) fun j hj => (ih (k + j) (by omega) (by omega)).2
  --> c2 : |cv a b c D k| * r ^ (k + 4) ≤ QQ r * (4 * M)
  have hk : 2 * QQ r ≤ (k + 1) ^ 2 := hQ.trans (by gcongr; /-> ⊢ N ≤ k -/ omega)
  have k0 : (0:ℝ) < (k + 1) ^ 2 := by positivity
  have e1 := congrArg abs (h.ra k)
  --> e1 : |(↑k + 1) ^ 2 * A (k + 4)| = |(-cv a b c A k)|
  have e2 := congrArg abs (h.rd k)
  --> e2 : |(↑k + 1) ^ 2 * D (k + 4)| = |(-(cv a b c D k + 2 * (↑k + 1) * A (k + 4)))|
  rw [abs_neg, abs_mul, abs_of_pos k0] at e1 e2
  --> e1 : (↑k + 1) ^ 2 * |A (k + 4)| = |cv a b c A k|
  --> e2 : (↑k + 1) ^ 2 * |D (k + 4)| = |cv a b c D k + 2 * (↑k + 1) * A (k + 4)|
  have e3 := abs_add_le (cv a b c D k) (2 * (k + 1) * A (k + 4))
  --> e3 : |cv a b c D k + 2 * (↑k + 1) * A (k + 4)| ≤ |cv a b c D k| + |2 * (↑k + 1) * A (k + 4)|
  rw [← e2, abs_mul, abs_of_pos (by positivity : (0:ℝ) < 2 * (k + 1))] at e3
  --> e3 : (↑k + 1) ^ 2 * |D (k + 4)| ≤ |cv a b c D k| + 2 * (↑k + 1) * |A (k + 4)|
  rw [← e1] at c1
  --> c1 : (↑k + 1) ^ 2 * |A (k + 4)| * r ^ (k + 4) ≤ QQ r * M
  have hkM := mul_le_mul_of_nonneg_right hk M0
  --> hkM : 2 * QQ r * M ≤ (↑k + 1) ^ 2 * M
  have r1 : |A (k + 4)| * r ^ (k + 4) ≤ M := le_of_mul_le_mul_left (by linarith [mul_nonneg k0.le M0]) k0
  refine ⟨r1, le_of_mul_le_mul_left ?_ k0⟩
  --> ⊢ (↑k + 1) ^ 2 * (|D (k + 4)| * r ^ (k + 4)) ≤ (↑k + 1) ^ 2 * (4 * M)
  have := mul_le_mul_of_nonneg_right e3 (by positivity : 0 ≤ r ^ (k + 4))
  --> this : (↑k + 1) ^ 2 * |D (k + 4)| * r ^ (k + 4) ≤ (|cv a b c D k| + 2 * (↑k + 1) * |A (k + 4)|) * r ^ (k + 4)
  have := mul_le_mul_of_nonneg_left r1 (by positivity : (0:ℝ) ≤ 2 * (k + 1))
  --> this : 2 * (↑k + 1) * (|A (k + 4)| * r ^ (k + 4)) ≤ 2 * (↑k + 1) * M
  have : (0:ℝ) ≤ k * (k + 1) * M := by positivity
  linarith

lemma Rec.decay' (h : Rec a b c A D) (P : Par a b c) {r M : ℝ} (hr : 0 < r) {N : ℕ}
    (hQ : 2 * QQ r ≤ (N + 1) ^ 2)
    (H : ∀ j < 4, |A (N + j)| * r ^ (N + j) ≤ M * r ^ 3 ∧ |D (N + j)| * r ^ (N + j) ≤ M * r ^ 3)
    (hU : U = A ∨ U = D) : ∀ n ≥ N, |U (n + 3)| * r ^ n ≤ 4 * M := by
  intro n hn
  --> n : ℕ;  hn : n ≥ N
  have M0 : 0 ≤ M * r ^ 3 := le_trans (by positivity) (H 0 (by simp)).1
  have := h.decay P hr hQ H (n + 3) (by omega)
  --> this : |A (n + 3)| * r ^ (n + 3) ≤ M * r ^ 3 ∧ |D (n + 3)| * r ^ (n + 3) ≤ 4 * (M * r ^ 3)
  refine le_of_mul_le_mul_right ?_ (pow_pos hr 3)
  --> ⊢ |U (n + 3)| * r ^ n * r ^ 3 ≤ 4 * M * r ^ 3
  rw [pow_add] at this
  --> this : |A (n + 3)| * (r ^ n * r ^ 3) ≤ M * r ^ 3 ∧ |D (n + 3)| * (r ^ n * r ^ 3) ≤ 4 * (M * r ^ 3)
  rcases hU with rfl | rfl <;> linarith

lemma Rec.ent (h : Rec a b c A D) (P : Par a b c) (hU : U = A ∨ U = D) : Ent U := by
  intro r hr
  --> r : ℝ;  hr : 0 < r  ⊢ ∃ M N, ∀ n ≥ N, |U (n + 3)| * r ^ n ≤ M
  obtain ⟨N, hN⟩ := exists_nat_ge (2 * QQ r)
  --> N : ℕ;  hN : 2 * QQ r ≤ ↑N
  obtain ⟨M, hM⟩ := ((finite_lt_nat 4).image fun j => max (|A (N + j)| * r ^ (N + j))
    (|D (N + j)| * r ^ (N + j))).bddAbove
  --> M : ℝ
  --> hM : M ∈ upperBounds ((fun j => max (|A (N + j)| * r ^ (N + j)) (|D (N + j)| * r ^ (N + j))) '' {i | i < 4})
  refine ⟨_, N, h.decay' P hr (M := M / r ^ 3) (by nlinarith [N.cast_nonneg (α := ℝ)]) (fun j hj => ?_) hU⟩
  --> j : ℕ;  hj : j < 4
  --> ⊢ |A (N + j)| * r ^ (N + j) ≤ M / r ^ 3 * r ^ 3 ∧ |D (N + j)| * r ^ (N + j) ≤ M / r ^ 3 * r ^ 3
  rw [div_mul_cancel₀ _ (by positivity)]
  --> ⊢ |A (N + j)| * r ^ (N + j) ≤ M ∧ |D (N + j)| * r ^ (N + j) ≤ M
  exact max_le_iff.1 (hM ⟨j, hj, rfl⟩)

lemma term_le {r : ℝ} {w : ℂ} (hw : ‖w‖ ≤ r) (k n : ℕ) : ‖term U k w n‖ ≤ n ^ k * |U (n + 3)| * r ^ n := by
  simp only [term, norm_mul, norm_pow, norm_real, Real.norm_eq_abs, Complex.norm_natCast]; /-> ⊢ ↑n ^ k * |U (n + 3)| * ‖w‖ ^ n ≤ ↑n ^ k * |U (n + 3)| * r ^ n -/ gcongr

lemma Ent.summ (h : Ent U) (k : ℕ) {r : ℝ} (hr : 0 < r) : Summable fun n : ℕ => n ^ k * |U (n + 3)| * r ^ n := by
  obtain ⟨M, N, H⟩ := h (2 * r) (by positivity)
  --> M : ℝ;  N : ℕ;  H : ∀ n ≥ N, |U (n + 3)| * (2 * r) ^ n ≤ M
  refine ((summable_pow_mul_geometric_of_norm_lt_one k (r := (1 / 2 : ℝ)) (by norm_num)).mul_right
    M).of_norm_bounded_eventually_nat (eventually_atTop.2 ⟨N, fun n hn => ?_⟩)
  --> n : ℕ;  hn : N ≤ n  ⊢ ‖↑n ^ k * |U (n + 3)| * r ^ n‖ ≤ ↑n ^ k * (1 / 2) ^ n * M
  rw [Real.norm_of_nonneg (by positivity)]
  --> ⊢ ↑n ^ k * |U (n + 3)| * r ^ n ≤ ↑n ^ k * (1 / 2) ^ n * M
  calc _ = n ^ k * (1 / 2) ^ n * (|U (n + 3)| * (2 * r) ^ n) := by rw [mul_pow, one_div_pow]; /-> ⊢ ↑n ^ k * |U (n + 3)| * r ^ n = ↑n ^ k * (1 / 2 ^ n) * (|U (n + 3)| * (2 ^ n * r ^ n)) -/ field_simp
    _ ≤ _ := by gcongr; /-> ⊢ |U (n + 3)| * (2 * r) ^ n ≤ M -/ exact H n hn

lemma Ent.hasSum (h : Ent U) (k : ℕ) (w : ℂ) : HasSum (term U k w) (Ser U k w) :=
  ((h.summ k (r := ‖w‖ + 1) (by positivity)).of_norm_bounded (term_le (by simp) k)).hasSum

lemma Ent.cont (h : Ent U) (k : ℕ) : Continuous (Ser U k) :=
  continuous_iff_continuousAt.2 fun w => (continuousOn_tsum (s := Metric.ball 0 (‖w‖ + 1))
    (f := fun n w => term U k w n) (fun n => by unfold term; fun_prop) (h.summ k (r := ‖w‖ + 1) (by positivity))
    fun n v hv => term_le (mem_ball_zero_iff.1 hv).le k n).continuousAt (Metric.isOpen_ball.mem_nhds (by simp))

lemma Ent.d (h : Ent U) (k : ℕ) (z : ℂ) :
    HasDerivAt (fun z => Ser U k (cexp z)) (Ser U (k + 1) (cexp z)) z := by
  refine hasDerivAt_tsum_of_isPreconnected (t := {v : ℂ | v.re < z.re + 1}) (y₀ := z)
    (g := fun n z => term U k (cexp z) n) (g' := fun n z => term U (k + 1) (cexp z) n)
    (h.summ (k + 1) (Real.exp_pos (z.re + 1))) (isOpen_lt continuous_re continuous_const)
    (convex_halfSpace_re_lt _).isPreconnected (fun n v _ => ?_)
    (fun n v hv => term_le (by rw [norm_exp, Real.exp_le_exp]; exact le_of_lt hv) _ n) (by simp)
    (h.hasSum k _).summable (by simp)
  --> n : ℕ;  v : ℂ;  x✝ : v ∈ {v | v.re < z.re + 1}
  --> ⊢ HasDerivAt (fun z => term U k (cexp z) n) (term U (k + 1) (cexp v) n) v
  simp only [term, ← exp_nat_mul]
  --> ⊢ HasDerivAt (fun z => ↑n ^ k * ↑(U (n + 3)) * cexp (↑n * z)) (↑n ^ (k + 1) * ↑(U (n + 3)) * cexp (↑n * v)) v
  exact (((hasDerivAt_id' v).const_mul (n : ℂ)).cexp.const_mul _).congr_deriv (by ring)

lemma Ent.cvSum (h : Ent U) (h0 : ∀ n < 3, U n = 0) (w : ℂ) :
    HasSum (fun n => cv a b c U n * w ^ (n + 1)) (qq a b c w * Ser U 0 w) := by
  have sh : ∀ j < 3, ∀ S, HasSum (fun n => U (n + (j + 1)) * w ^ n) S →
      HasSum (fun n => U (n + j) * w ^ n) (S * w) := fun j hj S hS => by
    --> j : ℕ;  hj : j < 3;  S : ℂ;  hS : HasSum (fun n => ↑(U (n + (j + 1))) * w ^ n) S
    --> ⊢ HasSum (fun n => ↑(U (n + j)) * w ^ n) (S * w)
    rw [← hasSum_nat_add_iff' 1]
    --> ⊢ HasSum (fun n => ↑(U (n + 1 + j)) * w ^ (n + 1)) (S * w - ∑ i ∈ Finset.range 1, ↑(U (i + j)) * w ^ i)
    simpa [h0 j hj, pow_succ, mul_assoc, add_assoc, add_comm 1 j] using hS.mul_right w
  have s3 : HasSum (fun n => U (n + 3) * w ^ n) (Ser U 0 w) := (h.hasSum 0 w).congr_fun (by simp [term])
  have s2 := sh 2 (by simp) _ s3
  --> s2 : HasSum (fun n => ↑(U (n + 2)) * w ^ n) (Ser U 0 w * w)
  have s1 := sh 1 (by simp) _ s2
  --> s1 : HasSum (fun n => ↑(U (n + 1)) * w ^ n) (Ser U 0 w * w * w)
  have s0 := sh 0 (by simp) _ s1
  --> s0 : HasSum (fun n => ↑(U (n + 0)) * w ^ n) (Ser U 0 w * w * w * w)
  have := ((((s3.mul_left (c : ℂ)).add (s2.mul_left (b + a ^ 2 / 4 : ℂ))).add (s1.mul_left (a / 2 : ℂ))).add
    (s0.div_const 4)).mul_right w
  --> this : HasSum (fun i => (↑c * (↑(U (i + 3)) * w ^ i) + (↑b + ↑a ^ 2 / 4) * (↑(U (i + 2)) * w ^ i) + ↑a / 2 * (↑(U (i + 1)) * w ^ i) + ↑(U (i + 0)) * w ^ i / 4) * w) ((↑c * Ser U 0 w + (↑b + ↑a ^ 2 / 4) * (Ser U 0 w * w) + ↑a / 2 * (Ser U 0 w * w * w) + Ser U 0 w * w * w * w / 4) * w)
  refine (congrArg (HasSum _) (by rw [qq]; ring)).mp (this.congr_fun fun n => ?_)
  --> n : ℕ
  --> ⊢ ↑(cv a b c U n) * w ^ (n + 1) = (↑c * (↑(U (n + 3)) * w ^ n) + (↑b + ↑a ^ 2 / 4) * (↑(U (n + 2)) * w ^ n) + ↑a / 2 * (↑(U (n + 1)) * w ^ n) + ↑(U (n + 0)) * w ^ n / 4) * w
  simp only [cv, add_zero]; push_cast; /-> ⊢ (↑c * ↑(U (n + 3)) + (↑b + ↑a ^ 2 / 4) * ↑(U (n + 2)) + ↑a / 2 * ↑(U (n + 1)) + ↑(U n) / 4) * w ^ (n + 1) = (… + ↑(U n) * w ^ n / 4) * w -/ ring

lemma Ent.shift (h : Ent U) (k : ℕ) (w : ℂ) : HasSum (fun n => term U (k + 1) w (n + 1)) (Ser U (k + 1) w) := by
  simpa [term] using (hasSum_nat_add_iff' 1).2 (h.hasSum (k + 1) w)

lemma Rec.eqA (h : Rec a b c A D) (P : Par a b c) (w : ℂ) : Ser A 2 w = -(qq a b c w * Ser A 0 w) := by
  have e := h.ent P (.inl rfl)
  --> e : Ent A
  refine (e.shift 1 w).unique ((e.cvSum h.a0 w).neg.congr_fun fun n => ?_)
  --> n : ℕ  ⊢ term A (1 + 1) w (n + 1) = -(↑(cv a b c A n) * w ^ (n + 1))
  have := congrArg ofReal (h.ra n)
  --> this : ↑((↑n + 1) ^ 2 * A (n + 4)) = ↑(-cv a b c A n)
  simp only [term]; push_cast at *; /-> this : (↑n + 1) ^ 2 * ↑(A (n + 4)) = -↑(cv a b c A n)  ⊢ (↑n + 1) ^ 2 * ↑(A (n + 1 + 3)) * w ^ (n + 1) = -(↑(cv a b c A n) * w ^ (n + 1)) -/ linear_combination w ^ (n + 1) * this

lemma Rec.eqD (h : Rec a b c A D) (P : Par a b c) (w : ℂ) :
    Ser D 2 w + 2 * Ser A 1 w = -(qq a b c w * Ser D 0 w) := by
  have e := h.ent P (.inr rfl)
  --> e : Ent D
  refine ((e.shift 1 w).add (((h.ent P (.inl rfl)).shift 0 w).mul_left 2)).unique
    ((e.cvSum (fun n hn => h.d0 n (by omega)) w).neg.congr_fun fun n => ?_)
  --> n : ℕ  ⊢ term D (1 + 1) w (n + 1) + 2 * term A (0 + 1) w (n + 1) = -(↑(cv a b c D n) * w ^ (n + 1))
  have := congrArg ofReal (h.rd n)
  --> this : ↑((↑n + 1) ^ 2 * D (n + 4)) = ↑(-(cv a b c D n + 2 * (↑n + 1) * A (n + 4)))
  simp only [term]; push_cast at *; /-> this : (↑n + 1) ^ 2 * ↑(D (n + 4)) = -(↑(cv a b c D n) + 2 * (↑n + 1) * ↑(A (n + 4)))  ⊢ (↑n + 1) ^ 2 * ↑(D (n + 1 + 3)) * w ^ (n + 1) + 2 * ((↑n + 1) ^ 1 * ↑(A (n + 1 + 3)) * w ^ (n + 1)) = -(↑(cv a b c D n) * w ^ (n + 1)) -/ linear_combination w ^ (n + 1) * this

def yy (A D : ℕ → ℝ) (m z : ℂ) : ℂ := Ser A 0 (cexp z) * (z + m) + Ser D 0 (cexp z)
def YY (A D : ℕ → ℝ) (m z : ℂ) : ℂ := Ser A 1 (cexp z) * (z + m) + Ser A 0 (cexp z) + Ser D 1 (cexp z)

lemma Rec.solA (h : Rec a b c A D) (P : Par a b c) :
    Sol a b c (fun z => Ser A 0 (cexp z)) (fun z => Ser A 1 (cexp z)) :=
  ⟨(h.ent P (.inl rfl)).d 0, fun z => ((h.ent P (.inl rfl)).d 1 z).congr_deriv (by rw [h.eqA P]; /-> ⊢ -(qq a b c (cexp z) * Ser A 0 (cexp z)) = -qq a b c (cexp z) * Ser A 0 (cexp z) -/ ring)⟩

lemma Rec.sol (h : Rec a b c A D) (P : Par a b c) (m : ℂ) : Sol a b c (yy A D m) (YY A D m) := by
  have e := h.ent P (.inl rfl)
  --> e : Ent A
  have f := h.ent P (.inr rfl)
  --> f : Ent D
  refine ⟨fun z => (((e.d 0 z).mul ((hasDerivAt_id' z).add_const m)).add (f.d 0 z)).congr_deriv (by simp [YY]),
    fun z => ((((e.d 1 z).mul ((hasDerivAt_id' z).add_const m)).add (e.d 0 z)).add (f.d 1 z)).congr_deriv ?_⟩
  --> z : ℂ
  --> ⊢ Ser A (1 + 1) (cexp z) * (z + m) + Ser A 1 (cexp z) * 1 + Ser A (0 + 1) (cexp z) + Ser D (1 + 1) (cexp z) = -qq a b c (cexp z) * yy A D m z
  rw [yy]; /-> ⊢ … = -qq a b c (cexp z) * (Ser A 0 (cexp z) * (z + m) + Ser D 0 (cexp z)) -/ linear_combination (z + m) * h.eqA P (cexp z) + h.eqD P (cexp z)

lemma Ser_zero (k : ℕ) : Ser U k 0 = 0 ^ k * U 3 := by
  rw [Ser, tsum_eq_single 0 fun n hn => by simp [term, hn]]; /-> ⊢ term U k 0 0 = 0 ^ k * ↑(U 3) -/ simp [term]

lemma Rec.wronski (h : Rec a b c A D) (P : Par a b c) (z : ℂ) :
    Ser A 0 (cexp z) * YY A D 0 z - Ser A 1 (cexp z) * yy A D 0 z = 1 := by
  have e := h.ent P (.inl rfl)
  --> e : Ent A
  have f := h.ent P (.inr rfl)
  --> f : Ent D
  set W : ℂ → ℂ := fun w => Ser A 0 w * (Ser A 0 w + Ser D 1 w) - Ser A 1 w * Ser D 0 w with hW
  have eq : ∀ z, Ser A 0 (cexp z) * YY A D 0 z - Ser A 1 (cexp z) * yy A D 0 z = W (cexp z) := fun z => by
    --> ⊢ Ser A 0 (cexp z) * YY A D 0 z - Ser A 1 (cexp z) * yy A D 0 z = W (cexp z)
    simp only [yy, YY, hW]; /-> ⊢ Ser A 0 (cexp z) * (Ser A 1 (cexp z) * (z + 0) + Ser A 0 (cexp z) + Ser D 1 (cexp z)) - Ser A 1 (cexp z) * (Ser A 0 (cexp z) * (z + 0) + Ser D 0 (cexp z)) = Ser A 0 (cexp z) * (Ser A 0 (cexp z) + Ser D 1 (cexp z)) - Ser A 1 (cexp z) * Ser D 0 (cexp z) -/ ring
  have d : ∀ z, HasDerivAt (fun z => W (cexp z)) 0 z := fun z => by
    --> ⊢ HasDerivAt (fun z => W (cexp z)) 0 z
    simp only [← eq]
    --> ⊢ HasDerivAt (fun z => Ser A 0 (cexp z) * YY A D 0 z - Ser A 1 (cexp z) * yy A D 0 z) 0 z
    exact ((((h.solA P).d1 z).mul ((h.sol P 0).d2 z)).sub (((h.solA P).d2 z).mul ((h.sol P 0).d1 z))).congr_deriv
      (by ring)
  have cW : Continuous W := ((e.cont 0).mul ((e.cont 0).add (f.cont 1))).sub ((e.cont 1).mul (f.cont 0))
  have := cW.ext_on (dense_compl_singleton 0) (continuous_const (y := W (cexp z))) fun w hw => by
    --> w : ℂ;  hw : w ∈ {0}ᶜ  ⊢ W w = W (cexp z)
    rw [← exp_log hw]
    --> ⊢ W (cexp (log w)) = W (cexp z)
    exact is_const_of_deriv_eq_zero (fun z => (d z).differentiableAt) (fun z => (d z).deriv) _ _
  --> this : W = fun x => W (cexp z)
  rw [eq, ← congrFun this 0]
  --> ⊢ W 0 = 1
  simp [hW, Ser_zero, h.a3]

lemma Rec.loc (h : Rec a b c A D) (P : Par a b c) (m : ℂ) : Loc (yy A D m) := by
  intro T
  --> T : ℝ  ⊢ ∃ C, 0 ≤ C ∧ ∀ (z : ℂ), 0 ≤ z.im → z.im ≤ π → z.re ≤ T → ‖yy A D m z‖ ≤ C * rexp (-z.re / 4)
  have bd : ∀ U, U = A ∨ U = D → ∃ C, 0 ≤ C ∧ ∀ z : ℂ, z.re ≤ T → ‖Ser U 0 (cexp z)‖ ≤ C := fun U hU => by
    --> U : ℕ → ℝ;  hU : U = A ∨ U = D  ⊢ ∃ C, 0 ≤ C ∧ ∀ (z : ℂ), z.re ≤ T → ‖Ser U 0 (cexp z)‖ ≤ C
    obtain ⟨C, H⟩ := (isCompact_closedBall (0:ℂ) (Real.exp T)).exists_bound_of_continuousOn
      ((h.ent P hU).cont 0).continuousOn
    --> C : ℝ;  H : ∀ x ∈ Metric.closedBall 0 (rexp T), ‖Ser U 0 x‖ ≤ C
    exact ⟨C, (norm_nonneg _).trans (H 0 (by simp [Real.exp_nonneg])), fun z hz => H _ (by simpa [norm_exp])⟩
  obtain ⟨C1, c1, b1⟩ := bd A (.inl rfl)
  --> C1 : ℝ;  c1 : 0 ≤ C1;  b1 : ∀ (z : ℂ), z.re ≤ T → ‖Ser A 0 (cexp z)‖ ≤ C1
  obtain ⟨C2, c2, b2⟩ := bd D (.inr rfl)
  --> C2 : ℝ;  c2 : 0 ≤ C2;  b2 : ∀ (z : ℂ), z.re ≤ T → ‖Ser D 0 (cexp z)‖ ≤ C2
  have hpi := Real.pi_pos
  --> hpi : 0 < π
  refine ⟨4 * C1 + (C1 * (|T| + π + ‖m‖) + C2) * Real.exp (T / 4), by positivity, fun z h0 h1 h2 => ?_⟩
  --> z : ℂ;  h0 : 0 ≤ z.im;  h1 : z.im ≤ π;  h2 : z.re ≤ T
  --> ⊢ ‖yy A D m z‖ ≤ (4 * C1 + (C1 * (|T| + π + ‖m‖) + C2) * rexp (T / 4)) * rexp (-z.re / 4)
  have e1 : ‖z + m‖ ≤ 4 * Real.exp (-z.re / 4) + (|T| + π + ‖m‖) := by
    have := norm_add_le z m
    --> this : ‖z + m‖ ≤ ‖z‖ + ‖m‖
    have := norm_le_abs_re_add_abs_im z
    --> this : ‖z‖ ≤ |z.re| + |z.im|
    have := abs_of_nonneg h0
    --> this : |z.im| = z.im
    have := Real.add_one_le_exp (-z.re / 4)
    --> this : -z.re / 4 + 1 ≤ rexp (-z.re / 4)
    have := Real.exp_pos (-z.re / 4)
    --> this : 0 < rexp (-z.re / 4)
    rcases abs_cases z.re with h | h <;> linarith [le_abs_self T, abs_nonneg T]
  have e2 : ‖yy A D m z‖ ≤ C1 * (4 * Real.exp (-z.re / 4) + (|T| + π + ‖m‖)) + C2 :=
    (norm_add_le _ _).trans (by rw [norm_mul]; gcongr; /-> ⊢ ‖Ser A 0 (cexp z)‖ ≤ C1 -/ exacts [b1 z h2, b2 z h2])
  have e3 : 1 ≤ Real.exp (T / 4) * Real.exp (-z.re / 4) := by
    rw [← Real.exp_add]; /-> ⊢ 1 ≤ rexp (T / 4 + -z.re / 4) -/ exact Real.one_le_exp (by linarith)
  have := mul_le_mul_of_nonneg_left e3 (by positivity : 0 ≤ C1 * (|T| + π + ‖m‖) + C2)
  --> this : (C1 * (|T| + π + ‖m‖) + C2) * 1 ≤ (C1 * (|T| + π + ‖m‖) + C2) * (rexp (T / 4) * rexp (-z.re / 4))
  linarith

lemma tail_le (e : Ent U) {r M x : ℝ} {K k : ℕ} (hk : k ≤ 1) (hr : 0 < r) (H : ∀ n ≥ K, |U (n + 3)| * r ^ n ≤ M)
    {w : ℂ} (hw : ‖w‖ ≤ x * r) (x0 : 0 ≤ x) (hx : x ≤ 2 / 3) :
    ‖Ser U k w - ∑ n ∈ Finset.range K, term U k w n‖ ≤ 4 * ((K + 8) * M * x ^ K) := by
  have M0 : 0 ≤ M := le_trans (by positivity) (H K le_rfl)
  refine (((hasSum_nat_add_iff' K).2 (e.hasSum k w)).norm_le_of_bounded
    ((hasSum_geometric_of_lt_one (r := 3 / 4) (by norm_num) (by norm_num)).mul_right ((K + 8) * M * x ^ K))
    fun n => (term_le hw _ _).trans ?_).trans_eq (by norm_num)
  --> n : ℕ  ⊢ ↑(n + K) ^ k * |U (n + K + 3)| * (x * r) ^ (n + K) ≤ (3 / 4) ^ n * ((↑K + 8) * M * x ^ K)
  have h1 : ((n + K : ℕ) : ℝ) ^ k ≤ (K + 8) * (1 + 1 / 8) ^ n := by
    have := one_add_mul_le_pow (a := (1 / 8 : ℝ)) (by norm_num) n
    --> this : 1 + ↑n * (1 / 8) ≤ (1 + 1 / 8) ^ n
    have := n.cast_nonneg (α := ℝ); have := K.cast_nonneg (α := ℝ)
    --> this✝ : 0 ≤ ↑n;  this : 0 ≤ ↑K
    interval_cases k <;> push_cast <;> nlinarith
  calc _ = ((n + K : ℕ) : ℝ) ^ k * (|U (n + K + 3)| * r ^ (n + K)) * (x ^ n * x ^ K) := by ring
    _ ≤ (K + 8) * (1 + 1 / 8) ^ n * M * ((2 / 3) ^ n * x ^ K) := by gcongr; /-> ⊢ |U (n + K + 3)| * r ^ (n + K) ≤ M -/ exact H _ (by omega)
    _ = _ := by rw [show (3 / 4 : ℝ) = (1 + 1 / 8) * (2 / 3) by norm_num, mul_pow]; /-> ⊢ … = (1 + 1 / 8) ^ n * (2 / 3) ^ n * ((↑K + 8) * M * x ^ K) -/ ring

/-- The truncation error, from the last four terms. -/
lemma Rec.tail (h : Rec a b c A D) (P : Par a b c) {r M : ℝ} (hr : 0 < r) {N : ℕ}
    (hQ : 2 * QQ (3 / 2 * r) ≤ (N + 1) ^ 2)
    (H : ∀ j < 4, |A (N + j)| * r ^ (N + j) ≤ M * r ^ 3 ∧ |D (N + j)| * r ^ (N + j) ≤ M * r ^ 3)
    (hU : U = A ∨ U = D) {k : ℕ} (hk : k ≤ 1) {w : ℂ} (hw : ‖w‖ ≤ r) :
    ‖Ser U k w - ∑ n ∈ Finset.range (N + 1), term U k w n‖ ≤ 11 * (N + 9) * M := by
  have M0 : 0 ≤ M := nonneg_of_mul_nonneg_left (le_trans (by positivity) (H 0 (by simp)).1) (pow_pos hr 3)
  have sc : ∀ j < 4, ∀ x : ℝ, |x| * r ^ (N + j) ≤ M * r ^ 3 →
      |x| * (3 / 2 * r) ^ (N + j) ≤ M * (3 / 2) ^ N * (3 / 2 * r) ^ 3 := fun j hj x hx =>
    calc _ = |x| * r ^ (N + j) * (3 / 2) ^ (N + j) := by rw [mul_pow]; /-> ⊢ |x| * ((3 / 2) ^ (N + j) * r ^ (N + j)) = |x| * r ^ (N + j) * (3 / 2) ^ (N + j) -/ ring
      _ ≤ M * r ^ 3 * (3 / 2) ^ (N + 3) :=
        mul_le_mul hx (pow_le_pow_right₀ (by norm_num) (by omega)) (by positivity) (by positivity)
      _ = _ := by ring
  have := h.decay' P (by positivity) hQ (fun j hj => ⟨sc j hj _ (H j hj).1, sc j hj _ (H j hj).2⟩) hU
  --> this : ∀ n ≥ N, |U (n + 3)| * (3 / 2 * r) ^ n ≤ 4 * (M * (3 / 2) ^ N)
  refine (tail_le (h.ent P hU) (x := 2 / 3) hk (by positivity) (fun n hn => this n (by omega))
    (by linarith) (by norm_num) le_rfl).trans ?_
  --> ⊢ 4 * ((↑(N + 1) + 8) * (4 * (M * (3 / 2) ^ N)) * (2 / 3) ^ (N + 1)) ≤ 11 * (↑N + 9) * M
  calc _ = 32 / 3 * (N + 9) * M * ((3 / 2) * (2 / 3)) ^ N := by rw [mul_pow]; push_cast; /-> ⊢ 4 * ((↑N + 1 + 8) * (4 * (M * (3 / 2) ^ N)) * (2 / 3) ^ (N + 1)) = 32 / 3 * (↑N + 9) * M * ((3 / 2) ^ N * (2 / 3) ^ N) -/ ring
    _ ≤ _ := by norm_num; gcongr; /-> ⊢ 32 / 3 ≤ 11 -/ norm_num

lemma Rec.small (h : Rec a b c A D) (P : Par a b c) {w : ℂ} (hw : ‖w‖ ≤ 1 / 1000000) :
    ‖Ser A 0 w - 1‖ ≤ 1 / 100 ∧ ‖Ser D 0 w‖ ≤ 1 / 100 := by
  have key : ∀ U, U = A ∨ U = D → ‖Ser U 0 w - U 3‖ ≤ 1 / 100 := fun U hU => by
    --> U : ℕ → ℝ;  hU : U = A ∨ U = D  ⊢ ‖Ser U 0 w - ↑(U 3)‖ ≤ 1 / 100
    have := h.decay' P (r := 1 / 20) (M := 1) (N := 0) (by norm_num) (by norm_num [QQ])
      (fun j hj => by interval_cases j <;> simp [h.a0, h.a3, h.d0]) hU
    --> this : ∀ n ≥ 0, |U (n + 3)| * (1 / 20) ^ n ≤ 4 * 1
    have := tail_le (h.ent P hU) (x := 1 / 50000) (K := 1) (w := w) zero_le_one (by norm_num)
      (fun n hn => this n (by omega)) (by linarith) (by norm_num) (by norm_num)
    --> this : ‖Ser U 0 w - ∑ n ∈ Finset.range 1, term U 0 w n‖ ≤ 4 * ((↑1 + 8) * (4 * 1) * (1 / 50000) ^ 1)
    norm_num [term] at this; /-> this : ‖Ser U 0 w - ↑(U 3)‖ ≤ 9 / 3125 -/ linarith
  exact ⟨by simpa [h.a3] using key A (.inl rfl), by simpa [h.d0] using key D (.inr rfl)⟩
end

end BF
end

/-! ## The phase of the recessive solution on the real axis -/
noncomputable section
namespace BF
open Complex Filter Topology Set MeasureTheory ComplexConjugate
open scoped Real

def qr (a b c w : ℝ) : ℝ := c * w + (b + a ^ 2 / 4) * w ^ 2 + a / 2 * w ^ 3 + w ^ 4 / 4
def Th (a b g w : ℝ) : ℝ := w ^ 2 / 4 + a * w / 2 + g + Real.arctan (4 * w) + b / 2 * Real.log (1 + 16 * w ^ 2)
def fq (a b w : ℝ) : ℝ := (w + a) * w / 2 + b
def nu (b w : ℝ) : ℝ := (4 * w - b) / (1 + 16 * w ^ 2)
def rot (x : ℝ) : ℂ := cexp ((-x : ℝ) * I)
def lip (x : ℝ) : ℝ := x ^ 2 / 2 + 2 * x + 5

@[simp] lemma rot_norm (x : ℝ) : ‖rot x‖ = 1 := norm_exp_ofReal_mul_I _

lemma rot_d {f : ℝ → ℝ} {f' t : ℝ} (h : HasDerivAt f f' t) :
    HasDerivAt (fun t => rot (f t)) (-f' * I * rot (f t)) t :=
  (h.fun_neg.ofReal_comp.mul_const I).cexp.congr_deriv (by rw [rot]; push_cast; /-> ⊢ cexp (-↑(f t) * I) * (-↑f' * I) = -↑f' * I * cexp (-↑(f t) * I) -/ ring)

lemma Th_d (a b g s t : ℝ) : HasDerivAt (fun t => Th a b g (s * Real.exp t))
    (fq a b (s * Real.exp t) + nu b (s * Real.exp t)) t := by
  have w := (Real.hasDerivAt_exp t).const_mul s
  --> w : HasDerivAt (fun y => s * rexp y) (s * rexp t) t
  refine ((((((w.fun_pow 2).div_const 4).fun_add ((w.const_mul a).div_const 2)).add_const g).fun_add
    (w.const_mul 4).arctan).fun_add (((((w.fun_pow 2).const_mul 16).const_add 1).log
    (by positivity)).const_mul (b / 2))).congr_deriv ?_
  --> ⊢ ↑2 * (s * rexp t) ^ (2 - 1) * (s * rexp t) / 4 + a * (s * rexp t) / 2 + 1 / (1 + (4 * (s * rexp t)) ^ 2) * (4 * (s * rexp t)) + b / 2 * (16 * (↑2 * (s * rexp t) ^ (2 - 1) * (s * rexp t)) / (1 + 16 * (s * rexp t) ^ 2)) = fq a b (s * rexp t) + nu b (s * rexp t)
  generalize s * Real.exp t = w
  --> w : ℝ
  --> ⊢ ↑2 * w ^ (2 - 1) * w / 4 + a * w / 2 + 1 / (1 + (4 * w) ^ 2) * (4 * w) + b / 2 * (16 * (↑2 * w ^ (2 - 1) * w) / (1 + 16 * w ^ 2)) = fq a b w + nu b w
  simp only [fq, nu]; push_cast; field_simp; /-> ⊢ w * (((2 ^ 2 * w + 4 * a) * (1 + w ^ 2 * 4 ^ 2) + 2 * 4 ^ 2) * (1 + w ^ 2 * 16) + 2 * w * 4 * (1 + w ^ 2 * 4 ^ 2) * b * 16) = 4 * (1 + w ^ 2 * 4 ^ 2) * ((1 + w ^ 2 * 16) * (w * (w + a) + 2 * b) + 2 * (w * 4 - b)) -/ ring

structure RS (a b c s : ℝ) (y Y : ℝ → ℂ) : Prop where
  hs : |s| = 1
  d1 : ∀ t, HasDerivAt y (Y t) t
  d2 : ∀ t, HasDerivAt Y (-qr a b c (s * Real.exp t) * y t) t

lemma fence {u v u' v' : ℝ → ℂ} {g g' : ℝ → ℝ} {t0 t1 N : ℝ} (du : ∀ t, HasDerivAt u (u' t) t)
    (dv : ∀ t, HasDerivAt v (v' t) t) (dg : ∀ t, HasDerivAt g (g' t) t) (g0 : ∀ t, 0 < g' t)
    (ht : t0 ≤ t1) (hu : ‖u t0‖ < N) (hv : ‖v t0‖ < N)
    (H : ∀ t ∈ Ico t0 t1, ∀ M, ‖u t‖ ≤ M → ‖v t‖ ≤ M → ‖u' t‖ ≤ g' t * M ∧ ‖v' t‖ ≤ g' t * M) :
    ‖u t1 - u t0‖ ≤ N * (Real.exp (g t1 - g t0) - 1) ∧ ‖v t1 - v t0‖ ≤ N * (Real.exp (g t1 - g t0) - 1) := by
  have d := fun t => ((du t).sub_const (u t0)).prodMk ((dv t).sub_const (v t0))
  --> d : ∀ (t : ℝ), HasDerivAt (fun x => (u x - u t0, v x - v t0)) (u' t, v' t) t
  refine norm_prod_le_iff.1 (image_norm_le_of_norm_deriv_right_lt_deriv_boundary
    (fun t _ => (d t).continuousAt.continuousWithinAt) (fun t _ => (d t).hasDerivWithinAt) (by simp)
    (fun t => ((((dg t).sub_const (g t0)).exp).sub_const 1).const_mul N) (fun t ht e => ?_) ⟨ht, le_rfl⟩)
  --> t : ℝ;  ht : t ∈ Ico t0 t1;  e : ‖(u t - u t0, v t - v t0)‖ = N * (rexp (g t - g t0) - 1)
  --> ⊢ ‖(u' t, v' t)‖ < N * (rexp (g t - g t0) * g' t)
  obtain ⟨e1, e2⟩ := norm_prod_le_iff.1 e.le
  --> e1 : ‖(u t - u t0, v t - v t0).1‖ ≤ N * (rexp (g t - g t0) - 1)
  --> e2 : ‖(u t - u t0, v t - v t0).2‖ ≤ N * (rexp (g t - g t0) - 1)
  have := H t ht (max ‖u t0‖ ‖v t0‖ + N * (Real.exp (g t - g t0) - 1))
    (by linarith [le_max_left ‖u t0‖ ‖v t0‖, norm_sub_norm_le (u t) (u t0)])
    (by linarith [le_max_right ‖u t0‖ ‖v t0‖, norm_sub_norm_le (v t) (v t0)])
  --> this : ‖u' t‖ ≤ g' t * (max ‖u t0‖ ‖v t0‖ + N * (rexp (g t - g t0) - 1)) ∧ ‖v' t‖ ≤ g' t * (max ‖u t0‖ ‖v t0‖ + N * (rexp (g t - g t0) - 1))
  refine (norm_prod_le_iff.2 this).trans_lt ?_
  --> ⊢ g' t * (max ‖u t0‖ ‖v t0‖ + N * (rexp (g t - g t0) - 1)) < N * (rexp (g t - g t0) * g' t)
  nlinarith [g0 t, max_lt hu hv]

section
variable {a b c s g : ℝ} {y Y : ℝ → ℂ}

def CellOK (e t0 t1 : ℝ) (p Q : ℂ) : Prop :=
  e + (max ‖p‖ (‖Q‖ / lip (Real.exp t1)) + 2 * e) * (Real.exp (2 * lip (Real.exp t1) * (t1 - t0)) - 1) < p.re

lemma RS.cell (h : RS a b c s y Y) (P : Par a b c) {e t0 t1 t : ℝ} {p Q : ℂ} (e0 : 0 < e)
    (hp : ‖y t0 * rot (Th a b g (s * Real.exp t0)) - p‖ ≤ e)
    (hQ : ‖Y t0 * rot (Th a b g (s * Real.exp t0)) - Q‖ ≤ e)
    (ok : CellOK e t0 t1 p Q) (h0 : t0 ≤ t) (h1 : t ≤ t1) : 0 < (y t * rot (Th a b g (s * Real.exp t))).re := by
  have bd : ∀ w : ℝ, |w| ≤ Real.exp t1 →
      |qr a b c w| ≤ lip (Real.exp t1) ^ 2 ∧ |fq a b w + nu b w| ≤ lip (Real.exp t1) := by
    intro w hw
    --> w : ℝ;  hw : |w| ≤ rexp t1
    have x0 := Real.exp_pos t1
    --> x0 : 0 < rexp t1
    generalize Real.exp t1 = x at *
    --> x : ℝ;  hw : |w| ≤ x;  x0 : 0 < x  ⊢ |qr a b c w| ≤ lip x ^ 2 ∧ |fq a b w + nu b w| ≤ lip x
    have := P.ha; have := P.hb; have := P.hc; have := P.hb'
    --> this✝² : |a| ≤ 3;  this✝¹ : |b| ≤ 2;  this✝ : |c| ≤ 6;  this : |b + a ^ 2 / 4| ≤ 17 / 4
    constructor
    --> ⊢ |qr a b c w| ≤ lip x ^ 2
    · refine ((abs_add_le _ _).trans (add_le_add (abs_add_three _ _ _) le_rfl)).trans ?_
      --> ⊢ |c * w| + |(b + a ^ 2 / 4) * w ^ 2| + |a / 2 * w ^ 3| + |w ^ 4 / 4| ≤ lip x ^ 2
      simp only [abs_mul, abs_div, abs_pow, Nat.abs_ofNat]
      --> ⊢ |c| * |w| + |b + a ^ 2 / 4| * |w| ^ 2 + |a| / 2 * |w| ^ 3 + |w| ^ 4 / 4 ≤ lip x ^ 2
      calc _ ≤ 6 * x + 17 / 4 * x ^ 2 + 3 / 2 * x ^ 3 + x ^ 4 / 4 := by gcongr
        _ ≤ _ := by rw [lip]; /-> ⊢ 6 * x + 17 / 4 * x ^ 2 + 3 / 2 * x ^ 3 + x ^ 4 / 4 ≤ (x ^ 2 / 2 + 2 * x + 5) ^ 2 -/ nlinarith [pow_pos x0 2, pow_pos x0 3]
    --> ⊢ |fq a b w + nu b w| ≤ lip x
    · have n : |nu b w| ≤ 3 := by
        rw [nu, abs_div, abs_of_pos (by positivity : 0 < 1 + 16 * w ^ 2), div_le_iff₀ (by positivity), abs_le]
        --> ⊢ -(3 * (1 + 16 * w ^ 2)) ≤ 4 * w - b ∧ 4 * w - b ≤ 3 * (1 + 16 * w ^ 2)
        constructor <;> nlinarith [abs_le.1 P.hb, sq_nonneg (4 * w - 1), sq_nonneg (4 * w + 1)]
      have : |w + a| ≤ x + 3 := (abs_add_le _ _).trans (by gcongr)
      refine (abs_add_three _ _ _).trans ?_
      --> ⊢ |(w + a) * w / 2| + |b| + |nu b w| ≤ lip x
      simp only [abs_mul, abs_div _ (2:ℝ), Nat.abs_ofNat]
      --> ⊢ |w + a| * |w| / 2 + |b| + |nu b w| ≤ lip x
      calc _ ≤ (x + 3) * x / 2 + 2 + 3 := by gcongr
        _ ≤ _ := by rw [lip]; /-> ⊢ (x + 3) * x / 2 + 2 + 3 ≤ x ^ 2 / 2 + 2 * x + 5 -/ linarith
  have L1 : 1 ≤ lip (Real.exp t1) := by rw [lip]; /-> ⊢ 1 ≤ rexp t1 ^ 2 / 2 + 2 * rexp t1 + 5 -/ nlinarith [Real.exp_pos t1]
  unfold CellOK at ok
  --> ok : e + (max ‖p‖ (‖Q‖ / lip (rexp t1)) + 2 * e) * (rexp (2 * lip (rexp t1) * (t1 - t0)) - 1) < p.re
  generalize lip (Real.exp t1) = L at *
  --> L : ℝ;  ok : e + (max ‖p‖ (‖Q‖ / L) + 2 * e) * (rexp (2 * L * (t1 - t0)) - 1) < p.re
  --> bd : ∀ (w : ℝ), |w| ≤ rexp t1 → |qr a b c w| ≤ L ^ 2 ∧ |fq a b w + nu b w| ≤ L;  L1 : 1 ≤ L
  have L0 : 0 < L := by linarith
  have Lc : (L : ℂ) ≠ 0 := by exact_mod_cast L0.ne'
  have r := fun t => rot_d (Th_d a b g s t)
  --> r : ∀ (t : ℝ), HasDerivAt (fun t => rot (Th a b g (s * rexp t))) (-↑(fq a b (s * rexp t) + nu b (s * rexp t)) * I * rot (Th a b g (s * rexp t))) t
  have := (fence (u := fun t => y t * rot (Th a b g (s * Real.exp t)))
    (v := fun t => Y t * rot (Th a b g (s * Real.exp t)) / L) (N := max ‖p‖ (‖Q‖ / L) + 2 * e)
    (fun t => (h.d1 t).mul (r t)) (fun t => ((h.d2 t).mul (r t)).div_const _)
    (fun t => (hasDerivAt_id' t).const_mul (2 * L)) (fun _ => by positivity) h0
    (by linarith [le_max_left ‖p‖ (‖Q‖ / L), (norm_sub_norm_le _ _).trans hp])
    (by
      --> ⊢ ‖Y t0 * rot (Th a b g (s * rexp t0)) / ↑L‖ < max ‖p‖ (‖Q‖ / L) + 2 * e
      rw [norm_div, norm_real, Real.norm_of_nonneg L0.le, div_lt_iff₀ L0]
      --> ⊢ ‖Y t0 * rot (Th a b g (s * rexp t0))‖ < (max ‖p‖ (‖Q‖ / L) + 2 * e) * L
      nlinarith [(div_le_iff₀ L0).1 (le_max_right ‖p‖ (‖Q‖ / L)), (norm_sub_norm_le _ _).trans hQ])
    fun x hx M m1 m2 => by
      --> x : ℝ;  hx : x ∈ Ico t0 t;  M : ℝ;  m1 : ‖y x * rot (Th a b g (s * rexp x))‖ ≤ M
      --> m2 : ‖Y x * rot (Th a b g (s * rexp x)) / ↑L‖ ≤ M
      --> ⊢ ‖Y x * rot (Th a b g (s * rexp x)) + y x * (-↑(fq a b (s * rexp x) + nu b (s * rexp x)) * I * rot (Th a b g (s * rexp x)))‖ ≤ 2 * L * 1 * M ∧ ‖(-↑(qr a b c (s * rexp x)) * y x * rot (Th a b g (s * rexp x)) + Y x * (-↑(fq a b (s * rexp x) + nu b (s * rexp x)) * I * rot (Th a b g (s * rexp x)))) / ↑L‖ ≤ 2 * L * 1 * M
      obtain ⟨b1, b2⟩ := bd (s * Real.exp x) (by simp [h.hs]; /-> ⊢ x ≤ t1 -/ linarith [hx.2])
      --> b1 : |qr a b c (s * rexp x)| ≤ L ^ 2;  b2 : |fq a b (s * rexp x) + nu b (s * rexp x)| ≤ L
      simp only [norm_div, norm_mul, rot_norm, mul_one, norm_real, Real.norm_of_nonneg L0.le,
        div_le_iff₀ L0] at m1 m2 ⊢
      --> m1 : ‖y x‖ ≤ M;  m2 : ‖Y x‖ ≤ M * L  ⊢ … ≤ 2 * L * M ∧ ‖… + …‖ ≤ 2 * L * M * L
      constructor <;> refine (norm_add_le _ _).trans ?_ <;>
        simp only [norm_mul, rot_norm, mul_one, norm_neg, norm_I, norm_real, Real.norm_eq_abs]
      --> ⊢ ‖Y x‖ + ‖y x‖ * |fq a b (s * rexp x) + nu b (s * rexp x)| ≤ 2 * L * M
      · nlinarith [mul_le_mul b2 m1 (norm_nonneg _) L0.le]
      --> ⊢ |qr a b c (s * rexp x)| * ‖y x‖ + ‖Y x‖ * |fq a b (s * rexp x) + nu b (s * rexp x)| ≤ 2 * L * M * L
      · nlinarith [mul_le_mul b2 m2 (norm_nonneg _) L0.le, mul_le_mul b1 m1 (norm_nonneg _) (sq_nonneg L)]).1
  --> this : ‖y t * rot (Th a b g (s * rexp t)) - y t0 * rot (Th a b g (s * rexp t0))‖ ≤ (max ‖p‖ (‖Q‖ / L) + 2 * e) * (rexp (2 * L * t - 2 * L * t0) - 1)
  have h2 := this.trans (show _ ≤ (max ‖p‖ (‖Q‖ / L) + 2 * e) * (Real.exp (2 * L * (t1 - t0)) - 1) by
    gcongr; /-> ⊢ 2 * L * t - 2 * L * t0 ≤ 2 * L * (t1 - t0) -/ nlinarith)
  --> h2 : ‖y t * rot (Th a b g (s * rexp t)) - y t0 * rot (Th a b g (s * rexp t0))‖ ≤ (max ‖p‖ (‖Q‖ / L) + 2 * e) * (rexp (2 * L * (t1 - t0)) - 1)
  have h3 := (abs_le.1 ((abs_re_le_norm _).trans h2)).1
  --> h3 : -((max ‖p‖ (‖Q‖ / L) + 2 * e) * (rexp (2 * L * (t1 - t0)) - 1)) ≤ (y t * rot (Th a b g (s * rexp t)) - y t0 * rot (Th a b g (s * rexp t0))).re
  have h4 := (abs_le.1 ((abs_re_le_norm _).trans hp)).1
  --> h4 : -e ≤ (y t0 * rot (Th a b g (s * rexp t0)) - p).re
  rw [sub_re] at h3 h4
  --> h3 : … ≤ (y t * rot (Th a b g (s * rexp t))).re - (y t0 * rot (Th a b g (s * rexp t0))).re
  --> h4 : -e ≤ (y t0 * rot (Th a b g (s * rexp t0))).re - p.re
  linarith

def FarOK (e T o : ℝ) (U V : ℂ) : Prop :=
  ‖V‖ + 2 * (e * (2 + |o|)) + 2 * ((max ‖U‖ ‖V‖ + 2 * (e * (2 + |o|))) * (Real.exp (8 / Real.exp T) - 1)) < U.im

lemma RS.far (h : RS a b c s y Y) (P : Par a b c) (hc : |c - a * b| ≤ 1) {e T o : ℝ} {p Q : ℂ} (e0 : 0 < e)
    (hT : 30 ≤ Real.exp T) (ho : o = fq a b (s * Real.exp T))
    (hp : ‖y T * rot (Th a b g (s * Real.exp T)) - p‖ ≤ e)
    (hQ : ‖Y T * rot (Th a b g (s * Real.exp T)) - Q‖ ≤ e)
    (ok : FarOK e T o (Q + (1 + o * I) * p) (Q + (1 + -o * I) * p)) :
    ∃ C, ∀ t, T ≤ t → 0 < (y t * rot (Th a b g (s * Real.exp t))).re ∧ ‖y t‖ * Real.exp t ≤ C := by
  set res : ℝ → ℝ → ℂ := fun k w => ⟨(c - a * b) * w + (1 - b ^ 2), k * (a * w / 2 + 2 * b)⟩ with hres
  set W : ℝ → ℝ → ℂ := fun k t => (Y t + (1 + (k * fq a b (s * Real.exp t) : ℝ) * I) * y t) *
    rot (k * Th a b g (s * Real.exp t)) * (Real.exp (T - t) : ℝ) with hW
  have d : ∀ k : ℝ, k ^ 2 = 1 → ∀ t, HasDerivAt (W k) (-(k * nu b (s * Real.exp t) * I * W k t +
      res k (s * Real.exp t) * y t * rot (k * Th a b g (s * Real.exp t)) * (Real.exp (T - t) : ℝ))) t := by
    intro k hk t
    --> k : ℝ;  hk : k ^ 2 = 1;  t : ℝ
    have w := (Real.hasDerivAt_exp t).const_mul s
    --> w : HasDerivAt (fun y => s * rexp y) (s * rexp t) t
    have f : HasDerivAt (fun t => fq a b (s * Real.exp t)) _ t := (((w.add_const a).fun_mul w).div_const 2).add_const b
    --> f : HasDerivAt (fun t => fq a b (s * rexp t)) ((s * rexp t * (s * rexp t) + (s * rexp t + a) * (s * rexp t)) / 2) t
    refine ((((h.d2 t).fun_add ((((f.const_mul k).ofReal_comp.mul_const I).const_add 1).fun_mul (h.d1 t))).fun_mul
      (rot_d ((Th_d a b g s t).const_mul k))).fun_mul ((hasDerivAt_id' t).const_sub T).exp.ofReal_comp).congr_deriv ?_
    have : (k * I) ^ 2 = -1 := by rw [mul_pow, ← ofReal_pow, hk]; simp
    simp only [hW, hres, mk_eq_add_mul_I]
    generalize s * Real.exp t = w
    --> w : ℝ  ⊢ (long)
    generalize rot _ = r
    --> r : ℂ  ⊢ (long)
    generalize Real.exp (T - t) = x
    --> x : ℝ
    --> ⊢ ((-↑(qr a b c w) * y t + (↑(k * ((w * w + (w + a) * w) / 2)) * I * y t + (1 + ↑(k * fq a b w) * I) * Y t)) * r + (Y t + (1 + ↑(k * fq a b w) * I) * y t) * (-↑(k * (fq a b w + nu b w)) * I * r)) * ↑x + (Y t + (1 + ↑(k * fq a b w) * I) * y t) * r * ↑(x * -1) = -(↑k * ↑(nu b w) * I * ((Y t + (1 + ↑(k * fq a b w) * I) * y t) * r * ↑x) + (↑((c - a * b) * w + (1 - b ^ 2)) + ↑(k * (a * w / 2 + 2 * b)) * I) * y t * r * ↑x)
    simp only [qr, fq]; push_cast
    linear_combination (-((w + a) * w / 2 + b) ^ 2 * y t * r * x) * this
  have bd : ∀ t, T ≤ t → 3 / 7 * Real.exp t ^ 2 ≤ fq a b (s * Real.exp t) ∧
      |nu b (s * Real.exp t)| ≤ 1 / Real.exp t ∧ ∀ k, |k| = 1 → ‖res k (s * Real.exp t)‖ ≤ 3 * Real.exp t := by
    intro t ht
    --> t : ℝ;  ht : T ≤ t
    have x0 : 30 ≤ Real.exp t := hT.trans (by gcongr)
    have hw : |s * Real.exp t| = Real.exp t := by simp [h.hs]
    generalize s * Real.exp t = w at *
    --> w : ℝ;  hw : |w| = rexp t
    --> ⊢ 3 / 7 * rexp t ^ 2 ≤ fq a b w ∧ |nu b w| ≤ 1 / rexp t ∧ ∀ (k : ℝ), |k| = 1 → ‖res k w‖ ≤ 3 * rexp t
    generalize Real.exp t = x at *
    --> x : ℝ;  x0 : 30 ≤ x;  hw : |w| = x
    --> ⊢ 3 / 7 * x ^ 2 ≤ fq a b w ∧ |nu b w| ≤ 1 / x ∧ ∀ (k : ℝ), |k| = 1 → ‖res k w‖ ≤ 3 * x
    have w2 : w ^ 2 = x ^ 2 := by rw [← hw, sq_abs]
    have aw : |a * w| ≤ 3 * x := by rw [abs_mul, hw]; gcongr; /-> ⊢ |a| ≤ 3 -/ exact P.ha
    have cw : |(c - a * b) * w| ≤ 1 * x := by rw [abs_mul, hw]; /-> ⊢ |c - a * b| * x ≤ 1 * x -/ gcongr
    obtain ⟨_, _⟩ := abs_le.1 aw; obtain ⟨_, _⟩ := abs_le.1 cw
    --> left✝¹ : -(3 * x) ≤ a * w;  right✝¹ : a * w ≤ 3 * x;  left✝ : -(1 * x) ≤ (c - a * b) * w
    --> right✝ : (c - a * b) * w ≤ 1 * x
    obtain ⟨_, _⟩ := abs_le.1 P.hb; obtain ⟨_, _⟩ := abs_le.1 hw.le
    --> left✝¹ : -2 ≤ b;  right✝¹ : b ≤ 2;  left✝ : -x ≤ w;  right✝ : w ≤ x
    refine ⟨by rw [fq]; nlinarith, ?_, fun k hk => (norm_le_abs_re_add_abs_im _).trans ?_⟩
    --> ⊢ |nu b w| ≤ 1 / x
    · have : |4 * w - b| ≤ 5 * x := abs_le.2 ⟨by linarith, by linarith⟩
      rw [nu, abs_div, abs_of_pos (by positivity : 0 < 1 + 16 * w ^ 2), div_le_div_iff₀ (by positivity) (by positivity)]
      --> ⊢ |4 * w - b| * x ≤ 1 * (1 + 16 * w ^ 2)
      nlinarith
    --> k : ℝ;  hk : |k| = 1  ⊢ |(res k w).re| + |(res k w).im| ≤ 3 * x
    · have : |(c - a * b) * w + (1 - b ^ 2)| ≤ x + 3 := abs_le.2 ⟨by nlinarith, by nlinarith [sq_nonneg b]⟩
      have : |a * w / 2 + 2 * b| ≤ 3 / 2 * x + 4 := abs_le.2 ⟨by linarith, by linarith⟩
      simp only [hres, abs_mul k, hk]; /-> ⊢ |(c - a * b) * w + (1 - b ^ 2)| + 1 * |a * w / 2 + 2 * b| ≤ 3 * x -/ linarith
  have nW : ∀ k t, ‖W k t‖ = ‖(Y t + (1 + (k * fq a b (s * Real.exp t) : ℝ) * I) * y t) *
    rot (Th a b g (s * Real.exp t)) * (Real.exp (T - t) : ℝ)‖ := fun k t => by simp only [hW, norm_mul, rot_norm]
  have rel : ∀ t, ∃ V, ‖V‖ = ‖W (-1) t‖ ∧ W 1 t - V =
      (2 * fq a b (s * Real.exp t) * Real.exp (T - t) : ℝ) * (y t * rot (Th a b g (s * Real.exp t))) * I :=
    fun t => ⟨_, (nW _ _).symm, by simp only [hW, one_mul]; push_cast; /-> t : ℝ  ⊢ (Y t + (1 + ↑(fq a b (s * rexp t)) * I) * y t) * rot (Th a b g (s * rexp t)) * cexp (↑T - ↑t) - (Y t + (1 + -1 * ↑(fq a b (s * rexp t)) * I) * y t) * rot (Th a b g (s * rexp t)) * cexp (↑T - ↑t) = 2 * ↑(fq a b (s * rexp t)) * cexp (↑T - ↑t) * (y t * rot (Th a b g (s * rexp t))) * I -/ ring⟩
  have ny : ∀ t, T ≤ t → ∀ M, ‖W 1 t‖ ≤ M → ‖W (-1) t‖ ≤ M →
      3 * Real.exp t * ‖y t‖ * Real.exp (T - t) ≤ 7 * M / Real.exp t := by
    intro t ht M m1 m2
    --> t : ℝ;  ht : T ≤ t;  M : ℝ;  m1 : ‖W 1 t‖ ≤ M;  m2 : ‖W (-1) t‖ ≤ M
    obtain ⟨V, v1, v2⟩ := rel t
    --> V : ℂ;  v1 : ‖V‖ = ‖W (-1) t‖
    --> v2 : W 1 t - V = ↑(2 * fq a b (s * rexp t) * rexp (T - t)) * (y t * rot (Th a b g (s * rexp t))) * I
    have h1 := norm_sub_le (W 1 t) V
    --> h1 : ‖W 1 t - V‖ ≤ ‖W 1 t‖ + ‖V‖
    simp only [v2, norm_mul, norm_I, rot_norm, norm_real, Real.norm_eq_abs, Real.abs_exp, abs_two] at h1
    --> h1 : 2 * |fq a b (s * rexp t)| * rexp (T - t) * (‖y t‖ * 1) * 1 ≤ ‖W 1 t‖ + ‖V‖
    have := mul_le_mul_of_nonneg_right ((bd t ht).1.trans (le_abs_self _)) (by positivity : 0 ≤ Real.exp (T - t) * ‖y t‖)
    --> this : 3 / 7 * rexp t ^ 2 * (rexp (T - t) * ‖y t‖) ≤ |fq a b (s * rexp t)| * (rexp (T - t) * ‖y t‖)
    rw [le_div_iff₀ (by positivity)]; /-> ⊢ 3 * rexp t * ‖y t‖ * rexp (T - t) * rexp t ≤ 7 * M -/ linarith
  have er : ∀ k : ℝ, |k| = 1 → ‖(Y T + (1 + (k * o : ℝ) * I) * y T) * rot (Th a b g (s * Real.exp T)) -
      (Q + (1 + (k * o : ℝ) * I) * p)‖ ≤ e * (2 + |o|) := by
    intro k hk
    --> k : ℝ;  hk : |k| = 1
    generalize rot _ = r at hp hQ
    --> r : ℂ;  hp : ‖y T * r - p‖ ≤ e;  hQ : ‖Y T * r - Q‖ ≤ e
    --> ⊢ ‖(Y T + (1 + ↑(k * o) * I) * y T) * r - (Q + (1 + ↑(k * o) * I) * p)‖ ≤ e * (2 + |o|)
    have : ‖1 + (k * o : ℝ) * I‖ ≤ 1 + |o| := (norm_add_le _ _).trans (by simp [hk])
    calc _ = ‖Y T * r - Q + (1 + (k * o : ℝ) * I) * (y T * r - p)‖ := by congr 1; /-> ⊢ (Y T + (1 + ↑(k * o) * I) * y T) * r - (Q + (1 + ↑(k * o) * I) * p) = Y T * r - Q + (1 + ↑(k * o) * I) * (y T * r - p) -/ ring
      _ ≤ e + (1 + |o|) * e := (norm_add_le _ _).trans (by rw [norm_mul]; /-> ⊢ ‖Y T * r - Q‖ + ‖1 + ↑(k * o) * I‖ * ‖y T * r - p‖ ≤ e + (1 + |o|) * e -/ gcongr)
      _ = _ := by ring
  have e1 : ‖W 1 T - (Q + (1 + o * I) * p)‖ ≤ e * (2 + |o|) := by simpa [hW, ← ho] using er 1 (by simp)
  have e2 : ‖W (-1) T‖ - ‖Q + (1 + -o * I) * p‖ ≤ e * (2 + |o|) := by
    simpa [hW, ← ho] using (norm_sub_norm_le _ _).trans (er (-1) (by simp))
  have E0 : 0 < e * (2 + |o|) := by positivity
  unfold FarOK at ok
  --> ok : ‖Q + (1 + -↑o * I) * p‖ + 2 * (e * (2 + |o|)) + 2 * ((max ‖Q + (1 + ↑o * I) * p‖ ‖Q + (1 + -↑o * I) * p‖ + 2 * (e * (2 + |o|))) * (rexp (8 / rexp T) - 1)) < (Q + (1 + ↑o * I) * p).im
  clear er nW
  generalize e * (2 + |o|) = E at *
  --> E : ℝ
  --> ok : ‖Q + (1 + -↑o * I) * p‖ + 2 * E + 2 * ((… + 2 * E) * (rexp (8 / rexp T) - 1)) < (Q + (1 + ↑o * I) * p).im
  --> e1 : ‖W 1 T - (Q + (1 + ↑o * I) * p)‖ ≤ E;  e2 : ‖W (-1) T‖ - ‖Q + (1 + -↑o * I) * p‖ ≤ E;  E0 : 0 < E
  generalize Q + (1 + o * I) * p = U at *
  --> U : ℂ
  --> ok : ‖Q + (1 + -↑o * I) * p‖ + 2 * E + 2 * ((max ‖U‖ ‖Q + (1 + -↑o * I) * p‖ + 2 * E) * (rexp (8 / rexp T) - 1)) < U.im
  --> e1 : ‖W 1 T - U‖ ≤ E
  generalize Q + (1 + -o * I) * p = V at *
  --> V : ℂ;  e2 : ‖W (-1) T‖ - ‖V‖ ≤ E
  --> ok : ‖V‖ + 2 * E + 2 * ((max ‖U‖ ‖V‖ + 2 * E) * (rexp (8 / rexp T) - 1)) < U.im
  obtain ⟨K, hK⟩ : ∃ K, K = (max ‖U‖ ‖V‖ + 2 * E) * (Real.exp (8 / Real.exp T) - 1) := ⟨_, rfl⟩
  rw [← hK] at ok
  --> ok : ‖V‖ + 2 * E + 2 * K < U.im
  refine ⟨7 * (‖W 1 T‖ + ‖W (-1) T‖ + K), fun t ht => ?_⟩
  --> t : ℝ;  ht : T ≤ t
  --> ⊢ 0 < (y t * rot (Th a b g (s * rexp t))).re ∧ ‖y t‖ * rexp t ≤ 7 * (‖W 1 T‖ + ‖W (-1) T‖ + K)
  obtain ⟨f1, f2⟩ := fence (g := fun t => -8 / Real.exp t) (g' := fun t => 8 / Real.exp t)
    (N := max ‖U‖ ‖V‖ + 2 * E) (d 1 (by simp)) (d (-1) (by simp))
    (fun t => ((hasDerivAt_const t (-8 : ℝ)).div (Real.hasDerivAt_exp t) (by positivity)).congr_deriv (by field_simp; /-> ht : T ≤ t✝  ⊢ 0 - -8 = 8 -/ ring))
    (fun _ => by positivity) ht (by linarith [le_max_left ‖U‖ ‖V‖, (norm_sub_norm_le _ _).trans e1])
    (by linarith [le_max_right ‖U‖ ‖V‖]) fun x hx M m1 m2 => by
      --> x : ℝ;  hx : x ∈ Ico T t;  M : ℝ;  m1 : ‖W 1 x‖ ≤ M;  m2 : ‖W (-1) x‖ ≤ M
      --> ⊢ ‖-(↑1 * ↑(nu b (s * rexp x)) * I * W 1 x + res 1 (s * rexp x) * y x * rot (1 * Th a b g (s * rexp x)) * ↑(rexp (T - x)))‖ ≤ 8 / rexp x * M ∧ ‖-(↑(-1) * ↑(nu b (s * rexp x)) * I * W (-1) x + res (-1) (s * rexp x) * y x * rot (-1 * Th a b g (s * rexp x)) * ↑(rexp (T - x)))‖ ≤ 8 / rexp x * M
      obtain ⟨-, b2, b3⟩ := bd x hx.1
      --> b2 : |nu b (s * rexp x)| ≤ 1 / rexp x;  b3 : ∀ (k : ℝ), |k| = 1 → ‖res k (s * rexp x)‖ ≤ 3 * rexp x
      have n := ny x hx.1 M m1 m2
      --> n : 3 * rexp x * ‖y x‖ * rexp (T - x) ≤ 7 * M / rexp x
      have b4 := b3 1 (by simp)
      --> b4 : ‖res 1 (s * rexp x)‖ ≤ 3 * rexp x
      have b5 := b3 (-1) (by simp)
      --> b5 : ‖res (-1) (s * rexp x)‖ ≤ 3 * rexp x
      constructor <;> rw [norm_neg] <;> refine (norm_add_le _ _).trans ?_ <;>
        simp only [norm_mul, rot_norm, mul_one, norm_I, norm_real, Real.norm_eq_abs, abs_neg, abs_one, one_mul,
          Real.abs_exp] <;>
        calc _ ≤ 1 / Real.exp x * M + 3 * Real.exp x * ‖y x‖ * Real.exp (T - x) := by gcongr
          _ ≤ 1 / Real.exp x * M + 7 * M / Real.exp x := by gcongr
          _ = _ := by ring
  --> f1 : ‖W 1 t - W 1 T‖ ≤ (max ‖U‖ ‖V‖ + 2 * E) * (rexp (-8 / rexp t - -8 / rexp T) - 1)
  --> f2 : ‖W (-1) t - W (-1) T‖ ≤ (max ‖U‖ ‖V‖ + 2 * E) * (rexp (-8 / rexp t - -8 / rexp T) - 1)
  have le : (max ‖U‖ ‖V‖ + 2 * E) * (Real.exp (-8 / Real.exp t - -8 / Real.exp T) - 1) ≤ K := by
    rw [hK]; gcongr
    --> ⊢ -8 / rexp t - -8 / rexp T ≤ 8 / rexp T
    simp [neg_div]; /-> ⊢ 0 ≤ 8 / rexp t -/ positivity
  replace f1 := f1.trans le
  --> f1 : ‖W 1 t - W 1 T‖ ≤ K
  replace f2 := (norm_sub_norm_le _ _).trans (f2.trans le)
  --> f2 : ‖W (-1) t‖ - ‖W (-1) T‖ ≤ K
  constructor
  --> ⊢ 0 < (y t * rot (Th a b g (s * rexp t))).re
  · obtain ⟨V', v1, v2⟩ := rel t
    --> V' : ℂ;  v1 : ‖V'‖ = ‖W (-1) t‖
    --> v2 : W 1 t - V' = ↑(2 * fq a b (s * rexp t) * rexp (T - t)) * (y t * rot (Th a b g (s * rexp t))) * I
    have h1 := congrArg im v2
    --> h1 : (W 1 t - V').im = (↑(2 * fq a b (s * rexp t) * rexp (T - t)) * (y t * rot (Th a b g (s * rexp t))) * I).im
    have h3 := (abs_le.1 ((abs_im_le_norm _).trans f1)).1
    --> h3 : -K ≤ (W 1 t - W 1 T).im
    have h4 := (abs_le.1 ((abs_im_le_norm _).trans e1)).1
    --> h4 : -E ≤ (W 1 T - U).im
    rw [sub_im] at h1 h3 h4
    --> h1 : (W 1 t).im - V'.im = (↑(2 * fq a b (s * rexp t) * rexp (T - t)) * (y t * rot (Th a b g (s * rexp t))) * I).im
    --> h3 : -K ≤ (W 1 t).im - (W 1 T).im;  h4 : -E ≤ (W 1 T).im - U.im
    rw [mul_I_im, re_ofReal_mul] at h1
    --> h1 : (W 1 t).im - V'.im = 2 * fq a b (s * rexp t) * rexp (T - t) * (y t * rot (Th a b g (s * rexp t))).re
    have : 0 < fq a b (s * Real.exp t) := lt_of_lt_of_le (by positivity) (bd t ht).1
    exact pos_of_mul_pos_right (lt_of_lt_of_eq (by linarith [im_le_norm V']) h1) (by positivity)
  --> ⊢ ‖y t‖ * rexp t ≤ 7 * (‖W 1 T‖ + ‖W (-1) T‖ + K)
  · have := ny t ht (‖W 1 T‖ + ‖W (-1) T‖ + K) (by linarith [(norm_sub_norm_le _ _).trans f1, norm_nonneg (W (-1) T)])
      (by linarith [norm_nonneg (W 1 T)])
    --> this : 3 * rexp t * ‖y t‖ * rexp (T - t) ≤ 7 * (‖W 1 T‖ + ‖W (-1) T‖ + K) / rexp t
    rw [le_div_iff₀ (by positivity), mul_assoc, ← Real.exp_add, sub_add_cancel] at this
    --> this : 3 * rexp t * ‖y t‖ * rexp T ≤ 7 * (‖W 1 T‖ + ‖W (-1) T‖ + K)
    nlinarith [(by positivity : 0 ≤ ‖y t‖ * Real.exp t)]

lemma near_zero (P : Par a b c) (hg : Real.cos g ≤ -1 / 4) {t w : ℝ} (ht : t ≤ -60) (hw : |w| ≤ 1 / 1000000)
    {u v m : ℂ} (hu : ‖u - 1‖ ≤ 1 / 100) (hv : ‖v‖ ≤ 1 / 100) (hm : ‖m‖ ≤ 8) :
    0 < ((u * (t + m) + v) * rot (Th a b g w)).re := by
  have w2 : w ^ 2 ≤ (1 / 1000000) ^ 2 := by rw [← sq_abs]; /-> ⊢ |w| ^ 2 ≤ (1 / 1000000) ^ 2 -/ gcongr
  have aw : |a * w| ≤ 3 * (1 / 1000000) := by rw [abs_mul]; gcongr; exact P.ha
  have at' : |Real.arctan (4 * w)| ≤ 4 * |w| := by
    have := convex_univ.norm_image_sub_le_of_norm_hasDerivWithin_le (C := 1)
      (fun x _ => (Real.hasDerivAt_arctan' x).hasDerivWithinAt) (fun x _ => by
        --> x : ℝ;  x✝ : x ∈ univ  ⊢ ‖(1 + x ^ 2)⁻¹‖ ≤ 1
        rw [Real.norm_of_nonneg (by positivity)]; /-> ⊢ (1 + x ^ 2)⁻¹ ≤ 1 -/ exact inv_le_one_of_one_le₀ (by nlinarith))
      (mem_univ 0) (mem_univ (4 * w))
    --> this : ‖Real.arctan (4 * w) - Real.arctan 0‖ ≤ 1 * ‖4 * w - 0‖
    simpa using this
  have lg : |b * Real.log (1 + 16 * w ^ 2)| ≤ 2 * (1 + 16 * w ^ 2 - 1) := by
    rw [abs_mul, abs_of_nonneg (Real.log_nonneg (by nlinarith))]
    --> ⊢ |b| * Real.log (1 + 16 * w ^ 2) ≤ 2 * (1 + 16 * w ^ 2 - 1)
    exact mul_le_mul P.hb (Real.log_le_sub_one_of_pos (by positivity)) (Real.log_nonneg (by nlinarith)) (by simp)
  have th : |Th a b g w - g| ≤ 1 / 100 := by
    obtain ⟨_, _⟩ := abs_le.1 aw; obtain ⟨_, _⟩ := abs_le.1 at'; obtain ⟨_, _⟩ := abs_le.1 lg
    --> left✝² : -(3 * (1 / 1000000)) ≤ a * w;  right✝² : a * w ≤ 3 * (1 / 1000000)
    --> left✝¹ : -(4 * |w|) ≤ Real.arctan (4 * w);  right✝¹ : Real.arctan (4 * w) ≤ 4 * |w|
    --> left✝ : -(2 * (1 + 16 * w ^ 2 - 1)) ≤ b * Real.log (1 + 16 * w ^ 2)
    --> right✝ : b * Real.log (1 + 16 * w ^ 2) ≤ 2 * (1 + 16 * w ^ 2 - 1)
    rw [Th, abs_le]; /-> ⊢ -(1 / 100) ≤ w ^ 2 / 4 + a * w / 2 + g + Real.arctan (4 * w) + b / 2 * Real.log (1 + 16 * w ^ 2) - g ∧ w ^ 2 / 4 + a * w / 2 + g + Real.arctan (4 * w) + b / 2 * Real.log (1 + 16 * w ^ 2) - g ≤ 1 / 100 -/ constructor <;> linarith [sq_nonneg w]
  have cs : (rot (Th a b g w)).re ≤ -24 / 100 := by
    rw [rot, exp_ofReal_mul_I_re, Real.cos_neg]
    --> ⊢ Real.cos (Th a b g w) ≤ -24 / 100
    linarith [(abs_le.1 ((Real.abs_cos_sub_cos_le _ _).trans th)).2]
  have rn := rot_norm (Th a b g w)
  --> rn : ‖rot (Th a b g w)‖ = 1
  generalize rot _ = r at *
  --> r : ℂ;  cs : r.re ≤ -24 / 100;  rn : ‖r‖ = 1  ⊢ 0 < ((u * (↑t + m) + v) * r).re
  have : (u * (t + m) + v) * r = t * (r + (u - 1) * r) + (u - 1) * m * r + m * r + v * r := by ring
  have l : ∀ x, (x * r).re ≤ ‖x‖ ∧ -‖x‖ ≤ (x * r).re := fun x =>
    (abs_le.1 ((abs_re_le_norm _).trans (by simp [rn]))).symm
  have : ‖(u - 1) * m‖ ≤ 1 / 100 * 8 := by rw [norm_mul]; /-> ⊢ ‖u - 1‖ * ‖m‖ ≤ 1 / 100 * 8 -/ gcongr
  simp only [*, add_re, re_ofReal_mul]
  --> ⊢ 0 < t * (r.re + ((u - 1) * r).re) + ((u - 1) * m * r).re + (m * r).re + (v * r).re
  nlinarith [(l (u - 1)).1, (l ((u - 1) * m)).2, (l m).2, (l v).2]
end

/-! ## The bounds from the two recessive solutions -/

def Edge (z : ℂ) : Prop := z.im = 0 ∨ z.im = π

lemma edge_log (w : ℝ) : Edge (log w) := by
  rw [Edge, log_im]
  --> ⊢ (↑w).arg = 0 ∨ (↑w).arg = π
  exact (le_or_gt 0 w).imp arg_ofReal_of_nonneg arg_ofReal_of_neg

lemma bd_of {a : ℝ} {g : ℂ → ℂ} {X : ℝ → ℂ} (hg : Nice g) (h : ∀ p, p ≠ a → X p = g (log (p - a : ℝ))) : Bd a X := by
  have hpi := Real.pi_pos
  --> hpi : 0 < π
  refine ⟨g, hg, fun t => ⟨?_, ?_⟩⟩ <;> rw [h _ (by simp)] <;> congr 1
  --> t : ℝ  ⊢ log ↑(a + rexp t - a) = ↑t
  · rw [add_sub_cancel_left, ofReal_exp, log_exp] <;> simp [hpi, hpi.le]
  --> t : ℝ  ⊢ log ↑(a - rexp t - a) = ↑t + ↑π * I
  · rw [show ((a - Real.exp t - a : ℝ) : ℂ) = cexp (t + π * I) by simp, log_exp] <;> simp [hpi]

lemma edge_l2 {y : ℂ → ℂ} (c : Continuous y) {C : ℝ}
    (h : ∀ z, Edge z → ‖y z‖ ≤ C * Real.exp (-z.re / 4) ∧ ‖y z‖ ≤ C * Real.exp (-z.re)) :
    Integrable fun w : ℝ => ‖y (log w)‖ ^ 2 := by
  have key : ∀ s : ℝ, |s| = 1 → IntegrableOn (fun w : ℝ => ‖y (log (s * w : ℝ))‖ ^ 2) (Ioi 0) := by
    intro s hs
    --> s : ℝ;  hs : |s| = 1
    have me : Measurable fun w : ℝ => ‖y (log (s * w : ℝ))‖ ^ 2 :=
      ((c.measurable.comp (measurable_log.comp (by fun_prop))).norm).pow_const 2
    have b : ∀ w : ℝ, 0 < w → ∀ k : ℝ, ‖y (log (s * w : ℝ))‖ ≤ C * Real.exp (-(log (s * w : ℝ)).re / k) →
        ‖‖y (log (s * w : ℝ))‖ ^ 2‖ ≤ C ^ 2 * w ^ (-2 / k) := fun w hw k hk => by
      --> w : ℝ;  hw : 0 < w;  k : ℝ;  hk : ‖y (log ↑(s * w))‖ ≤ C * rexp (-(log ↑(s * w)).re / k)
      --> ⊢ ‖‖y (log ↑(s * w))‖ ^ 2‖ ≤ C ^ 2 * w ^ (-2 / k)
      rw [norm_pow, norm_norm]
      --> ⊢ ‖y (log ↑(s * w))‖ ^ 2 ≤ C ^ 2 * w ^ (-2 / k)
      refine (pow_le_pow_left₀ (by positivity) hk 2).trans_eq ?_
      --> ⊢ (C * rexp (-(log ↑(s * w)).re / k)) ^ 2 = C ^ 2 * w ^ (-2 / k)
      rw [log_re, norm_real, Real.norm_eq_abs, abs_mul, hs, one_mul, abs_of_pos hw, Real.rpow_def_of_pos hw, mul_pow,
        ← Real.exp_nat_mul]
      --> ⊢ C ^ 2 * rexp (↑2 * (-Real.log w / k)) = C ^ 2 * rexp (Real.log w * (-2 / k))
      congr 2; push_cast; /-> ⊢ 2 * (-Real.log w / k) = Real.log w * (-2 / k) -/ ring
    rw [← Ioc_union_Ioi_eq_Ioi zero_le_one]
    --> ⊢ IntegrableOn (fun w => ‖y (log ↑(s * w))‖ ^ 2) (Ioc 0 1 ∪ Ioi 1) volume
    refine .union ?_ ?_
    --> ⊢ IntegrableOn (fun w => ‖y (log ↑(s * w))‖ ^ 2) (Ioc 0 1) volume
    · exact ((intervalIntegral.intervalIntegrable_rpow' (r := -2 / 4) (a := 0) (b := 1) (by norm_num)).1.const_mul
        (C ^ 2)).mono' me.aestronglyMeasurable
        ((ae_restrict_mem measurableSet_Ioc).mono fun w hw => b w hw.1 4 (h _ (edge_log _)).1)
    --> ⊢ IntegrableOn (fun w => ‖y (log ↑(s * w))‖ ^ 2) (Ioi 1) volume
    · exact ((integrableOn_Ioi_rpow_of_lt (a := -2 / 1) (by norm_num) one_pos).const_mul
        (C ^ 2)).mono' me.aestronglyMeasurable ((ae_restrict_mem measurableSet_Ioi).mono fun w hw =>
          b w (one_pos.trans hw) 1 (by rw [div_one]; /-> w : ℝ;  hw : w ∈ Ioi 1  ⊢ ‖y (log ↑(s * w))‖ ≤ C * rexp (-(log ↑(s * w)).re) -/ exact (h _ (edge_log _)).2))
  have k1 := key 1 (by simp)
  --> k1 : IntegrableOn (fun w => ‖y (log ↑(1 * w))‖ ^ 2) (Ioi 0) volume
  have k2 := key (-1) (by simp)
  --> k2 : IntegrableOn (fun w => ‖y (log ↑(-1 * w))‖ ^ 2) (Ioi 0) volume
  rw [← neg_zero] at k2
  --> k2 : IntegrableOn (fun w => ‖y (log ↑(-1 * w))‖ ^ 2) (Ioi (-0)) volume
  have k3 := k2.comp_neg_Iio
  --> k3 : IntegrableOn (fun x => ‖y (log ↑(-1 * -x))‖ ^ 2) (Iio 0) volume
  simp only [one_mul, neg_mul_neg] at k1 k3
  --> k1 : IntegrableOn (fun w => ‖y (log ↑w)‖ ^ 2) (Ioi 0) volume
  --> k3 : IntegrableOn (fun x => ‖y (log ↑x)‖ ^ 2) (Iio 0) volume
  rw [← integrableOn_univ, ← Iio_union_Ici (a := 0)]
  --> ⊢ IntegrableOn (fun w => ‖y (log ↑w)‖ ^ 2) (Iio 0 ∪ Ici 0) volume
  exact k3.union ((integrableOn_Ici_iff_integrableOn_Ioi).2 k1)

lemma Ser_real (U : ℕ → ℝ) (k : ℕ) (w : ℝ) : ∃ x : ℝ, Ser U k w = x :=
  ⟨∑' n : ℕ, n ^ k * U (n + 3) * w ^ n, by rw [ofReal_tsum]; /-> ⊢ Ser U k ↑w = ∑' (a : ℕ), ↑(↑a ^ k * U (a + 3) * w ^ a) -/ simp [Ser, term]⟩

lemma core {a b c g : ℝ} {A D : ℕ → ℝ} (h : Rec a b c A D) (P : Par a b c) (ha : a = leastMomentum)
    {m m' : ℂ} (n1 : Nice fun z => yy A D m z * ph a z) (n2 : Nice fun z => yy A D m' z / ph a z)
    {x l e d : ℝ} (hm : ‖m - (x - π * (1 + l) * I)‖ ≤ e) (hm' : ‖m' - (x - π * (1 - l) * I)‖ ≤ e)
    (l1 : l ≤ 1) (d0 : 0 < d) (dl : 2 * d ≤ l) (ed : 2 * e ≤ d * l)
    (pos : ∀ z, Edge z → 0 < (yy A D m z * rot (Th a b g (cexp z).re)).re)
    (dec : ∃ C T, ∀ z, Edge z → T ≤ z.re → ‖yy A D m z‖ * Real.exp z.re ≤ C) :
    Claim (-(l + 2 * d)) ∧ ¬Claim (-(l - 2 * d)) := by
  have hpi := Real.pi_pos
  --> hpi : 0 < π
  have l0 : 0 < l := by linarith
  have dy : ∀ m, Differentiable ℂ (yy A D m) := fun m z => ((h.sol P m).d1 z).differentiableAt
  obtain ⟨C, C0, hC⟩ : ∃ C, 0 ≤ C ∧ ∀ z, Edge z → ‖yy A D m z‖ ≤ C * Real.exp (-z.re / 4) ∧
      ‖yy A D m z‖ ≤ C * Real.exp (-z.re) := by
    obtain ⟨C, T, H⟩ := dec
    --> C T : ℝ;  H : ∀ (z : ℂ), Edge z → T ≤ z.re → ‖yy A D m z‖ * rexp z.re ≤ C
    obtain ⟨C', c0, H'⟩ := h.loc P m |T|
    --> C' : ℝ;  c0 : 0 ≤ C'
    --> H' : ∀ (z : ℂ), 0 ≤ z.im → z.im ≤ π → z.re ≤ |T| → ‖yy A D m z‖ ≤ C' * rexp (-z.re / 4)
    refine ⟨|C| + C' * Real.exp |T|, by positivity, fun z hz => ?_⟩
    --> z : ℂ;  hz : Edge z
    --> ⊢ ‖yy A D m z‖ ≤ (|C| + C' * rexp |T|) * rexp (-z.re / 4) ∧ ‖yy A D m z‖ ≤ (|C| + C' * rexp |T|) * rexp (-z.re)
    have T0 := abs_nonneg T
    --> T0 : 0 ≤ |T|
    rcases le_total z.re |T| with hT | hT
    --> hT : z.re ≤ |T|
    · have := H' z (by rcases hz with h | h <;> linarith) (by rcases hz with h | h <;> linarith) hT
      --> this : ‖yy A D m z‖ ≤ C' * rexp (-z.re / 4)
      constructor <;> rw [add_mul, mul_assoc, ← Real.exp_add] <;>
        exact le_add_of_nonneg_of_le (by positivity) (this.trans (by gcongr; linarith))
    --> hT : |T| ≤ z.re
    · have := (H z hz ((le_abs_self T).trans hT)).trans (le_abs_self C)
      --> this : ‖yy A D m z‖ * rexp z.re ≤ |C|
      rw [← le_mul_inv_iff₀ (by positivity), ← Real.exp_neg] at this
      --> this : ‖yy A D m z‖ ≤ |C| * rexp (-z.re)
      constructor <;> rw [add_mul] <;> refine le_add_of_le_of_nonneg (this.trans ?_) (by positivity)
      --> ⊢ |C| * rexp (-z.re) ≤ |C| * rexp (-z.re / 4)
      · gcongr; /-> ⊢ -z.re ≤ -z.re / 4 -/ linarith
      --> ⊢ |C| * rexp (-z.re) ≤ |C| * rexp (-z.re)
      · rfl
  set kf : ℂ → ℂ := fun w => cexp (-g * I + (1 - b * I) * log (1 - 4 * I * w)) with hkf
  have kre : ∀ w : ℂ, 0 ≤ w.im → 0 < (1 - 4 * I * w).re := fun w hw => by simp; /-> w : ℂ;  hw : 0 ≤ w.im  ⊢ 0 < 1 + 4 * w.im -/ linarith
  have kb : ∀ w : ℂ, 0 ≤ w.im → ‖kf w‖ ≤ (1 + 4 * ‖w‖) * Real.exp (2 * π) := fun w hw => by
    --> w : ℂ;  hw : 0 ≤ w.im  ⊢ ‖kf w‖ ≤ (1 + 4 * ‖w‖) * rexp (2 * π)
    have : (-g * I + (1 - b * I) * log (1 - 4 * I * w)).re = Real.log ‖1 - 4 * I * w‖ + b * arg (1 - 4 * I * w) := by
      simp [log_re, log_im]
    rw [hkf, norm_exp, this, Real.exp_add, Real.exp_log ((kre w hw).trans_le (re_le_norm _))]
    --> ⊢ ‖1 - 4 * I * w‖ * rexp (b * (1 - 4 * I * w).arg) ≤ (1 + 4 * ‖w‖) * rexp (2 * π)
    gcongr ?_ * Real.exp ?_
    --> ⊢ ‖1 - 4 * I * w‖ ≤ 1 + 4 * ‖w‖
    · exact (norm_sub_le _ _).trans (by simp)
    --> ⊢ b * (1 - 4 * I * w).arg ≤ 2 * π
    · exact (le_abs_self _).trans (by rw [abs_mul]; gcongr; /-> ⊢ |b| ≤ 2 -/ exacts [P.hb, abs_arg_le_pi _])
  have kd : ∀ z : ℂ, 0 ≤ z.im → z.im ≤ π → DifferentiableAt ℂ (fun z => kf (cexp z)) z := fun z h0 h1 =>
    (((DifferentiableAt.clog (f := fun z => 1 - 4 * I * cexp z) (by fun_prop) (.inl (kre _ (exp_up h0 h1)))).const_mul _).const_add _).cexp
  have nk : Nice fun z => kf (cexp z) := ⟨fun z hz => (kd z hz.1 hz.2).continuousAt.continuousWithinAt,
    fun z hz => (kd z hz.1.le hz.2.le).differentiableWithinAt, 5 * Real.exp (2 * π), 1, by positivity, by simp,
    fun z h0 h1 => (kb _ (exp_up h0 h1)).trans (by
      --> z : ℂ;  h0 : 0 ≤ z.im;  h1 : z.im ≤ π
      --> ⊢ (1 + 4 * ‖cexp z‖) * rexp (2 * π) ≤ 5 * rexp (2 * π) * rexp (1 * |z.re|)
      rw [mul_right_comm, one_mul, norm_exp]; gcongr
      --> ⊢ 1 + 4 * rexp z.re ≤ 5 * rexp |z.re|
      linarith [Real.one_le_exp (abs_nonneg z.re), Real.exp_le_exp.2 (le_abs_self z.re)])⟩
  have eim : ∀ z, Edge z → (cexp z).im = 0 := fun z hz => by rcases hz with h | h <;> simp [exp_im, h]
  have ere : ∀ z, Edge z → ∃ w : ℝ, cexp z = w := fun z hz => ⟨(cexp z).re, Complex.ext rfl (eim z hz)⟩
  have fpos : ∀ z, Edge z → 0 < (yy A D m z * ph a z * kf (cexp z)).re := fun z hz => by
    --> z : ℂ;  hz : Edge z  ⊢ 0 < (yy A D m z * ph a z * kf (cexp z)).re
    obtain ⟨w, hw⟩ := ere z hz
    --> w : ℝ;  hw : cexp z = ↑w
    have p := pos z hz
    --> p : 0 < (yy A D m z * rot (Th a b g (cexp z).re)).re
    rw [hw, ofReal_re] at p
    --> p : 0 < (yy A D m z * rot (Th a b g w)).re
    have k1 : 0 < (1 - 4 * I * w).re := kre w (by simp)
    have lg : log (1 - 4 * I * w) = ⟨Real.log (1 + 16 * w ^ 2) / 2, -Real.arctan (4 * w)⟩ := by
      apply Complex.ext
      --> ⊢ (log (1 - 4 * I * ↑w)).re = { re := Real.log (1 + 16 * w ^ 2) / 2, im := -Real.arctan (4 * w) }.re
      · rw [log_re, norm_def, Real.log_sqrt (normSq_nonneg _)]; simp [normSq_apply]; /-> ⊢ Real.log (1 + 4 * w * (4 * w)) = Real.log (1 + 16 * w ^ 2) -/ ring_nf
      --> ⊢ (log (1 - 4 * I * ↑w)).im = { re := Real.log (1 + 16 * w ^ 2) / 2, im := -Real.arctan (4 * w) }.im
      · have := abs_lt.1 (abs_arg_lt_pi_div_two_iff.2 (.inl k1))
        --> this : -(π / 2) < (1 - 4 * I * ↑w).arg ∧ (1 - 4 * I * ↑w).arg < π / 2
        rw [log_im, ← Real.arctan_tan this.1 this.2, tan_arg]; /-> ⊢ Real.arctan ((1 - 4 * I * ↑w).im / (1 - 4 * I * ↑w).re) = … -/ simp
    have : ph a z * kf w = rot (Th a b g w) * Real.exp (Real.log (1 + 16 * w ^ 2) / 2 - b * Real.arctan (4 * w)) := by
      simp only [ph, hkf, hw, lg, rot, ofReal_exp, ← exp_add, Th]
      --> ⊢ cexp (-I * (↑w ^ 2 / 4 + ↑a * ↑w / 2) + (-↑g * I + (1 - ↑b * I) * { re := Real.log (1 + 16 * w ^ 2) / 2, im := -Real.arctan (4 * w) })) = cexp (↑(-(w ^ 2 / 4 + a * w / 2 + g + Real.arctan (4 * w) + b / 2 * Real.log (1 + 16 * w ^ 2))) * I + ↑…)
      generalize Real.log _ = u
      --> u : ℝ
      --> ⊢ cexp (-I * (↑w ^ 2 / 4 + ↑a * ↑w / 2) + (-↑g * I + (1 - ↑b * I) * { re := u / 2, im := -Real.arctan (4 * w) })) = cexp (↑(-(… + b / 2 * u)) * I + ↑(u / 2 - b * Real.arctan (4 * w)))
      generalize Real.arctan _ = v
      --> v : ℝ
      --> ⊢ cexp (-I * (↑w ^ 2 / 4 + ↑a * ↑w / 2) + (-↑g * I + (1 - ↑b * I) * { re := u / 2, im := -v })) = cexp (↑(-(w ^ 2 / 4 + a * w / 2 + g + v + b / 2 * u)) * I + ↑(u / 2 - b * v))
      congr 1
      --> ⊢ -I * (↑w ^ 2 / 4 + ↑a * ↑w / 2) + … = … + ↑(u / 2 - b * v)
      apply Complex.ext <;> simp [sq]
      --> ⊢ -(a * w / 2) + -(w * w / 4) + (-g + (-v + -(b * (u / 2)))) = -(b / 2 * u) + (-v + (-g + (-(a * w / 2) + -(w * w / 4))))
      ring
    rw [hw, mul_assoc, this, ← mul_assoc, re_mul_ofReal]; /-> ⊢ 0 < (yy A D m z * rot (Th a b g w)).re * rexp (Real.log (1 + 16 * w ^ 2) / 2 - b * Real.arctan (4 * w)) -/ positivity
  have fnn := (n1.mul nk).re_nonneg (4 * C * Real.exp (2 * π)) (by positivity) fun t z hz => by
    --> t : ℝ;  z : ℂ;  hz : z = ↑t ∨ z = ↑t + ↑π * I
    --> ⊢ ‖yy A D m z * ph a z * kf (cexp z)‖ ≤ 4 * C * rexp (2 * π) * (1 + rexp (-t / 4)) ∧ 0 < (yy A D m z * ph a z * kf (cexp z)).re
    obtain ⟨ez, rfl⟩ : Edge z ∧ z.re = t := by rcases hz with rfl | rfl <;> simp [Edge]
    --> ⊢ ‖yy A D m z * ph a z * kf (cexp z)‖ ≤ 4 * C * rexp (2 * π) * (1 + rexp (-z.re / 4)) ∧ …
    refine ⟨?_, fpos z ez⟩
    --> ⊢ ‖yy A D m z * ph a z * kf (cexp z)‖ ≤ 4 * C * rexp (2 * π) * (1 + rexp (-z.re / 4))
    obtain ⟨w, hw⟩ := ere z ez
    --> w : ℝ;  hw : cexp z = ↑w
    have : ‖ph a z‖ = 1 := by simp [ph, hw, norm_exp, sq]
    obtain ⟨b1, b2⟩ := hC z ez
    --> b1 : ‖yy A D m z‖ ≤ C * rexp (-z.re / 4);  b2 : ‖yy A D m z‖ ≤ C * rexp (-z.re)
    rw [Real.exp_neg, le_mul_inv_iff₀ (by positivity)] at b2
    --> b2 : ‖yy A D m z‖ * rexp z.re ≤ C
    rw [norm_mul, norm_mul, this, mul_one]
    --> ⊢ ‖yy A D m z‖ * ‖kf (cexp z)‖ ≤ 4 * C * rexp (2 * π) * (1 + rexp (-z.re / 4))
    refine (mul_le_mul_of_nonneg_left (kb _ (eim z ez).ge) (norm_nonneg _)).trans ?_
    --> ⊢ ‖yy A D m z‖ * ((1 + 4 * ‖cexp z‖) * rexp (2 * π)) ≤ 4 * C * rexp (2 * π) * (1 + rexp (-z.re / 4))
    rw [← mul_assoc, mul_right_comm (4 * C), norm_exp]; gcongr ?_ * _
    --> ⊢ ‖yy A D m z‖ * (1 + 4 * rexp z.re) ≤ 4 * C * (1 + rexp (-z.re / 4))
    nlinarith [Real.exp_pos (-z.re / 4)]
  --> fnn : ∀ (z : ℂ), 0 ≤ z.im → z.im ≤ π → 0 ≤ (yy A D m z * ph a z * kf (cexp z)).re
  set E : ℝ → ℂ := fun p => cexp (I * p ^ 2 / 4) with hE
  have E0 : ∀ p, E p ≠ 0 := fun p => exp_ne_zero _
  have E1 : ∀ p, ‖E p‖ = 1 := fun p => by simp [hE, norm_exp, sq]
  have E2 : ∀ p, ee p = E p * E p := fun p => by simp only [ee, hE, ← exp_add]; /-> p : ℝ  ⊢ cexp (I * ↑p ^ 2 / 2) = cexp (I * ↑p ^ 2 / 4 + I * ↑p ^ 2 / 4) -/ ring_nf
  have E3 : ∀ p, conj (E p) = (E p)⁻¹ := fun p => (inv_eq_conj (E1 p)).symm
  have el : ∀ p, p ≠ a → cexp (log (p - a : ℝ)) = (p - a : ℝ) := fun p hp => exp_log (ofReal_ne_zero.2 (sub_ne_zero.2 hp))
  have E4 : ∀ p, p ≠ a → ph a (log (p - a : ℝ)) = E a / E p := fun p hp => by
    --> p : ℝ;  hp : p ≠ a  ⊢ ph a (log ↑(p - a)) = E a / E p
    simp only [ph, el p hp, hE, ← exp_sub]; push_cast; /-> ⊢ cexp (-I * ((↑p - ↑a) ^ 2 / 4 + ↑a * (↑p - ↑a) / 2)) = cexp (I * ↑a ^ 2 / 4 - I * ↑p ^ 2 / 4) -/ ring_nf
  have mE : Measurable E := by rw [hE]; /-> ⊢ Measurable fun p => cexp (I * ↑p ^ 2 / 4) -/ fun_prop
  obtain ⟨G, hG⟩ : ∃ G : ℝ → ℂ, G = fun p => I * yy A D m (log (p - a : ℝ)) / E p := ⟨_, rfl⟩
  obtain ⟨F, hF⟩ : ∃ F : ℝ → ℂ, F = fun p => I * (1 + l) * yy A D m' (log (p - a : ℝ)) * E p := ⟨_, rfl⟩
  obtain ⟨k, hk⟩ : ∃ k : ℝ → ℂ, k = fun p => E a / I * kf (p - a : ℝ) := ⟨_, rfl⟩
  have my : ∀ m, Measurable fun p : ℝ => yy A D m (log (p - a : ℝ)) := fun m =>
    (dy m).continuous.measurable.comp (measurable_log.comp (by fun_prop))
  have mG : Measurable G := hG ▸ ((my m).const_mul _).div mE
  have mF : Measurable F := hF ▸ ((my m').const_mul _).mul mE
  have mk : Measurable k := hk ▸ ((((Measurable.clog (by fun_prop)).const_mul _).const_add _).cexp).const_mul _
  have bG : Bd a G := bd_of ((nice_const (I / E a)).mul n1) fun p hp => by
    --> p : ℝ;  hp : p ≠ a  ⊢ G p = I / E a * (yy A D m (log ↑(p - a)) * ph a (log ↑(p - a)))
    simp only [hG, E4 p hp]; /-> ⊢ I * yy A D m (log ↑(p - a)) / E p = I / E a * (yy A D m (log ↑(p - a)) * (E a / E p)) -/ field_simp [E0]
  have bF : Bd a F := bd_of ((nice_const (I * (1 + l) * E a)).mul n2) fun p hp => by
    --> p : ℝ;  hp : p ≠ a  ⊢ F p = I * (1 + ↑l) * E a * (yy A D m' (log ↑(p - a)) / ph a (log ↑(p - a)))
    simp only [hF, E4 p hp]; /-> ⊢ I * (1 + ↑l) * yy A D m' (log ↑(p - a)) * E p = I * (1 + ↑l) * E a * (yy A D m' (log ↑(p - a)) / (E a / E p)) -/ field_simp [E0]
  have bk : Bd a k := bd_of ((nice_const (E a / I)).mul nk) fun p hp => by simp only [hk, el p hp]
  have Gk : ∀ p, p ≠ a → G p * k p =
      yy A D m (log (p - a : ℝ)) * ph a (log (p - a : ℝ)) * kf (cexp (log (p - a : ℝ))) := fun p hp => by
    --> p : ℝ;  hp : p ≠ a
    --> ⊢ G p * k p = yy A D m (log ↑(p - a)) * ph a (log ↑(p - a)) * kf (cexp (log ↑(p - a)))
    simp only [hG, hk, el p hp, E4 p hp]; /-> ⊢ I * yy A D m (log ↑(p - a)) / E p * (E a / I * kf ↑(p - a)) = yy A D m (log ↑(p - a)) * (E a / E p) * kf ↑(p - a) -/ field_simp
  have Gp : ∀ p, p ≠ a → 0 < (G p * k p).re := fun p hp => Gk p hp ▸ fpos _ (edge_log _)
  have nG : ∀ p, ‖G p‖ = ‖yy A D m (log (p - a : ℝ))‖ := fun p => by
    --> p : ℝ  ⊢ ‖G p‖ = ‖yy A D m (log ↑(p - a))‖
    simp only [hG, norm_div, norm_mul, norm_I, E1, one_mul, div_one]
  obtain ⟨u, rfl⟩ : ∃ u, m = x - π * (1 + l) * I + u := ⟨_, (add_sub_cancel _ _).symm⟩
  obtain ⟨v, rfl⟩ : ∃ v, m' = x - π * (1 - l) * I + v := ⟨_, (add_sub_cancel _ _).symm⟩
  rw [add_sub_cancel_left] at hm hm'
  --> hm : ‖u‖ ≤ e;  hm' : ‖v‖ ≤ e
  have nl : ‖(1 + l : ℂ)‖ ≤ 2 := (norm_add_le _ _).trans (by simp [abs_of_pos l0]; /-> ⊢ 1 + l ≤ 2 -/ linarith)
  have e0 : 0 ≤ e := (norm_nonneg _).trans hm
  have low : ∀ p, p ≠ a → ∀ f : ℝ, Ser A 0 (p - a : ℝ) = f → ∀ r : ℂ, ‖r‖ ≤ 4 * e → |f| * ‖r‖ ≤ d * ‖G p‖ := by
    intro p hp f hf r hr
    --> p : ℝ;  hp : p ≠ a;  f : ℝ;  hf : Ser A 0 ↑(p - a) = ↑f;  r : ℂ;  hr : ‖r‖ ≤ 4 * e
    obtain ⟨f', hf'⟩ := Ser_real D 0 (p - a)
    --> f' : ℝ;  hf' : Ser D 0 ↑(p - a) = ↑f'
    have h1 : |f| * (2 * l) ≤ ‖G p‖ := by
      rw [nG, yy, el p hp, hf, hf']
      --> ⊢ |f| * (2 * l) ≤ ‖↑f * (log ↑(p - a) + (↑x - ↑π * (1 + ↑l) * I + u)) + ↑f'‖
      refine le_trans ?_ (abs_im_le_norm _)
      --> ⊢ |f| * (2 * l) ≤ |(↑f * (log ↑(p - a) + (↑x - ↑π * (1 + ↑l) * I + u)) + ↑f').im|
      rw [add_im, ofReal_im, add_zero, im_ofReal_mul, abs_mul]; gcongr
      --> ⊢ 2 * l ≤ |(log ↑(p - a) + (↑x - ↑π * (1 + ↑l) * I + u)).im|
      refine le_trans ?_ (neg_le_abs _)
      --> ⊢ 2 * l ≤ -(log ↑(p - a) + (↑x - ↑π * (1 + ↑l) * I + u)).im
      have := log_im_le_pi (p - a : ℝ)
      --> this : (log ↑(p - a)).im ≤ π
      generalize log _ = z at this
      --> z : ℂ;  this : z.im ≤ π  ⊢ 2 * l ≤ -(z + (↑x - ↑π * (1 + ↑l) * I + u)).im
      simp
      --> ⊢ u.im + (2 * l + z.im) ≤ π * (1 + l)
      nlinarith [im_le_norm u, Real.pi_gt_three]
    nlinarith [abs_nonneg f, mul_le_mul_of_nonneg_left h1 d0.le]
  have R : ∀ p, a < p → ‖ee p * G p - F p - l * conj (G p)‖ ≤ d * ‖G p‖ := fun p hp => by
    --> p : ℝ;  hp : a < p  ⊢ ‖ee p * G p - F p - ↑l * (starRingEnd ℂ) (G p)‖ ≤ d * ‖G p‖
    obtain ⟨f, hf⟩ := Ser_real A 0 (p - a)
    --> f : ℝ;  hf : Ser A 0 ↑(p - a) = ↑f
    obtain ⟨f', hf'⟩ := Ser_real D 0 (p - a)
    --> f' : ℝ;  hf' : Ser D 0 ↑(p - a) = ↑f'
    have : ee p * G p - F p - l * conj (G p) = I * E p * (f * (u + l * conj u - (1 + l) * v)) := by
      simp only [hG, hF, yy, el p hp.ne', hf, hf', E2]
      --> ⊢ E p * E p * (I * (↑f * (log ↑(p - a) + (↑x - ↑π * (1 + ↑l) * I + u)) + ↑f') / E p) - I * (1 + ↑l) * (↑f * (log ↑(p - a) + (↑x - ↑π * (1 - ↑l) * I + v)) + ↑f') * E p - ↑l * (starRingEnd ℂ) (I * (↑f * (log ↑(p - a) + (↑x - ↑π * (1 + ↑l) * I + u)) + ↑f') / E p) = …
      rw [← ofReal_log (by linarith)]
      --> ⊢ E p * E p * (I * (↑f * (↑(Real.log (p - a)) + (↑x - ↑π * (1 + ↑l) * I + u)) + ↑f') / E p) - I * (1 + ↑l) * (↑f * (↑(Real.log (p - a)) + (↑x - ↑π * (1 - ↑l) * I + v)) + ↑f') * E p - ↑l * (starRingEnd ℂ) (I * (↑f * (↑(Real.log (p - a)) + (↑x - ↑π * (1 + ↑l) * I + u)) + ↑f') / E p) = …
      simp only [map_div₀, map_mul, map_add, map_sub, map_one, conj_ofReal, conj_I, E3]
      --> ⊢ … - ↑l * (-I * (↑f * (↑(Real.log (p - a)) + (↑x - ↑π * (1 + ↑l) * -I + (starRingEnd ℂ) u)) + ↑f') / (E p)⁻¹) = …
      field_simp [E0]; /-> ⊢ ↑f * (↑(Real.log (p - a)) + (↑x - I * ↑π * (1 + ↑l) + u)) + ↑f' - (1 + ↑l) * (↑f * (↑(Real.log (p - a)) + (↑x - I * ↑π * (1 - ↑l) + v)) + ↑f') - -(↑l * (↑f * (↑(Real.log (p - a)) + (↑x - -(I * ↑π * (1 + ↑l)) + (starRingEnd ℂ) u)) + ↑f')) = ↑f * … -/ ring
    simp only [this, norm_mul, norm_I, E1, one_mul, norm_real, Real.norm_eq_abs]
    --> ⊢ |f| * ‖u + ↑l * (starRingEnd ℂ) u - (1 + ↑l) * v‖ ≤ d * ‖G p‖
    refine low p hp.ne' f hf _ ((norm_sub_le _ _).trans ((add_le_add (norm_add_le _ _) le_rfl).trans ?_))
    --> ⊢ ‖u‖ + ‖↑l * (starRingEnd ℂ) u‖ + ‖(1 + ↑l) * v‖ ≤ 4 * e
    simp only [norm_mul, norm_conj, norm_real, Real.norm_of_nonneg l0.le]
    --> ⊢ ‖u‖ + l * ‖u‖ + ‖1 + ↑l‖ * ‖v‖ ≤ 4 * e
    calc _ ≤ e + 1 * e + 2 * e := by gcongr
      _ = _ := by ring
  have L : ∀ p, p < a → ‖-F p - (1 + l : ℝ) * conj (G p)‖ ≤ d * ‖G p‖ := fun p hp => by
    --> p : ℝ;  hp : p < a  ⊢ ‖-F p - ↑(1 + l) * (starRingEnd ℂ) (G p)‖ ≤ d * ‖G p‖
    obtain ⟨f, hf⟩ := Ser_real A 0 (p - a)
    --> f : ℝ;  hf : Ser A 0 ↑(p - a) = ↑f
    obtain ⟨f', hf'⟩ := Ser_real D 0 (p - a)
    --> f' : ℝ;  hf' : Ser D 0 ↑(p - a) = ↑f'
    have : -F p - (1 + l : ℝ) * conj (G p) = I * E p * (f * ((1 + l) * (conj u - v))) := by
      simp only [hG, hF, yy, el p hp.ne, hf, hf']
      --> ⊢ -(I * (1 + ↑l) * (↑f * (log ↑(p - a) + (↑x - ↑π * (1 - ↑l) * I + v)) + ↑f') * E p) - ↑(1 + l) * (starRingEnd ℂ) (I * (↑f * (log ↑(p - a) + (↑x - ↑π * (1 + ↑l) * I + u)) + ↑f') / E p) = …
      rw [Complex.log, arg_ofReal_of_neg (by linarith), ofReal_add, ofReal_one]
      --> ⊢ -(I * (1 + ↑l) * (↑f * (↑(Real.log ‖↑(p - a)‖) + ↑π * I + (↑x - ↑π * (1 - ↑l) * I + v)) + ↑f') * E p) - (1 + ↑l) * (starRingEnd ℂ) (I * (↑f * (↑(Real.log ‖↑(p - a)‖) + ↑π * I + (↑x - ↑π * (1 + ↑l) * I + u)) + ↑f') / E p) = …
      simp only [map_div₀, map_mul, map_add, map_sub, map_one, conj_ofReal, conj_I, E3]
      --> ⊢ … - (1 + ↑l) * (-I * (↑f * (↑(Real.log ‖↑(p - a)‖) + ↑π * -I + (↑x - ↑π * (1 + ↑l) * -I + (starRingEnd ℂ) u)) + ↑f') / (E p)⁻¹) = …
      field_simp [E0]; /-> ⊢ (1 + ↑l) * (-(↑f * (↑(Real.log ‖↑(p - a)‖) + I * ↑π + (↑x - I * ↑π * (1 - ↑l) + v)) + ↑f') - -(↑f * (↑(Real.log ‖↑(p - a)‖) + -(I * ↑π) + (↑x - -(I * (1 + ↑l) * ↑π) + (starRingEnd ℂ) u)) + ↑f')) = (1 + ↑l) * ↑f * ((starRingEnd ℂ) u - v) -/ ring
    rw [this, norm_mul, norm_mul (f : ℂ)]
    --> ⊢ ‖I * E p‖ * (‖↑f‖ * ‖(1 + ↑l) * ((starRingEnd ℂ) u - v)‖) ≤ d * ‖G p‖
    simp only [norm_mul I, norm_I, E1, one_mul, norm_real, Real.norm_eq_abs]
    --> ⊢ |f| * ‖(1 + ↑l) * ((starRingEnd ℂ) u - v)‖ ≤ d * ‖G p‖
    refine low p hp.ne f hf _ ?_
    --> ⊢ ‖(1 + ↑l) * ((starRingEnd ℂ) u - v)‖ ≤ 4 * e
    rw [norm_mul]
    --> ⊢ ‖1 + ↑l‖ * ‖(starRingEnd ℂ) u - v‖ ≤ 4 * e
    calc _ ≤ 2 * (e + e) := by gcongr; /-> ⊢ ‖(starRingEnd ℂ) u - v‖ ≤ e + e -/ exact (norm_sub_le _ _).trans (by rw [norm_conj]; /-> ⊢ ‖u‖ + ‖v‖ ≤ e + e -/ gcongr)
      _ = _ := by ring
  have cons : ∀ (r G : ℂ) (l : ℝ), 0 ≤ l → ‖r - l * conj G‖ ≤ d * ‖G‖ →
      ‖r‖ ≤ (l + 2 * d) * ‖G‖ ∧ (l - d) * ‖G‖ ^ 2 ≤ (r * G).re := fun r G l l0 H => by
    --> l1 : l✝ ≤ 1;  dl : 2 * d ≤ l✝;  ed : 2 * e ≤ d * l✝;  l0✝ : 0 < l✝;  mG : Measurable G✝;  bG : Bd a G✝
    --> Gp : ∀ (p : ℝ), p ≠ a → 0 < (G✝ p * k p).re
    --> n1 : Nice fun z => yy A D (↑x - ↑π * (1 + ↑l✝) * I + u) z * ph a z
    --> pos : ∀ (z : ℂ), Edge z → 0 < (yy A D (↑x - ↑π * (1 + ↑l✝) * I + u) z * rot (Th a b g (cexp z).re)).re
    --> dec : ∃ C T, ∀ (z : ℂ), Edge z → T ≤ z.re → ‖yy A D (↑x - ↑π * (1 + ↑l✝) * I + u) z‖ * rexp z.re ≤ C
    --> hC : ∀ (z : ℂ), Edge z → ‖yy A D (↑x - ↑π * (1 + ↑l✝) * I + u) z‖ ≤ C * rexp (-z.re / 4) ∧ ‖yy A D (↑x - ↑π * (1 + ↑l✝) * I + u) z‖ ≤ C * rexp (-z.re)
    --> fpos : ∀ (z : ℂ), Edge z → 0 < (yy A D (↑x - ↑π * (1 + ↑l✝) * I + u) z * ph a z * kf (cexp z)).re
    --> fnn : ∀ (z : ℂ), 0 ≤ z.im → z.im ≤ π → 0 ≤ (yy A D (↑x - ↑π * (1 + ↑l✝) * I + u) z * ph a z * kf (cexp z)).re
    --> hG : G✝ = fun p => I * yy A D (↑x - ↑π * (1 + ↑l✝) * I + u) (log ↑(p - a)) / E p
    --> Gk : ∀ (p : ℝ), p ≠ a → G✝ p * k p = yy A D (↑x - ↑π * (1 + ↑l✝) * I + u) (log ↑(p - a)) * ph a (log ↑(p - a)) * kf (cexp (log ↑(p - a)))
    --> nG : ∀ (p : ℝ), ‖G✝ p‖ = ‖yy A D (↑x - ↑π * (1 + ↑l✝) * I + u) (log ↑(p - a))‖
    --> n2 : Nice fun z => yy A D (↑x - ↑π * (1 - ↑l✝) * I + v) z / ph a z
    --> hF : F = fun p => I * (1 + ↑l✝) * yy A D (↑x - ↑π * (1 - ↑l✝) * I + v) (log ↑(p - a)) * E p
    --> nl : ‖1 + ↑l✝‖ ≤ 2
    --> low : ∀ (p : ℝ), p ≠ a → ∀ (f : ℝ), Ser A 0 ↑(p - a) = ↑f → ∀ (r : ℂ), ‖r‖ ≤ 4 * e → |f| * ‖r‖ ≤ d * ‖G✝ p‖
    --> R : ∀ (p : ℝ), a < p → ‖ee p * G✝ p - F p - ↑l✝ * (starRingEnd ℂ) (G✝ p)‖ ≤ d * ‖G✝ p‖
    --> L : ∀ p < a, ‖-F p - ↑(1 + l✝) * (starRingEnd ℂ) (G✝ p)‖ ≤ d * ‖G✝ p‖;  r G : ℂ;  l0 : 0 ≤ l
    --> H : ‖r - ↑l * (starRingEnd ℂ) G‖ ≤ d * ‖G‖
    --> ⊢ ‖r‖ ≤ (l + 2 * d) * ‖G‖ ∧ (l - d) * ‖G‖ ^ 2 ≤ (r * G).re
    have h1 := (norm_sub_norm_le _ _).trans H
    --> h1 : ‖r‖ - ‖↑l * (starRingEnd ℂ) G‖ ≤ d * ‖G‖
    rw [norm_mul, norm_conj, norm_real, Real.norm_of_nonneg l0] at h1
    --> h1 : ‖r‖ - l * ‖G‖ ≤ d * ‖G‖
    have h2 := (abs_le.1 (abs_re_le_norm ((r - l * conj G) * G))).1
    --> h2 : -‖(r - ↑l * (starRingEnd ℂ) G) * G‖ ≤ ((r - ↑l * (starRingEnd ℂ) G) * G).re
    rw [norm_mul, sub_mul r, sub_re, mul_assoc, re_ofReal_mul, re_sq] at h2
    --> h2 : -(‖r - ↑l * (starRingEnd ℂ) G‖ * ‖G‖) ≤ (r * G).re - l * ‖G‖ ^ 2
    constructor <;> nlinarith [norm_nonneg G]
  have R' := fun p hp => cons _ _ _ l0.le (R p hp)
  --> R' : ∀ (p : ℝ), a < p → ‖ee p * G p - F p‖ ≤ (l + 2 * d) * ‖G p‖ ∧ (l - d) * ‖G p‖ ^ 2 ≤ ((ee p * G p - F p) * G p).re
  have L' := fun p hp => cons _ _ _ (by linarith) (L p hp)
  --> L' : ∀ p < a, ‖-F p‖ ≤ (1 + l + 2 * d) * ‖G p‖ ∧ (1 + l - d) * ‖G p‖ ^ 2 ≤ (-F p * G p).re
  have lG : MemLp G 2 := by
    rw [memLp_two_iff_integrable_sq_norm mG.aestronglyMeasurable]
    --> ⊢ Integrable (fun x => ‖G x‖ ^ 2) volume
    simp only [nG]
    --> ⊢ Integrable (fun x_1 => ‖yy A D (↑x - ↑π * (1 + ↑l) * I + u) (log ↑(x_1 - a))‖ ^ 2) volume
    exact (edge_l2 (dy _).continuous hC).comp_sub_right a
  have lF : MemLp F 2 := lG.of_le_mul (c := 1 + l + 2 * d) mF.aestronglyMeasurable ((volume.ae_ne a).mono fun p hp => by
    --> p : ℝ;  hp : p ≠ a  ⊢ ‖F p‖ ≤ (1 + l + 2 * d) * ‖G p‖
    rcases hp.lt_or_gt with h | h
    --> h : p < a
    · simpa only [norm_neg] using (L' p h).1
    --> h : a < p
    · have := norm_le_norm_add_norm_sub (ee p * G p) (F p)
      --> this : ‖F p‖ ≤ ‖ee p * G p‖ + ‖ee p * G p - F p‖
      rw [norm_mul, ee_norm] at this
      --> this : ‖F p‖ ≤ 1 * ‖G p‖ + ‖ee p * G p - F p‖
      linarith [(R' p h).1])
  have sm : ∀ p, a < p → ContDiffAt ℝ (⊤ : ℕ∞) G p := fun p hp => by
    --> p : ℝ;  hp : a < p  ⊢ ContDiffAt ℝ (↑⊤) G p
    have c : ContDiff ℝ (⊤ : ℕ∞) fun p : ℝ => (p : ℂ) := ofRealCLM.contDiff
    have : ContDiffAt ℂ (⊤ : ℕ∞) (fun z : ℂ => I * yy A D (x - π * (1 + l) * I + u) (log (z - a)) / cexp (I * z ^ 2 / 4)) p :=
      (contDiffAt_const.mul ((dy _).contDiff.contDiffAt.comp _ ((contDiffAt_log (.inl (by simpa))).comp _
        (by fun_prop : ContDiffAt ℂ _ (fun z : ℂ => z - a) p)))).div (by fun_prop) (exp_ne_zero _)
    simp only [hG, ofReal_sub]
    --> ⊢ ContDiffAt ℝ (↑⊤) (fun p => I * yy A D (↑x - ↑π * (1 + ↑l) * I + u) (log (↑p - ↑a)) / E p) p
    exact (this.restrict_scalars ℝ).comp p c.contDiffAt
  have bi : ∀ e : ℝ, 0 < e → Bd a fun p => (G p * k p + e)⁻¹ := fun e he =>
    bd_of ((n1.mul nk).inv fnn he) fun p hp => by rw [Gk p hp]
  subst ha
  --> h : Rec leastMomentum b c A D;  P : Par leastMomentum b c
  --> el : ∀ (p : ℝ), p ≠ leastMomentum → cexp (log ↑(p - leastMomentum)) = ↑(p - leastMomentum)
  --> E4 : ∀ (p : ℝ), p ≠ leastMomentum → ph leastMomentum (log ↑(p - leastMomentum)) = E leastMomentum / E p
  --> hk : k = fun p => E leastMomentum / I * kf ↑(p - leastMomentum)
  --> my : ∀ (m : ℂ), Measurable fun p => yy A D m (log ↑(p - leastMomentum));  bG : Bd leastMomentum G
  --> bF : Bd leastMomentum F;  bk : Bd leastMomentum k
  --> Gp : ∀ (p : ℝ), p ≠ leastMomentum → 0 < (G p * k p).re
  --> n1 : Nice fun z => yy A D (↑x - ↑π * (1 + ↑l) * I + u) z * ph leastMomentum z
  --> pos : ∀ (z : ℂ), Edge z → 0 < (yy A D (↑x - ↑π * (1 + ↑l) * I + u) z * rot (Th leastMomentum b g (cexp z).re)).re
  --> fpos : ∀ (z : ℂ), Edge z → 0 < (yy A D (↑x - ↑π * (1 + ↑l) * I + u) z * ph leastMomentum z * kf (cexp z)).re
  --> fnn : ∀ (z : ℂ), 0 ≤ z.im → z.im ≤ π → 0 ≤ (… * ph leastMomentum z * kf (cexp z)).re
  --> hG : G = fun p => I * yy A D (↑x - ↑π * (1 + ↑l) * I + u) (log ↑(p - leastMomentum)) / E p
  --> Gk : ∀ (p : ℝ), p ≠ leastMomentum → G p * k p = yy A D (↑x - ↑π * (1 + ↑l) * I + u) (log ↑(p - leastMomentum)) * ph leastMomentum (log ↑(p - leastMomentum)) * kf (cexp (log ↑(p - leastMomentum)))
  --> nG : ∀ (p : ℝ), ‖G p‖ = ‖yy A D (↑x - ↑π * (1 + ↑l) * I + u) (log ↑(p - leastMomentum))‖
  --> n2 : Nice fun z => yy A D (↑x - ↑π * (1 - ↑l) * I + v) z / ph leastMomentum z
  --> hF : F = fun p => I * (1 + ↑l) * yy A D (↑x - ↑π * (1 - ↑l) * I + v) (log ↑(p - leastMomentum)) * E p
  --> low : ∀ (p : ℝ), p ≠ leastMomentum → ∀ (f : ℝ), Ser A 0 ↑(p - leastMomentum) = ↑f → …
  --> R : ∀ (p : ℝ), leastMomentum < p → ‖ee p * G p - F p - ↑l * (starRingEnd ℂ) (G p)‖ ≤ d * ‖G p‖
  --> L : ∀ p < leastMomentum, ‖-F p - ↑(1 + l) * (starRingEnd ℂ) (G p)‖ ≤ d * ‖G p‖
  --> R' : ∀ (p : ℝ), leastMomentum < p → …
  --> L' : ∀ p < leastMomentum, ‖-F p‖ ≤ (1 + l + 2 * d) * ‖G p‖ ∧ (1 + l - d) * ‖G p‖ ^ 2 ≤ (-F p * G p).re
  --> sm : ∀ (p : ℝ), leastMomentum < p → ContDiffAt ℝ (↑⊤) G p
  --> bi : ∀ (e : ℝ), 0 < e → Bd leastMomentum fun p => (G p * k p + ↑e)⁻¹
  exact ⟨lower_bound (by positivity) mF mG mk bF bk bi Gp (fun p hp => (R' p hp).1)
    (fun p hp => by rw [← add_assoc, ← norm_neg]; /-> p : ℝ;  hp : p < leastMomentum  ⊢ ‖-F p‖ ≤ (1 + l + 2 * d) * ‖G p‖ -/ exact (L' p hp).1),
    upper_bound (l := l - d) (by linarith) (by linarith) ⟨bF, lF⟩ ⟨bG, lG⟩ sm
      (fun p hp h => by simpa [h] using Gp p hp) (fun p hp => (R' p hp).2)
      fun p hp => by rw [← add_sub_assoc]; /-> p : ℝ;  hp : p < leastMomentum  ⊢ (1 + l - d) * ‖G p‖ ^ 2 ≤ (-F p * G p).re -/ exact (L' p hp).2⟩

end BF
end

/-! ## Moments of the recessive solutions, and an exact formula for their coefficients -/
noncomputable section
namespace BF
open Complex Filter Topology Set MeasureTheory ComplexConjugate
open scoped Real

def Gr (k : ℝ) (f : ℝ → ℂ) : Prop := Continuous f ∧ ∃ C, 0 ≤ C ∧ ∀ t, ‖f t‖ ≤ C * Real.exp (k * t)
def Dk (k : ℝ) (f : ℝ → ℂ) : Prop := ∀ l < k, Gr l f
def Lt (f : ℝ → ℂ) (s : ℂ) : ℂ := ∫ t : ℝ, cexp (s * t) * f t
def LI (f : ℝ → ℂ) (s : ℂ) : Prop := Integrable fun t : ℝ => cexp (s * t) * f t
/-- The two-sided Laplace transform converges at `s`, to `v`. -/
def HL (f : ℝ → ℂ) (s v : ℂ) : Prop := LI f s ∧ Lt f s = v

section
variable {f g : ℝ → ℂ} {k l : ℝ} {s u v : ℂ}

lemma Gr.mul (hf : Gr k f) (hg : Gr l g) : Gr (k + l) fun t => f t * g t := by
  obtain ⟨c1, C, C0, h1⟩ := hf; obtain ⟨c2, D, D0, h2⟩ := hg
  --> c1 : Continuous f;  C : ℝ;  C0 : 0 ≤ C;  h1 : ∀ (t : ℝ), ‖f t‖ ≤ C * rexp (k * t);  c2 : Continuous g
  --> D : ℝ;  D0 : 0 ≤ D;  h2 : ∀ (t : ℝ), ‖g t‖ ≤ D * rexp (l * t)
  refine ⟨c1.mul c2, C * D, by positivity, fun t => ?_⟩
  --> t : ℝ  ⊢ ‖(fun t => f t * g t) t‖ ≤ C * D * rexp ((k + l) * t)
  rw [norm_mul, add_mul, Real.exp_add, mul_mul_mul_comm]; gcongr; /-> ⊢ ‖f t‖ ≤ C * rexp (k * t) -/ exacts [h1 t, h2 t]

lemma Gr.shift (hf : Gr k f) (d : ℝ) : Gr k fun t => f (t + d) := by
  obtain ⟨c1, C, C0, h1⟩ := hf
  --> c1 : Continuous f;  C : ℝ;  C0 : 0 ≤ C;  h1 : ∀ (t : ℝ), ‖f t‖ ≤ C * rexp (k * t)
  exact ⟨by fun_prop, C * Real.exp (k * d), by positivity, fun t => (h1 _).trans_eq (by rw [mul_add, Real.exp_add]; /-> t : ℝ  ⊢ C * (rexp (k * t) * rexp (k * d)) = C * rexp (k * d) * rexp (k * t) -/ ring)⟩

lemma Gr.cj (hf : Gr k f) : Gr k fun t => conj (f t) := ⟨continuous_conj.comp hf.1, by simpa using hf.2⟩

lemma Gr.bot (hf : Gr k f) (hk : 0 < k) : Tendsto f atBot (𝓝 0) := by
  obtain ⟨-, C, -, h⟩ := hf
  --> C : ℝ;  h : ∀ (t : ℝ), ‖f t‖ ≤ C * rexp (k * t)
  exact squeeze_zero_norm h (by simpa using (Real.tendsto_exp_atBot.comp (tendsto_id.const_mul_atBot hk)).const_mul C)

lemma Dk.top (hf : Dk k f) : Tendsto f atTop (𝓝 0) := by
  obtain ⟨-, C, -, h⟩ := hf (min k 0 - 1) (by linarith [min_le_left k 0])
  --> C : ℝ;  h : ∀ (t : ℝ), ‖f t‖ ≤ C * rexp ((min k 0 - 1) * t)
  exact squeeze_zero_norm h (by simpa using (Real.tendsto_exp_atBot.comp
    (tendsto_id.const_mul_atTop_of_neg (r := min k 0 - 1) (by linarith [min_le_right k 0]))).const_mul C)

lemma Dk.add (hf : Dk k f) (hg : Dk k g) : Dk k fun t => f t + g t := fun l hl => by
  --> ⊢ Gr l fun t => f t + g t
  obtain ⟨c1, C, C0, h1⟩ := hf l hl; obtain ⟨c2, D, D0, h2⟩ := hg l hl
  --> c1 : Continuous f;  C : ℝ;  C0 : 0 ≤ C;  h1 : ∀ (t : ℝ), ‖f t‖ ≤ C * rexp (l * t);  c2 : Continuous g
  --> D : ℝ;  D0 : 0 ≤ D;  h2 : ∀ (t : ℝ), ‖g t‖ ≤ D * rexp (l * t)
  exact ⟨c1.add c2, C + D, by positivity, fun t => (norm_add_le _ _).trans (by linarith [h1 t, h2 t])⟩

lemma Dk.cmul (hf : Dk k f) (c : ℂ) : Dk k fun t => c * f t := fun l hl => by
  --> ⊢ Gr l fun t => c * f t
  simpa using Gr.mul (k := 0) (f := fun _ => c) ⟨by fun_prop, ‖c‖, by simp⟩ (hf l hl)

lemma Dk.up (hf : Dk k f) : Dk (k + 1) fun t => cexp t * f t := fun l hl => by
  --> ⊢ Gr l fun t => cexp ↑t * f t
  simpa using Gr.mul (k := 1) (f := fun t => cexp t) ⟨by fun_prop, 1, by simp [norm_exp]⟩ (hf (l - 1) (by linarith))

lemma Dk.le (hf : Dk k f) (h : l ≤ k := by norm_num) : Dk l f := fun j hj => hf j (hj.trans_le h)
lemma Dk.up0 (hf : Dk 0 f) : Dk 0 fun t => cexp t * f t := hf.up.le
lemma Dk.eq (hf : Dk k f) (h : ∀ t, g t = f t) : Dk k g := funext h ▸ hf
lemma Dk.mul (hf : Dk 0 f) (hg : Dk 0 g) : Dk 0 fun t => f t * g t := fun l hl => by
  --> ⊢ Gr l fun t => f t * g t
  simpa using (hf (l / 2) (by linarith)).mul (hg (l / 2) (by linarith))

lemma int_abs {e : ℝ} (he : 0 < e) : ∫ t : ℝ, Real.exp (-e * |t|) = 2 / e := by
  rw [integral_comp_abs (f := fun t => Real.exp (-e * t)), integral_exp_mul_Ioi (by linarith)]; simp; ring

lemma int_abs' {e : ℝ} (he : 0 < e) : Integrable fun t : ℝ => Real.exp (-e * |t|) :=
  .of_integral_ne_zero (by rw [int_abs he]; positivity)

lemma Gr.lt (h1 : Gr k f) (h2 : Gr l f) (hk : 0 < k + s.re) (hl : l + s.re < 0) :
    LI f s ∧ LI (fun t => t * f t) s ∧ HasDerivAt (Lt f) (Lt (fun t => t * f t) s) s := by
  obtain ⟨c, C, C0, b1⟩ := h1; obtain ⟨-, D, D0, b2⟩ := h2
  --> c : Continuous f;  C : ℝ;  C0 : 0 ≤ C;  b1 : ∀ (t : ℝ), ‖f t‖ ≤ C * rexp (k * t);  D : ℝ;  D0 : 0 ≤ D
  --> b2 : ∀ (t : ℝ), ‖f t‖ ≤ D * rexp (l * t)
  obtain ⟨e, e0, e1, e2⟩ : ∃ e, 0 < e ∧ 3 * e ≤ k + s.re ∧ 3 * e ≤ -(l + s.re) :=
    ⟨min (k + s.re) (-(l + s.re)) / 3, by have := neg_pos.2 hl; /-> this : 0 < -(l + s.re)  ⊢ 0 < min (k + s.re) (-(l + s.re)) / 3 -/ positivity,
      by linarith [min_le_left (k + s.re) (-(l + s.re))], by linarith [min_le_right (k + s.re) (-(l + s.re))]⟩
  have bd : ∀ t : ℝ, ∀ z ∈ Metric.ball s e, ‖cexp (z * t) * f t‖ ≤ (C + D) * Real.exp (-(2 * e) * |t|) := by
    intro t z hz
    --> t : ℝ;  z : ℂ;  hz : z ∈ Metric.ball s e
    obtain ⟨z1, z2⟩ := abs_le.1 ((abs_re_le_norm _).trans (mem_ball_iff_norm.1 hz).le)
    --> z1 : -e ≤ (z - s).re;  z2 : (z - s).re ≤ e
    rw [sub_re] at z1 z2
    --> z1 : -e ≤ z.re - s.re;  z2 : z.re - s.re ≤ e
    rw [norm_mul, norm_exp, re_mul_ofReal]
    --> ⊢ rexp (z.re * t) * ‖f t‖ ≤ (C + D) * rexp (-(2 * e) * |t|)
    rcases abs_cases t with h | h
    --> h : |t| = t ∧ 0 ≤ t
    · refine (mul_le_mul_of_nonneg_left (b2 t) (by positivity)).trans ?_
      --> ⊢ rexp (z.re * t) * (D * rexp (l * t)) ≤ (C + D) * rexp (-(2 * e) * |t|)
      rw [mul_left_comm, ← Real.exp_add, h.1]; /-> ⊢ D * rexp (z.re * t + l * t) ≤ (C + D) * rexp (-(2 * e) * t) -/ gcongr <;> nlinarith
    --> h : |t| = -t ∧ t < 0
    · refine (mul_le_mul_of_nonneg_left (b1 t) (by positivity)).trans ?_
      --> ⊢ rexp (z.re * t) * (C * rexp (k * t)) ≤ (C + D) * rexp (-(2 * e) * |t|)
      rw [mul_left_comm, ← Real.exp_add, h.1]; /-> ⊢ C * rexp (z.re * t + k * t) ≤ (C + D) * rexp (-(2 * e) * -t) -/ gcongr <;> nlinarith
  have i : LI f s := ((int_abs' (e := 2 * e) (by positivity)).const_mul _).mono'
    (Continuous.aestronglyMeasurable (by fun_prop)) (.of_forall fun t => bd t s (by simpa))
  refine ⟨i, hasDerivAt_integral_of_dominated_loc_of_deriv_le (Metric.ball_mem_nhds s e0)
    (F := fun z (t : ℝ) => cexp (z * t) * f t) (F' := fun z (t : ℝ) => cexp (z * t) * (t * f t))
    (.of_forall fun z => Continuous.aestronglyMeasurable (by fun_prop)) i
    (Continuous.aestronglyMeasurable (by fun_prop)) (.of_forall fun t z hz => ?_)
    ((int_abs' e0).const_mul ((C + D) / e))
    (.of_forall fun t z _ => ((((hasDerivAt_id' z).mul_const (t : ℂ)).cexp).mul_const _).congr_deriv (by ring))⟩
  --> t : ℝ;  z : ℂ;  hz : z ∈ Metric.ball s e
  --> ⊢ ‖cexp (z * ↑t) * (↑t * f t)‖ ≤ (C + D) / e * rexp (-e * |t|)
  rw [mul_left_comm, norm_mul, norm_real, Real.norm_eq_abs]
  --> ⊢ |t| * ‖cexp (z * ↑t) * f t‖ ≤ (C + D) / e * rexp (-e * |t|)
  have : |t| ≤ Real.exp (e * |t|) / e := by rw [le_div_iff₀ e0]; /-> ⊢ |t| * e ≤ rexp (e * |t|) -/ linarith [Real.add_one_le_exp (e * |t|)]
  refine (mul_le_mul this (bd t z hz) (by positivity) (by positivity)).trans_eq ?_
  --> ⊢ rexp (e * |t|) / e * ((C + D) * rexp (-(2 * e) * |t|)) = (C + D) / e * rexp (-e * |t|)
  rw [show -e * |t| = e * |t| + -(2 * e) * |t| by ring, Real.exp_add]; /-> ⊢ … = (C + D) / e * (rexp (e * |t|) * rexp (-(2 * e) * |t|)) -/ ring

lemma Dk.lt (h : Dk k f) (hs : 0 < k + s.re) : LI f s ∧ ContinuousAt (Lt f) s :=
  have := (h ((k - s.re) / 2) (by linarith)).lt (s := s) (h (-s.re - 1) (by linarith)) (by linarith) (by linarith)
  ⟨this.1, this.2.2.continuousAt⟩

lemma LI.hl (h : LI f s) : HL f s (Lt f s) := ⟨h, rfl⟩
lemma HL.eq (h : HL f s v) (e : ∀ t, g t = f t) : HL g s v := funext e ▸ h
lemma HL.add (h : HL f s u) (h' : HL g s v) : HL (fun t => f t + g t) s (u + v) := by
  simp only [HL, LI, Lt, mul_add] at *
  --> h : Integrable (fun t => cexp (s * ↑t) * f t) volume ∧ ∫ (t : ℝ), cexp (s * ↑t) * f t = u
  --> h' : Integrable (fun t => cexp (s * ↑t) * g t) volume ∧ ∫ (t : ℝ), cexp (s * ↑t) * g t = v
  --> ⊢ Integrable (fun t => cexp (s * ↑t) * f t + cexp (s * ↑t) * g t) volume ∧ ∫ (t : ℝ), cexp (s * ↑t) * f t + cexp (s * ↑t) * g t = u + v
  exact ⟨h.1.add h'.1, by rw [integral_add h.1 h'.1, h.2, h'.2]⟩
lemma HL.cmul (h : HL f s u) (c : ℂ) : HL (fun t => c * f t) s (c * u) := by
  simp only [HL, LI, Lt, mul_left_comm _ c] at *
  --> h : Integrable (fun t => cexp (s * ↑t) * f t) volume ∧ ∫ (t : ℝ), cexp (s * ↑t) * f t = u
  --> ⊢ Integrable (fun t => c * (cexp (s * ↑t) * f t)) volume ∧ ∫ (t : ℝ), c * (cexp (s * ↑t) * f t) = c * u
  exact ⟨h.1.const_mul c, by rw [integral_const_mul, h.2]⟩
lemma HL.up (h : HL f (s + 1) u) : HL (fun t => cexp t * f t) s u := by
  simpa only [HL, LI, Lt, add_mul, one_mul, exp_add, mul_assoc] using h

lemma LI.parts (h : LI f s) (h' : LI g s) (d : ∀ t, HasDerivAt f (g t) t) : HL g s (-s * Lt f s) := by
  have a := (h.hl.cmul s).add h'.hl
  --> a : HL (fun t => s * f t + g t) s (s * Lt f s + Lt g s)
  have := integral_eq_zero_of_hasDerivAt_of_integrable (fun t : ℝ =>
    ((((hasDerivAt_id' (t : ℂ)).const_mul s).cexp.comp_ofReal).fun_mul (d t)).congr_deriv (by ring)) a.1 h
  --> this : ∫ (x : ℝ), cexp (s * ↑x) * (fun t => s * f t + g t) x = 0
  exact ⟨h', by linear_combination a.2.symm.trans this⟩

lemma HL.corr (h : HL f s u) (h' : HL g (-s) v) : HL (fun d => ∫ t, f (t + d) * g t) s (u * v) := by
  have i := Integrable.comp_neg h'.1
  --> i : Integrable (fun t => cexp (-s * ↑(-t)) * g (-t)) volume
  have e : (fun d : ℝ => cexp (s * d) * ∫ t, f (t + d) * g t) = convolution (fun t : ℝ => cexp (-s * (-t : ℝ)) * g (-t))
      (fun t : ℝ => cexp (s * t) * f t) (ContinuousLinearMap.mul ℝ ℂ) := by
    ext d
    --> d : ℝ  ⊢ … = convolution … (fun t => cexp (s * ↑t) * f t) (ContinuousLinearMap.mul ℝ ℂ) volume d
    rw [convolution_def, ← integral_const_mul, ← integral_neg_eq_self]
    --> ⊢ ∫ (x : ℝ), cexp (s * ↑d) * (f (-x + d) * g (-x)) = ∫ (t : ℝ), ((ContinuousLinearMap.mul ℝ ℂ) (cexp (-s * ↑(-t)) * g (-t))) (cexp (s * ↑(d - t)) * f (d - t)) ∂volume
    congr 1; ext t
    --> t : ℝ  ⊢ cexp (s * ↑d) * (f (-t + d) * g (-t)) = …
    rw [ContinuousLinearMap.mul_apply', mul_mul_mul_comm, ← exp_add]; push_cast; /-> ⊢ cexp (s * ↑d) * (f (-t + d) * g (-t)) = cexp (-s * -↑t + s * (↑d - ↑t)) * (g (-t) * f (d - t)) -/ ring_nf
  simp only [HL, LI, Lt, e]
  --> ⊢ Integrable (convolution (fun t => cexp (-s * ↑(-t)) * g (-t)) (fun t => cexp (s * ↑t) * f t) (ContinuousLinearMap.mul ℝ ℂ) volume) volume ∧ integral volume (convolution (fun t => cexp (-s * ↑(-t)) * g (-t)) (fun t => cexp (s * ↑t) * f t) (ContinuousLinearMap.mul ℝ ℂ) volume) = u * v
  refine ⟨i.integrable_convolution _ h.1, ?_⟩
  --> ⊢ integral volume (convolution (fun t => cexp (-s * ↑(-t)) * g (-t)) (fun t => cexp (s * ↑t) * f t) (ContinuousLinearMap.mul ℝ ℂ) volume) = u * v
  rw [integral_convolution _ i h.1, integral_neg_eq_self fun t : ℝ => cexp (-s * t) * g t, ← h.2, ← h'.2]
  --> ⊢ ((ContinuousLinearMap.mul ℝ ℂ) (∫ (x : ℝ), cexp (-s * ↑x) * g x ∂volume)) (∫ (x : ℝ), cexp (s * ↑x) * f x) = Lt f s * Lt g (-s)
  exact mul_comm _ _

lemma from_bot {B B' : ℝ → ℝ} (d : ∀ t, HasDerivAt f (g t) t) (dB : ∀ t, HasDerivAt B (B' t) t)
    (B0 : ∀ t, 0 ≤ B t) (h : ∀ t, ‖g t‖ ≤ B' t) (lim : Tendsto f atBot (𝓝 v)) (t : ℝ) : ‖f t - v‖ ≤ B t := by
  refine le_of_tendsto (lim.const_sub (f t)).norm ((eventually_le_atBot t).mono fun x hx => ?_)
  --> x : ℝ;  hx : x ≤ t  ⊢ ‖f t - f x‖ ≤ B t
  exact image_norm_le_of_norm_deriv_right_le_deriv_boundary (f := fun t => f t - f x)
    (fun t _ => ((d t).sub_const _).continuousAt.continuousWithinAt) (fun t _ => ((d t).sub_const _).hasDerivWithinAt)
    (by simpa using B0 x) dB (fun t _ => h t) ⟨hx, le_rfl⟩

lemma logistic (h0 : 0 < s.re) (h1 : s.re < 1) : HL (fun t => (1 + cexp t)⁻¹) s (π / sin (π * s)) := by
  have h2 : 0 < (1 - s).re := by simpa
  have b := Gamma_mul_Gamma_eq_betaIntegral h0 h2
  --> b : Gamma s * Gamma (1 - s) = Gamma (s + (1 - s)) * s.betaIntegral (1 - s)
  rw [add_sub_cancel, Gamma_one, one_mul] at b
  --> b : Gamma s * Gamma (1 - s) = s.betaIntegral (1 - s)
  suffices Lt (fun t => (1 + cexp t)⁻¹) s = Gamma s * Gamma (1 - s) from
    ⟨Integrable.of_integral_ne_zero (this.trans_ne (mul_ne_zero (Gamma_ne_zero_of_re_pos h0) (Gamma_ne_zero_of_re_pos h2))),
      this.trans (Gamma_mul_Gamma_one_sub s)⟩
  rw [b, betaIntegral, intervalIntegral.integral_of_le zero_le_one, integral_Ioc_eq_integral_Ioo, ← Real.range_sigmoid,
    ← image_univ, integral_image_eq_integral_abs_deriv_smul .univ (fun t _ => (Real.hasDerivAt_sigmoid t).hasDerivWithinAt)
      Real.sigmoid_injective.injOn, Measure.restrict_univ, Lt]
  --> ⊢ ∫ (t : ℝ), cexp (s * ↑t) * (1 + cexp ↑t)⁻¹ = ∫ (x : ℝ), |x.sigmoid * (1 - x.sigmoid)| • (↑x.sigmoid ^ (s - 1) * (1 - ↑x.sigmoid) ^ (1 - s - 1))
  congr 1; ext t
  --> t : ℝ
  --> ⊢ cexp (s * ↑t) * (1 + cexp ↑t)⁻¹ = |t.sigmoid * (1 - t.sigmoid)| • (↑t.sigmoid ^ (s - 1) * (1 - ↑t.sigmoid) ^ (1 - s - 1))
  obtain ⟨x, hx⟩ : ∃ x, Real.exp x = (1 + Real.exp t)⁻¹ := ⟨_, Real.exp_log (by positivity)⟩
  have e1 : Real.sigmoid t = Real.exp (t + x) := by
    rw [Real.sigmoid_def, Real.exp_add, hx, Real.exp_neg]; field_simp; /-> ⊢ 1 + rexp t = rexp t + 1 -/ ring
  have e2 : 1 - Real.sigmoid t = Real.exp x := by rw [e1, Real.exp_add, hx]; field_simp; /-> ⊢ 1 + rexp t - rexp t = 1 -/ ring
  have p : ∀ (x : ℝ) (z : ℂ), (Real.exp x : ℂ) ^ z = cexp (x * z) := fun x z => by
    --> hx : rexp x✝ = (1 + rexp t)⁻¹;  e1 : t.sigmoid = rexp (t + x✝);  e2 : 1 - t.sigmoid = rexp x✝;  z : ℂ
    --> ⊢ ↑(rexp x) ^ z = cexp (↑x * z)
    rw [cpow_def_of_ne_zero (by simp), ← ofReal_log (Real.exp_nonneg x), Real.log_exp]
  rw [show (1 + cexp t)⁻¹ = (Real.exp x : ℝ) by rw [hx]; /-> ⊢ (1 + cexp ↑t)⁻¹ = ↑(1 + rexp t)⁻¹ -/ simp,
    show 1 - (Real.sigmoid t : ℂ) = (Real.exp x : ℝ) by rw [← e2]; simp, e2, e1, p, p, abs_of_pos (by positivity)]
  --> ⊢ cexp (s * ↑t) * ↑(rexp x) = (rexp (t + x) * rexp x) • (cexp (↑(t + x) * (s - 1)) * cexp (↑x * (1 - s - 1)))
  simp only [real_smul, ofReal_mul, ofReal_exp, ← exp_add]; push_cast; /-> ⊢ cexp (s * ↑t + ↑x) = cexp (↑t + ↑x + ↑x + ((↑t + ↑x) * (s - 1) + ↑x * (1 - s - 1))) -/ ring_nf

def Ik (q : ℝ) (s : ℂ) : ℂ := π * cexp (q * (π * s / 2) * I) / sin (π * s)

lemma sin_pi_ne (h : 0 < s.re ∧ s.re < 1 ∨ s.im ≠ 0) : sin (π * s) ≠ 0 := by
  rw [sin_ne_zero_iff]; intro k hk
  --> k : ℤ;  hk : ↑π * s = ↑k * ↑π  ⊢ False
  obtain rfl : s = k := mul_left_cancel₀ (ofReal_ne_zero.2 Real.pi_ne_zero) (hk.trans (mul_comm _ _))
  simp at h; norm_cast at h; /-> h : 0 < k ∧ k < 1 -/ omega

lemma ker_ne {q : ℝ} (t : ℝ) : 1 - q * I * cexp t ≠ 0 := fun h => by simpa [exp_im] using congrArg re h

lemma ker0 {q : ℝ} (hq : q = 1 ∨ q = -1) (h0 : 0 < s.re) (h1 : s.re < 1) :
    HL (fun t => (1 - q * I * cexp t)⁻¹) s (Ik q s) := by
  have two : ∀ s : ℂ, 0 < s.re → s.re < 2 → HL (fun t => (1 + cexp t ^ 2)⁻¹) s (π / sin (π * (s / 2)) / 2) := by
    intro s h0 h1
    --> h0✝ : 0 < s✝.re;  h1✝ : s✝.re < 1;  h1 : s.re < 2
    obtain ⟨i, e⟩ := logistic (s := s / 2) (by simpa) (by simp; /-> ⊢ s.re / 2 < 1 -/ linarith)
    --> i : LI (fun t => (1 + cexp ↑t)⁻¹) (s / 2)
    --> e : Lt (fun t => (1 + cexp ↑t)⁻¹) (s / 2) = ↑π / sin (↑π * (s / 2))
    have : (fun t : ℝ => cexp (s * t) * (1 + cexp t ^ 2)⁻¹) =
        fun t : ℝ => cexp (s / 2 * (2 * t : ℝ)) * (1 + cexp (2 * t : ℝ))⁻¹ := by
      ext t; rw [← exp_nat_mul]; push_cast; /-> t : ℝ  ⊢ cexp (s * ↑t) * (1 + cexp (2 * ↑t))⁻¹ = cexp (s / 2 * (2 * ↑t)) * (1 + cexp (2 * ↑t))⁻¹ -/ ring_nf
    simp only [HL, LI, Lt, this]
    --> ⊢ Integrable (fun t => cexp (s / 2 * ↑(2 * t)) * (1 + cexp ↑(2 * t))⁻¹) volume ∧ ∫ (t : ℝ), cexp (s / 2 * ↑(2 * t)) * (1 + cexp ↑(2 * t))⁻¹ = ↑π / sin (↑π * (s / 2)) / 2
    refine ⟨Integrable.comp_mul_left' i two_ne_zero, ?_⟩
    --> ⊢ ∫ (t : ℝ), cexp (s / 2 * ↑(2 * t)) * (1 + cexp ↑(2 * t))⁻¹ = ↑π / sin (↑π * (s / 2)) / 2
    rw [Measure.integral_comp_mul_left fun t : ℝ => cexp (s / 2 * t) * (1 + cexp t)⁻¹, ← e, Lt]
    --> ⊢ |2⁻¹| • ∫ (y : ℝ), cexp (s / 2 * ↑y) * (1 + cexp ↑y)⁻¹ = (∫ (t : ℝ), cexp (s / 2 * ↑t) * (1 + cexp ↑t)⁻¹) / 2
    simp; /-> ⊢ 2⁻¹ * ∫ (y : ℝ), cexp (s / 2 * ↑y) * (1 + cexp ↑y)⁻¹ = (∫ (y : ℝ), cexp (s / 2 * ↑y) * (1 + cexp ↑y)⁻¹) / 2 -/ ring
  have n := sin_pi_ne (s := s) (.inl ⟨h0, h1⟩)
  --> n : sin (↑π * s) ≠ 0
  have a := (two s h0 (by linarith)).add ((two (s + 1) (by simp; linarith) (by simp; linarith)).up.cmul (q * I))
  --> a : HL (fun t => (1 + cexp ↑t ^ 2)⁻¹ + ↑q * I * (cexp ↑t * (1 + cexp ↑t ^ 2)⁻¹)) s (↑π / sin (↑π * (s / 2)) / 2 + ↑q * I * (↑π / sin (↑π * ((s + 1) / 2)) / 2))
  refine (congrArg (HL _ s) ?_).mp (a.eq fun t => ?_)
  --> ⊢ ↑π / sin (↑π * (s / 2)) / 2 + ↑q * I * (↑π / sin (↑π * ((s + 1) / 2)) / 2) = Ik q s
  · rw [Ik, exp_mul_I, show π * ((s + 1) / 2) = π * s / 2 + π / 2 by ring, sin_add_pi_div_two, ← mul_div_assoc (π : ℂ)]
    --> ⊢ ↑π / sin (↑π * s / 2) / 2 + ↑q * I * (↑π / cos (↑π * s / 2) / 2) = ↑π * (cos (↑q * (↑π * s / 2)) + sin (↑q * (↑π * s / 2)) * I) / sin (↑π * s)
    rw [show sin (π * s) = 2 * sin (π * s / 2) * cos (π * s / 2) by rw [← sin_two_mul]; ring_nf] at n ⊢
    --> n : 2 * sin (↑π * s / 2) * cos (↑π * s / 2) ≠ 0  ⊢ … = … / (2 * sin (↑π * s / 2) * cos (↑π * s / 2))
    generalize π * s / 2 = x at *
    --> x : ℂ;  n : 2 * sin x * cos x ≠ 0
    --> ⊢ ↑π / sin x / 2 + ↑q * I * (↑π / cos x / 2) = ↑π * (cos (↑q * x) + sin (↑q * x) * I) / (2 * sin x * cos x)
    have n1 := right_ne_zero_of_mul n
    --> n1 : cos x ≠ 0
    have n2 := right_ne_zero_of_mul (left_ne_zero_of_mul n)
    --> n2 : sin x ≠ 0
    rcases hq with rfl | rfl <;> simp <;> field_simp
  --> t : ℝ  ⊢ (1 - ↑q * I * cexp ↑t)⁻¹ = (1 + cexp ↑t ^ 2)⁻¹ + ↑q * I * (cexp ↑t * (1 + cexp ↑t ^ 2)⁻¹)
  · have : 1 + cexp t ^ 2 = (1 - q * I * cexp t) * (1 - (-q : ℝ) * I * cexp t) := by
      rcases hq with rfl | rfl <;> push_cast <;> linear_combination cexp t ^ 2 * I_sq
    rw [← mul_assoc, ← one_add_mul, this, show 1 + q * I * cexp t = 1 - (-q : ℝ) * I * cexp t by simp, mul_inv_rev,
      mul_inv_cancel_left₀ (ker_ne t)]

lemma ker1 {q : ℝ} (hq : q = 1 ∨ q = -1) (h0 : 0 < s.re) (h1 : s.re < 1) :
    HL (fun t => t * (1 - q * I * cexp t)⁻¹) s ((q * π / 2 * I - π * cos (π * s) / sin (π * s)) * Ik q s) := by
  have c : Continuous fun t : ℝ => (1 - q * I * cexp t)⁻¹ := Continuous.inv₀ (by fun_prop) ker_ne
  obtain ⟨-, i, d⟩ := Gr.lt (k := 0) (l := -1) (s := s)
    ⟨c, 1, by simp, fun t => by simpa using inv_le_one_of_one_le₀ (le_trans (by simp [exp_im]) (re_le_norm (1 - q * I * cexp t)))⟩
    ⟨c, 1, by simp, fun t => by
      --> t : ℝ  ⊢ ‖(fun t => (1 - ↑q * I * cexp ↑t)⁻¹) t‖ ≤ 1 * rexp (-1 * t)
      simpa [Real.exp_neg] using inv_anti₀ (Real.exp_pos t) (le_trans (by rcases hq with rfl | rfl <;> simp [exp_re])
        (abs_im_le_norm (1 - q * I * cexp t)))⟩ (by linarith) (by linarith)
  --> i : LI (fun t => ↑t * (1 - ↑q * I * cexp ↑t)⁻¹) s
  --> d : HasDerivAt (Lt fun t => (1 - ↑q * I * cexp ↑t)⁻¹) (Lt (fun t => ↑t * (1 - ↑q * I * cexp ↑t)⁻¹) s) s
  have n := sin_pi_ne (s := s) (.inl ⟨h0, h1⟩)
  --> n : sin (↑π * s) ≠ 0
  have p := (hasDerivAt_id' s).const_mul (π : ℂ)
  --> p : HasDerivAt (fun y => ↑π * y) (↑π * 1) s
  have d' : HasDerivAt (Ik q) _ s := ((((p.div_const 2).const_mul (q : ℂ)).mul_const I).cexp.const_mul (π : ℂ)).div p.csin n
  --> d' : HasDerivAt (Ik q) ((↑π * (cexp (↑q * (↑π * s / 2) * I) * (↑q * (↑π * 1 / 2) * I)) * sin (↑π * s) - ↑π * cexp (↑q * (↑π * s / 2) * I) * (cos (↑π * s) * (↑π * 1))) / sin (↑π * s) ^ 2) s
  refine ⟨i, (d.unique (d'.congr_of_eventuallyEq (eventually_of_mem
    ((isOpen_Ioo.preimage continuous_re).mem_nhds ⟨h0, h1⟩) fun z hz => (ker0 hq hz.1 hz.2).2))).trans ?_⟩
  --> ⊢ (↑π * (cexp (↑q * (↑π * s / 2) * I) * (↑q * (↑π * 1 / 2) * I)) * sin (↑π * s) - ↑π * cexp (↑q * (↑π * s / 2) * I) * (cos (↑π * s) * (↑π * 1))) / sin (↑π * s) ^ 2 = … * Ik q s
  rw [Ik]; generalize cexp _ = E; /-> E : ℂ  ⊢ (↑π * (E * (↑q * (↑π * 1 / 2) * I)) * sin (↑π * s) - ↑π * E * (cos (↑π * s) * (↑π * 1))) / sin (↑π * s) ^ 2 = … * (↑π * E / sin (↑π * s)) -/ field_simp
end

def U2 (a b c : ℝ) (U U1 : ℝ → ℂ) (t : ℝ) : ℂ :=
  I * ((cexp t * (1 + I)) ^ 2 + a * (cexp t * (1 + I))) * U1 t -
    ((b - I) * (cexp t * (1 + I)) ^ 2 + (c - I * a / 2) * (cexp t * (1 + I))) * U t

/-- The recessive solution times its own Gaussian, along the diagonal. -/
structure Mom (a b c : ℝ) (m : ℂ) (U U1 : ℝ → ℂ) : Prop where
  d1 : ∀ t, HasDerivAt U (U1 t) t
  d2 : ∀ t, HasDerivAt U1 (U2 a b c U U1 t) t
  k0 : Dk 0 U
  k1 : Dk 0 U1
  l0 : Tendsto (fun t => U t - t) atBot (𝓝 m)
  l1 : Tendsto U1 atBot (𝓝 1)

section
variable {a b c : ℝ} {m m' s : ℂ} {U U1 W W1 : ℝ → ℂ}

lemma Mom.k2 (h : Mom a b c m U U1) : Dk 1 (U2 a b c U U1) :=
  ((((h.k1.cmul (I * (1 + I) ^ 2)).add (h.k0.cmul (-(b - I) * (1 + I) ^ 2))).up0.add
    ((h.k1.cmul (I * a * (1 + I))).add (h.k0.cmul (-(c - I * a / 2) * (1 + I))))).up.le (l := 1)).eq
    fun t => by rw [U2]; /-> ⊢ I * ((cexp ↑t * (1 + I)) ^ 2 + ↑a * (cexp ↑t * (1 + I))) * U1 t - ((↑b - I) * (cexp ↑t * (1 + I)) ^ 2 + (↑c - I * ↑a / 2) * (cexp ↑t * (1 + I))) * U t = cexp ↑t * (cexp ↑t * (I * (1 + I) ^ 2 * U1 t + -(↑b - I) * (1 + I) ^ 2 * U t) + (I * ↑a * (1 + I) * U1 t + -(↑c - I * ↑a / 2) * (1 + I) * U t)) -/ ring

lemma Mom.one (h : Mom a b c m U U1) {k : ℝ} (h0 : 0 < k) (h1 : k < 1) : Gr k fun t => U1 t - 1 := by
  obtain ⟨-, C, C0, H⟩ := h.k2 k h1
  --> C : ℝ;  C0 : 0 ≤ C;  H : ∀ (t : ℝ), ‖U2 a b c U U1 t‖ ≤ C * rexp (k * t)
  exact ⟨(h.k1 (-1) (by simp)).1.sub continuous_const, C / k, by positivity,
    from_bot h.d2 (fun t => ((hasDerivAt_id' t).const_mul k).exp.const_mul _) (fun t => by positivity)
      (fun t => (H t).trans_eq (by field_simp)) h.l1⟩

lemma Mom.hl1 (h : Mom a b c m U U1) (hs : 0 < s.re) : HL U s (Lt U s) ∧ HL U1 s (-s * Lt U s) :=
  ⟨(h.k0.lt (by simpa)).1.hl, (h.k0.lt (by simpa)).1.parts (h.k1.lt (by simpa)).1 h.d1⟩

lemma Mom.sq (h : Mom a b c m U U1) (hs : 0 < s.re) : Lt (U2 a b c U U1) s = s ^ 2 * Lt U s := by
  rw [((h.hl1 hs).2.1.parts (h.k2.lt (by linarith)).1 h.d2).2, (h.hl1 hs).2.2]; /-> ⊢ -s * (-s * Lt U s) = s ^ 2 * Lt U s -/ ring

lemma Mom.recur (h : Mom a b c m U U1) (hs : 0 ≤ s.re) : Lt (U2 a b c U U1) s =
    2 * (s + 1 - b * I) * Lt U (s + 1 + 1) - (1 + I) * (c + I * a * (s + 1 / 2)) * Lt U (s + 1) := by
  obtain ⟨a0, a1⟩ := h.hl1 (s := s + 1) (by simp; /-> ⊢ 0 < s.re + 1 -/ linarith)
  --> a0 : HL U (s + 1) (Lt U (s + 1));  a1 : HL U1 (s + 1) (-(s + 1) * Lt U (s + 1))
  obtain ⟨b0, b1⟩ := h.hl1 (s := s + 1 + 1) (by simp; /-> ⊢ 0 < s.re + 1 + 1 -/ linarith)
  --> b0 : HL U (s + 1 + 1) (Lt U (s + 1 + 1));  b1 : HL U1 (s + 1 + 1) (-(s + 1 + 1) * Lt U (s + 1 + 1))
  rw [((((b1.cmul (I * (1 + I) ^ 2)).add (b0.cmul (-(b - I) * (1 + I) ^ 2))).up.add
    ((a1.cmul (I * a * (1 + I))).add (a0.cmul (-(c - I * a / 2) * (1 + I))))).up.eq (g := U2 a b c U U1)
    fun t => by rw [U2]; ring).2]
  --> ⊢ I * (1 + I) ^ 2 * (-(s + 1 + 1) * Lt U (s + 1 + 1)) + -(↑b - I) * (1 + I) ^ 2 * Lt U (s + 1 + 1) + (I * ↑a * (1 + I) * (-(s + 1) * Lt U (s + 1)) + -(↑c - I * ↑a / 2) * (1 + I) * Lt U (s + 1)) = …
  have := I_sq
  --> this : I ^ 2 = -1
  grind

lemma Lt_conj (f : ℝ → ℂ) (s : ℂ) : Lt (fun t => conj (f t)) (conj s) = conj (Lt f s) := by
  simp [Lt, ← integral_conj, ← exp_conj]

/-- The exact relation between the coefficients of two recessive solutions and their defects. -/
lemma Mom.bilinear (h : Mom a b c m U U1) {q : ℝ} (hq : q = 1 ∨ q = -1) (h' : Mom (q * a) b (q * c) m' W W1)
    (b0 : b ≠ 0) :
    (m - conj m' + (q * π / 2 * I - π * cos (π * (b * I)) / sin (π * (b * I)))) * Ik q (b * I) * (b * I) ^ 2 =
      -(Lt (U2 a b c U U1) (b * I) * conj (Lt (U2 (q * a) b (q * c) W W1) (b * I))) := by
  obtain ⟨V, hV⟩ : ∃ V, V = fun t => conj (W t) := ⟨_, rfl⟩
  obtain ⟨V1, hV1⟩ : ∃ V, V = fun t => conj (W1 t) := ⟨_, rfl⟩
  obtain ⟨V2, hV2⟩ : ∃ V, V = fun t => conj (U2 (q * a) b (q * c) W W1 t) := ⟨_, rfl⟩
  obtain ⟨r, hr⟩ : ∃ r : ℂ, r = q * (1 - I) := ⟨_, rfl⟩
  have q2 : (q : ℂ) ^ 2 = 1 := by rcases hq with rfl | rfl <;> simp
  have i2 := I_sq
  --> i2 : I ^ 2 = -1
  have dV : ∀ t, HasDerivAt V (V1 t) t := by rw [hV, hV1]; /-> ⊢ ∀ (t : ℝ), HasDerivAt (fun t => (starRingEnd ℂ) (W t)) ((fun t => (starRingEnd ℂ) (W1 t)) t) t -/ exact fun t => (h'.d1 t).star
  have dV1 : ∀ t, HasDerivAt V1 (V2 t) t := by rw [hV1, hV2]; /-> ⊢ ∀ (t : ℝ), HasDerivAt (fun t => (starRingEnd ℂ) (W1 t)) ((fun t => (starRingEnd ℂ) (U2 (q * a) b (q * c) W W1 t)) t) t -/ exact fun t => (h'.d2 t).star
  have eV2 : ∀ t : ℝ, V2 t = -I * ((cexp t * r) ^ 2 + a * (cexp t * r)) * V1 t -
      ((b + I) * (cexp t * r) ^ 2 + (c + I * a / 2) * (cexp t * r)) * V t := fun t => by
    --> t : ℝ
    --> ⊢ V2 t = -I * ((cexp ↑t * r) ^ 2 + ↑a * (cexp ↑t * r)) * V1 t - ((↑b + I) * (cexp ↑t * r) ^ 2 + (↑c + I * ↑a / 2) * (cexp ↑t * r)) * V t
    simp only [hV, hV1, hV2, hr, U2, map_sub, map_mul, map_add, map_pow, map_one, map_div₀, map_ofNat, conj_I,
      conj_ofReal, ← exp_conj]
    rcases hq with rfl | rfl <;> push_cast <;> ring
  have k0 : Dk 0 V := hV ▸ fun l hl => (h'.k0 l hl).cj
  have k1 : Dk 0 V1 := hV1 ▸ fun l hl => (h'.k1 l hl).cj
  have k2 : Dk 1 V2 := hV2 ▸ fun l hl => (h'.k2 l hl).cj
  have one : ∀ k : ℝ, 0 < k → k < 1 → Gr k fun t => V1 t - 1 := fun k h0 h1 => by simpa [hV1] using (h'.one h0 h1).cj
  have l0 : Tendsto (fun t => V t - t) atBot (𝓝 (conj m')) := by simpa [hV] using h'.l0.star
  have eT : conj (Lt (U2 (q * a) b (q * c) W W1) (b * I)) = Lt V2 (-(b * I)) := by rw [← Lt_conj, hV2]; /-> ⊢ Lt (fun t => (starRingEnd ℂ) (U2 (q * a) b (q * c) W W1 t)) ((starRingEnd ℂ) (↑b * I)) = Lt (fun t => (starRingEnd ℂ) (U2 (q * a) b (q * c) W W1 t)) (-(↑b * I)) -/ simp
  rw [eT]
  --> ⊢ … = -(Lt (U2 a b c U U1) (↑b * I) * Lt V2 (-(↑b * I)))
  clear eT hV hV1 hV2 h'
  set F : ℝ → ℂ := fun t => (1 + I) * r * (cexp t * ((b - I) * U t + -I * U1 t)) with hF
  have kF : Dk 0 F := ((h.k0.cmul _).add (h.k1.cmul _)).up0.cmul _
  have key : ∀ d : ℝ, (∫ t, U1 (t + d) * (V1 t - 1)) + ∫ t, F (t + d) * (cexp t * V t) =
      d * (1 - q * I * cexp d)⁻¹ + (m - conj m') * (1 - q * I * cexp d)⁻¹ := by
    intro d
    --> d : ℝ
    have n := ker_ne (q := q) d
    --> n : 1 - ↑q * I * cexp ↑d ≠ 0
    have hw : ∀ t : ℝ, cexp (t + d : ℝ) * (1 + I) = q * I * cexp d * (cexp t * r) := fun t => by
      --> t : ℝ  ⊢ cexp ↑(t + d) * (1 + I) = ↑q * I * cexp ↑d * (cexp ↑t * r)
      rw [ofReal_add, exp_add, hr]; /-> ⊢ cexp ↑t * cexp ↑d * (1 + I) = ↑q * I * cexp ↑d * (cexp ↑t * (↑q * (1 - I))) -/ linear_combination (cexp t * cexp d) * (i2 + (I ^ 2 - I) * q2)
    generalize q * I * cexp d = l at *
    --> l : ℂ;  n : 1 - l ≠ 0;  hw : ∀ (t : ℝ), cexp ↑(t + d) * (1 + I) = l * (cexp ↑t * r)
    --> ⊢ … = ↑d * (1 - l)⁻¹ + (m - (starRingEnd ℂ) m') * (1 - l)⁻¹
    have int : ∀ {f : ℝ → ℂ} {k l : ℝ}, Gr k f → Gr l f → 0 < k → l < 0 → Integrable f := fun h1 h2 hk hl => by
      --> h1 : Gr k✝ f✝;  h2 : Gr l✝ f✝;  hk : 0 < k✝;  hl : l✝ < 0  ⊢ Integrable f✝ volume
      simpa [LI] using (h1.lt (s := 0) h2 (by simpa) (by simpa)).1
    have s0 : Dk 0 fun t => U (t + d) := fun l hl => (h.k0 l hl).shift d
    have s1 : Dk 0 fun t => U1 (t + d) := fun l hl => (h.k1 l hl).shift d
    have o := one (1 / 2) (by norm_num) (by norm_num)
    --> o : Gr (1 / 2) fun t => V1 t - 1
    have o' := k0.up (1 / 2) (by norm_num)
    --> o' : Gr (1 / 2) fun t => cexp ↑t * V t
    have i1 := int ((s1 (-1 / 4) (by norm_num)).mul o) ((s1 (-1) (by norm_num)).mul o) (by norm_num) (by norm_num)
    --> i1 : Integrable (fun t => U1 (t + d) * (V1 t - 1)) volume
    have i2 := int (((kF (-1 / 4) (by norm_num)).shift d).mul o') (((kF (-1) (by norm_num)).shift d).mul o')
      (by norm_num) (by norm_num)
    --> i2 : Integrable (fun t => F (t + d) * (cexp ↑t * V t)) volume
    have big := (((s0.mul k0).cmul (-I * l * r ^ 2)).up0.add ((s0.mul k0).cmul (-I * l * a * r))).up
    --> big : Dk (0 + 1) fun t => cexp ↑t * (cexp ↑t * (-I * l * r ^ 2 * (U (t + d) * V t)) + -I * l * ↑a * r * (U (t + d) * V t))
    have top := ((((k0.mul s1).add ((s0.mul k1).cmul (-l))).add (s0.cmul (l - 1))).add (big.le (l := 0))).top
    --> top : Tendsto (fun t => V t * U1 (t + d) + -l * (U (t + d) * V1 t) + (l - 1) * U (t + d) + cexp ↑t * (cexp ↑t * (-I * l * r ^ 2 * (U (t + d) * V t)) + -I * l * ↑a * r * (U (t + d) * V t))) atTop (𝓝 0)
    have bot := (((((l0.sub (h.l0.comp (tendsto_atBot_add_const_right _ d tendsto_id))).sub_const (d : ℂ)).add
      (((k0 (-1 / 4) (by norm_num)).mul ((h.one (k := 1 / 2) (by norm_num) (by norm_num)).shift d)).bot (by norm_num))).add
      ((((s0 (-1 / 4) (by norm_num)).mul o).bot (by norm_num)).const_mul (-l))).add
      ((big (1 / 2) (by norm_num)).bot (by norm_num)))
    --> bot : Tendsto (fun x => V x - ↑x - ((fun t => U t - ↑t) ∘ fun x => id x + d) x - ↑d + V x * (U1 (x + d) - 1) + -l * (U (x + d) * (V1 x - 1)) + cexp ↑x * (cexp ↑x * (-I * l * r ^ 2 * (U (x + d) * V x)) + -I * l * ↑a * r * (U (x + d) * V x))) atBot (𝓝 ((starRingEnd ℂ) m' - m - ↑d + 0 + -l * 0 + 0))
    have := integral_of_hasDerivAt_of_tendsto (fun t => ?_) ((i1.fun_add i2).const_mul (1 - l))
      (bot.congr fun t => by simp only [Function.comp, id]; push_cast; ring) top
    --> this : ∫ (x : ℝ), (1 - l) * (U1 (x + d) * (V1 x - 1) + F (x + d) * (cexp ↑x * V x)) = 0 - ((starRingEnd ℂ) m' - m - ↑d + 0 + -l * 0 + 0)
    · rw [integral_const_mul, integral_add i1 i2] at this
      --> this : (1 - l) * (∫ (a : ℝ), U1 (a + d) * (V1 a - 1) ∂volume + ∫ (a : ℝ), F (a + d) * (cexp ↑a * V a) ∂volume) = …
      rw [← add_mul, eq_mul_inv_iff_mul_eq₀ n]; /-> ⊢ (… + …) * (1 - l) = ↑d + (m - (starRingEnd ℂ) m') -/ linear_combination this
    --> t : ℝ
    --> ⊢ HasDerivAt (fun t => V t * U1 (t + d) + -l * (U (t + d) * V1 t) + (l - 1) * U (t + d) + cexp ↑t * (cexp ↑t * (-I * l * r ^ 2 * (U (t + d) * V t)) + -I * l * ↑a * r * (U (t + d) * V t))) ((1 - l) * (U1 (t + d) * (V1 t - 1) + F (t + d) * (cexp ↑t * V t))) t
    have u0 := (h.d1 (t + d)).comp_add_const t d
    --> u0 : HasDerivAt (fun x => U (x + d)) (U1 (t + d)) t
    have u1 := (h.d2 (t + d)).comp_add_const t d
    --> u1 : HasDerivAt (fun x => U1 (x + d)) (U2 a b c U U1 (t + d)) t
    have e := (hasDerivAt_exp (t : ℂ)).comp_ofReal
    --> e : HasDerivAt (fun y => cexp ↑y) (cexp ↑t) t
    have uv := u0.fun_mul (dV t)
    --> uv : HasDerivAt (fun i => U (i + d) * V i) (U1 (t + d) * V t + U (t + d) * V1 t) t
    refine (((((dV t).fun_mul u1).fun_add ((u0.fun_mul (dV1 t)).const_mul _)).fun_add (u0.const_mul _)).fun_add
      (e.fun_mul ((e.fun_mul (uv.const_mul _)).fun_add (uv.const_mul _)))).congr_deriv ?_
    --> ⊢ V1 t * U1 (t + d) + V t * U2 a b c U U1 (t + d) + -l * (U1 (t + d) * V1 t + U (t + d) * V2 t) + (l - 1) * U1 (t + d) + (… + cexp ↑t * (cexp ↑t * (-I * l * r ^ 2 * (U (t + d) * V t)) + cexp ↑t * (-I * l * r ^ 2 * (U1 (t + d) * V t + U (t + d) * V1 t)) + -I * l * ↑a * r * (U1 (t + d) * V t + U (t + d) * V1 t))) = (1 - l) * …
    have : F (t + d) = r * (cexp (t + d : ℝ) * (1 + I)) * ((b - I) * U (t + d) + -I * U1 (t + d)) := by
      simp only [hF]; /-> ⊢ (1 + I) * r * (cexp ↑(t + d) * …) = r * (cexp ↑(t + d) * (1 + I)) * ((↑b - I) * U (t + d) + -I * U1 (t + d)) -/ ring
    simp only [this, U2, hw, eV2]; ring
  have eq : ∀ s : ℂ, 0 < s.re → s.re < 1 →
      (m - conj m' + (q * π / 2 * I - π * cos (π * s) / sin (π * s))) * Ik q s * s ^ 2 =
      -(Lt (U2 a b c U U1) s * Lt V2 (-s)) + (b + I * s) * ((1 + I) * r * s ^ 2) * Lt U (s + 1) * Lt V (-s + 1) := by
    intro s h0 h1
    --> s : ℂ;  h0 : 0 < s.re;  h1 : s.re < 1
    obtain ⟨a0, a1⟩ := h.hl1 (s := s + 1) (by simp; linarith)
    --> a0 : HL U (s + 1) (Lt U (s + 1));  a1 : HL U1 (s + 1) (-(s + 1) * Lt U (s + 1))
    have v1 := ((one ((s.re + 1) / 2) (by linarith) (by linarith)).lt (s := -s) (one (s.re / 2) (by linarith) (by linarith))
      (by simp; linarith) (by simp; linarith)).1
    --> v1 : LI (fun t => V1 t - 1) (-s)
    have c1 := ((h.hl1 h0).2.corr v1.hl).add (HL.corr (f := F) (((a0.cmul _).add (a1.cmul _)).up.cmul _)
      (k0.lt (s := -s + 1) (by simp; linarith)).1.hl.up)
    --> c1 : HL (fun t => (∫ (t_1 : ℝ), U1 (t_1 + t) * (V1 t_1 - 1)) + ∫ (t_1 : ℝ), F (t_1 + t) * (cexp ↑t_1 * V t_1)) s (-s * Lt U s * Lt (fun t => V1 t - 1) (-s) + (1 + I) * r * ((↑b - I) * Lt U (s + 1) + -I * (-(s + 1) * Lt U (s + 1))) * Lt V (-s + 1))
    have c2 := ((ker1 hq h0 h1).add ((ker0 hq h0 h1).cmul (m - conj m'))).eq key
    --> c2 : HL (fun t => (∫ (t_1 : ℝ), U1 (t_1 + t) * (V1 t_1 - 1)) + ∫ (t_1 : ℝ), F (t_1 + t) * (cexp ↑t_1 * V t_1)) s ((↑q * ↑π / 2 * I - ↑π * cos (↑π * s) / sin (↑π * s)) * Ik q s + (m - (starRingEnd ℂ) m') * Ik q s)
    rw [h.sq h0, (v1.parts (k2.lt (by simp; linarith)).1 fun t => (dV1 t).sub_const 1).2]
    --> ⊢ … = -(s ^ 2 * Lt U s * (- -s * Lt (fun t => V1 t - 1) (-s))) + …
    linear_combination s ^ 2 * c2.2.symm.trans c1.2
  have n := sin_pi_ne (s := b * I) (.inr (by simpa))
  --> n : sin (↑π * (↑b * I)) ≠ 0
  have lim : Tendsto (fun e : ℝ => b * I + e) (𝓝[>] 0) (𝓝 (b * I)) :=
    tendsto_nhdsWithin_of_tendsto_nhds (Continuous.tendsto' (by fun_prop) _ _ (by simp))
  have c1 : ContinuousAt (fun s => (m - conj m' + (q * π / 2 * I - π * cos (π * s) / sin (π * s))) * Ik q s * s ^ 2) (b * I) := by
    unfold Ik; /-> ⊢ ContinuousAt (fun s => … * (↑π * cexp (↑q * (↑π * s / 2) * I) / sin (↑π * s)) * s ^ 2) (↑b * I) -/ fun_prop (disch := exact n)
  have c2 : ContinuousAt (fun s => -(Lt (U2 a b c U U1) s * Lt V2 (-s)) +
      (b + I * s) * ((1 + I) * r * s ^ 2) * Lt U (s + 1) * Lt V (-s + 1)) (b * I) :=
    ((h.k2.lt (by simp)).2.mul ((k2.lt (by simp)).2.comp continuousAt_neg)).neg.add
      ((ContinuousAt.mul (by fun_prop) ((h.k0.lt (by simp)).2.comp (f := fun s => s + 1) (by fun_prop))).mul
        ((k0.lt (by simp)).2.comp (f := fun s => -s + 1) (by fun_prop)))
  refine (tendsto_nhds_unique_of_eventuallyEq (c1.tendsto.comp lim) (c2.tendsto.comp lim)
    (eventually_of_mem (Ioo_mem_nhdsGT one_pos) fun e he => eq _ (by simpa using he.1) (by simpa using he.2))).trans ?_
  --> ⊢ … + (↑b + I * (↑b * I)) * ((1 + I) * r * (↑b * I) ^ 2) * Lt U (↑b * I + 1) * Lt V (-(↑b * I) + 1) = -(Lt (U2 a b c U U1) (↑b * I) * Lt V2 (-(↑b * I)))
  have : b + I * (b * I) = 0 := by linear_combination b * i2
  simp only [this, zero_mul, add_zero]

/-- The recessive solution along the diagonal. -/
structure Ray (a b c B : ℝ) (m : ℂ) (y Y : ℝ → ℂ) : Prop where
  d1 : ∀ t, HasDerivAt y (Y t) t
  d2 : ∀ t : ℝ, HasDerivAt Y (-qq a b c (cexp t * (1 + I)) * y t) t
  l0 : Tendsto (fun t => y t - t) atBot (𝓝 m)
  l1 : Tendsto Y atBot (𝓝 1)
  mono : ∀ t, 10 ≤ Real.exp t → (conj (y t) * Y t).re ≤ 0
  bd : ∀ t, Real.exp t ≤ 10 → ‖y t‖ ≤ Real.exp (B - t / 2)

variable {B : ℝ} {y Y : ℝ → ℂ}

lemma mono_of {f f' : ℝ → ℝ} {x t : ℝ} (d : ∀ t, HasDerivAt f (f' t) t) (h : ∀ t, x ≤ t → 0 ≤ f' t) (ht : x ≤ t) :
    f x ≤ f t :=
  monotoneOn_of_hasDerivWithinAt_nonneg (convex_Ici x) (fun t _ => (d t).continuousAt.continuousWithinAt)
    (fun t _ => (d t).hasDerivWithinAt) (fun t ht => h t (interior_subset ht)) self_mem_Ici ht ht

lemma Ray.decay (h : Ray a b c B m y Y) (P : Par a b c) (t : ℝ) :
    ‖y t‖ ≤ Real.exp (B + 50 - t / 2 - Real.exp t ^ 2 / 2 + (|a| / 2 + 1) * Real.exp t) := by
  have a0 := abs_nonneg a
  --> a0 : 0 ≤ |a|
  have R0 := Real.exp_pos t
  --> R0 : 0 < rexp t
  rcases le_total (Real.exp t) 10 with ht | ht
  --> ht : rexp t ≤ 10
  · exact (h.bd t ht).trans (Real.exp_le_exp.2 (by nlinarith))
  --> ht : 10 ≤ rexp t
  obtain ⟨k, hk⟩ : ∃ k, k = (|a| + 1) / 2 := ⟨_, rfl⟩
  have k0 : 0 ≤ k := by linarith
  have k2 : k ≤ 2 := by linarith [P.ha]
  have ineq : ∀ R : ℝ, 10 ≤ R → 1 ≤ R * R - k * R ∧ (R * R - k * R) ^ 2 ≤ R ^ 4 + a * R ^ 3 - c * R := fun R hR => by
    --> R : ℝ;  hR : 10 ≤ R  ⊢ 1 ≤ R * R - k * R ∧ (R * R - k * R) ^ 2 ≤ R ^ 4 + a * R ^ 3 - c * R
    refine ⟨by nlinarith, ?_⟩
    --> ⊢ (R * R - k * R) ^ 2 ≤ R ^ 4 + a * R ^ 3 - c * R
    have R0 : 0 < R := by linarith
    have h1 : 0 ≤ (a + 2 * k - 1) * R ^ 3 := mul_nonneg (by linarith [neg_abs_le a]) (by positivity)
    have : k ^ 2 ≤ 4 := by nlinarith
    have h2 : 0 ≤ R * (R * (R - k ^ 2) - c) := mul_nonneg R0.le (by nlinarith [(abs_le.1 P.hc).2])
    linarith
  have dM : ∀ t, HasDerivAt (fun t => (conj (y t) * Y t).re)
      (‖Y t‖ ^ 2 + (Real.exp t ^ 4 + a * Real.exp t ^ 3 - c * Real.exp t) * ‖y t‖ ^ 2) t := fun t =>
    (hd_ip (h.d1 t) (h.d2 t)).congr_deriv (by
      --> R0 : 0 < rexp t✝;  ht : 10 ≤ rexp t✝
      --> ⊢ ((starRingEnd ℂ) (Y t) * Y t + (starRingEnd ℂ) (y t) * (-qq a b c (cexp ↑t * (1 + I)) * y t)).re = ‖Y t‖ ^ 2 + (rexp t ^ 4 + a * rexp t ^ 3 - c * rexp t) * ‖y t‖ ^ 2
      rw [add_re, re_sq, mul_left_comm, conj_mul', ← ofReal_pow, re_mul_ofReal, ← ofReal_exp]
      --> ⊢ ‖Y t‖ ^ 2 + (-qq a b c (↑(rexp t) * (1 + I))).re * ‖y t‖ ^ 2 = …
      generalize Real.exp t = R
      --> R : ℝ
      --> ⊢ ‖Y t‖ ^ 2 + (-qq a b c (↑R * (1 + I))).re * ‖y t‖ ^ 2 = ‖Y t‖ ^ 2 + (R ^ 4 + a * R ^ 3 - c * R) * ‖y t‖ ^ 2
      congr 2; simp [qq, pow_succ]; /-> ⊢ -((-((R * R + R * R) * R * R) - (R * R + R * R) * R * R) / 4) + (a / 2 * ((R * R + R * R) * R) + -(c * R)) = R * R * R * R + a * (R * R * R) - c * R -/ ring)
  have e := Real.hasDerivAt_exp
  --> e : ∀ (x : ℝ), HasDerivAt rexp (rexp x) x
  have dh := fun t => ((e t).fun_mul (e t)).fun_sub ((e t).const_mul k)
  --> dh : ∀ (t : ℝ), HasDerivAt (fun i => rexp i * rexp i - k * rexp i) (rexp t * rexp t + rexp t * rexp t - k * rexp t) t
  have up : ∀ {x t : ℝ}, 10 ≤ Real.exp x → x ≤ t → 10 ≤ Real.exp t := fun h1 h2 => h1.trans (by gcongr)
  have neg : ∀ x, 10 ≤ Real.exp x →
      (conj (y x) * Y x).re + (Real.exp x * Real.exp x - k * Real.exp x) * ‖y x‖ ^ 2 ≤ 0 := by
    intro x hx
    --> x : ℝ;  hx : 10 ≤ rexp x
    by_contra! pos
    --> pos : 0 < ((starRingEnd ℂ) (y x) * Y x).re + (rexp x * rexp x - k * rexp x) * ‖y x‖ ^ 2  ⊢ False
    have m1 := fun t => mono_of (x := x) (t := t) (fun t => (dM t).fun_add ((dh t).fun_mul (hd_sq (h.d1 t)))) fun t ht => by
      --> R0 : 0 < rexp t✝¹;  ht✝ : 10 ≤ rexp t✝¹;  ht : x ≤ t
      --> ⊢ 0 ≤ ‖Y t‖ ^ 2 + (rexp t ^ 4 + a * rexp t ^ 3 - c * rexp t) * ‖y t‖ ^ 2 + ((rexp t * rexp t + rexp t * rexp t - k * rexp t) * ‖y t‖ ^ 2 + (rexp t * rexp t - k * rexp t) * (2 * ((starRingEnd ℂ) (y t) * Y t).re))
      have hR := up hx ht
      --> hR : 10 ≤ rexp t
      have n := sq_nonneg ‖y t‖
      --> n : 0 ≤ ‖y t‖ ^ 2
      have h1 := mul_le_mul_of_nonneg_right (ineq _ hR).2 n
      --> h1 : (rexp t * rexp t - k * rexp t) ^ 2 * ‖y t‖ ^ 2 ≤ (rexp t ^ 4 + a * rexp t ^ 3 - c * rexp t) * ‖y t‖ ^ 2
      have h2 := amgm (y t) (Y t) (-(Real.exp t * Real.exp t - k * Real.exp t))
      --> h2 : 2 * -(rexp t * rexp t - k * rexp t) * ((starRingEnd ℂ) (y t) * Y t).re ≤ (-(rexp t * rexp t - k * rexp t)) ^ 2 * ‖y t‖ ^ 2 + ‖Y t‖ ^ 2
      have h3 : 0 ≤ (Real.exp t * Real.exp t + Real.exp t * Real.exp t - k * Real.exp t) * ‖y t‖ ^ 2 :=
        mul_nonneg (by nlinarith) n
      linarith
    --> m1 : ∀ (t : ℝ), x ≤ t → ((starRingEnd ℂ) (y x) * Y x).re + (rexp x * rexp x - k * rexp x) * ‖y x‖ ^ 2 ≤ ((starRingEnd ℂ) (y t) * Y t).re + (rexp t * rexp t - k * rexp t) * ‖y t‖ ^ 2
    generalize (conj (y x) * Y x).re + _ = d at pos m1
    --> d : ℝ;  pos : 0 < d
    --> m1 : ∀ (t : ℝ), x ≤ t → d ≤ ((starRingEnd ℂ) (y t) * Y t).re + (rexp t * rexp t - k * rexp t) * ‖y t‖ ^ 2
    obtain ⟨u, hu⟩ := exists_pos_lt_mul pos (-(conj (y x) * Y x).re)
    --> u : ℝ;  hu : 0 < u ∧ -((starRingEnd ℂ) (y x) * Y x).re < u * d
    have m2 := mono_of (x := x) (t := x + u) (fun t => (dM t).fun_sub ((hasDerivAt_id' t).const_mul d)) (fun t ht => by
      --> R0 : 0 < rexp t✝;  ht✝ : 10 ≤ rexp t✝;  ht : x ≤ t
      --> ⊢ 0 ≤ ‖Y t‖ ^ 2 + (rexp t ^ 4 + a * rexp t ^ 3 - c * rexp t) * ‖y t‖ ^ 2 - d * 1
      obtain ⟨i1, i2⟩ := ineq _ (up hx ht)
      --> i1 : 1 ≤ rexp t * rexp t - k * rexp t
      --> i2 : (rexp t * rexp t - k * rexp t) ^ 2 ≤ rexp t ^ 4 + a * rexp t ^ 3 - c * rexp t
      have := mul_le_mul_of_nonneg_right ((le_self_pow₀ i1 two_ne_zero).trans i2) (sq_nonneg ‖y t‖)
      --> this : (rexp t * rexp t - k * rexp t) * ‖y t‖ ^ 2 ≤ (rexp t ^ 4 + a * rexp t ^ 3 - c * rexp t) * ‖y t‖ ^ 2
      linarith [m1 t ht, h.mono t (up hx ht), sq_nonneg ‖Y t‖]) (by linarith)
    --> m2 : ((starRingEnd ℂ) (y x) * Y x).re - d * x ≤ ((starRingEnd ℂ) (y (x + u)) * Y (x + u)).re - d * (x + u)
    linarith [h.mono (x + u) (up hx (by linarith))]
  obtain ⟨x, hx⟩ : ∃ x, Real.exp x = 10 := ⟨_, Real.exp_log (by norm_num)⟩
  have m3 := mono_of (x := x) (t := t) (fun t => ((hd_sq (h.d1 t)).fun_mul
    ((dh t).fun_sub ((e t).const_mul k)).exp).fun_neg) (fun t ht => by
      --> R0 : 0 < rexp t✝;  ht✝ : 10 ≤ rexp t✝;  ht : x ≤ t
      --> ⊢ 0 ≤ -(2 * ((starRingEnd ℂ) (y t) * Y t).re * rexp (rexp t * rexp t - k * rexp t - k * rexp t) + ‖y t‖ ^ 2 * (rexp (rexp t * rexp t - k * rexp t - k * rexp t) * (rexp t * rexp t + rexp t * rexp t - k * rexp t - k * rexp t)))
      have := mul_nonpos_of_nonpos_of_nonneg (neg t (up hx.ge ht))
        (Real.exp_nonneg (Real.exp t * Real.exp t - k * Real.exp t - k * Real.exp t))
      --> this : (((starRingEnd ℂ) (y t) * Y t).re + (rexp t * rexp t - k * rexp t) * ‖y t‖ ^ 2) * rexp (rexp t * rexp t - k * rexp t - k * rexp t) ≤ 0
      linarith) (Real.exp_le_exp.1 (hx ▸ ht))
  --> m3 : -(‖y x‖ ^ 2 * rexp (rexp x * rexp x - k * rexp x - k * rexp x)) ≤ -(‖y t‖ ^ 2 * rexp (rexp t * rexp t - k * rexp t - k * rexp t))
  rw [neg_le_neg_iff, ← le_div_iff₀ (by positivity), hx] at m3
  --> m3 : ‖y t‖ ^ 2 ≤ ‖y x‖ ^ 2 * rexp (10 * 10 - k * 10 - k * 10) / rexp (rexp t * rexp t - k * rexp t - k * rexp t)
  refine le_of_sq_le_sq (m3.trans ?_) (by positivity)
  --> ⊢ ‖y x‖ ^ 2 * rexp (10 * 10 - k * 10 - k * 10) / rexp (rexp t * rexp t - k * rexp t - k * rexp t) ≤ … ^ 2
  grw [h.bd x hx.le]
  --> ⊢ rexp (B - x / 2) ^ 2 * rexp (10 * 10 - k * 10 - k * 10) / … ≤ …
  simp only [sq (Real.exp _), ← Real.exp_add (B - _), ← Real.exp_add (_ + _), ← Real.exp_sub]
  --> ⊢ rexp (B - x / 2 + (B - x / 2) + (10 * 10 - k * 10 - k * 10) - …) ≤ rexp (B + 50 - t / 2 - rexp t * rexp t / 2 + (|a| / 2 + 1) * rexp t + (B + 50 - t / 2 - rexp t * rexp t / 2 + (|a| / 2 + 1) * rexp t))
  rw [Real.exp_le_exp]
  --> ⊢ B - x / 2 + (B - x / 2) + (10 * 10 - k * 10 - k * 10) - (rexp t * rexp t - k * rexp t - k * rexp t) ≤ B + 50 - t / 2 - rexp t * rexp t / 2 + (|a| / 2 + 1) * rexp t + (B + 50 - t / 2 - rexp t * rexp t / 2 + (|a| / 2 + 1) * rexp t)
  have : 0 ≤ x := Real.one_le_exp_iff.1 (by linarith)
  subst hk; linarith [Real.add_one_le_exp t]

lemma lim_slope {f : ℂ → ℂ} (hf : DifferentiableAt ℂ f 0) :
    Tendsto (fun t : ℝ => f (cexp t)) atBot (𝓝 (f 0)) ∧ Tendsto (fun t : ℝ => (f (cexp t) - f 0) * t) atBot (𝓝 0) := by
  have e : Tendsto (fun t : ℝ => cexp t) atBot (𝓝 0) := by simpa using Real.tendsto_exp_atBot.ofReal
  refine ⟨hf.continuousAt.tendsto.comp e, ((hf.isBigO_sub.comp_tendsto e).mul
    (Asymptotics.isBigO_refl (fun t : ℝ => (t : ℂ)) _)).trans_tendsto ?_⟩
  --> ⊢ Tendsto (fun x => ((fun x => x - 0) ∘ fun t => cexp ↑t) x * ↑x) atBot (𝓝 0)
  simpa [mul_comm] using ((Real.tendsto_pow_mul_exp_neg_atTop_nhds_zero 1).comp tendsto_neg_atBot_atTop).neg.ofReal

def Small (a B : ℝ) (U : ℝ → ℂ) : Prop :=
  ∀ t, ‖U t‖ ≤ Real.exp (B + 50 - t / 2 - Real.exp t ^ 2 + (|a| + 1) * Real.exp t)

lemma Ray.mom (h : Ray a b c B m y Y) (P : Par a b c) : ∃ U U1, Mom a b c m U U1 ∧ Small a B U := by
  obtain ⟨E, hE⟩ : ∃ E : ℂ → ℂ, E = fun R => cexp (I * ((R * (1 + I)) ^ 2 / 4 + a * (R * (1 + I)) / 2)) := ⟨_, rfl⟩
  have nE : ∀ t : ℝ, ‖E (cexp t)‖ = Real.exp (-Real.exp t ^ 2 / 2 - a * Real.exp t / 2) := fun t => by
    --> t : ℝ  ⊢ ‖E (cexp ↑t)‖ = rexp (-rexp t ^ 2 / 2 - a * rexp t / 2)
    rw [hE, ← ofReal_exp, norm_exp]; generalize Real.exp t = R; simp [sq]; /-> R : ℝ  ⊢ -(a * R / 2) + -((R * R + R * R) / 4) = -(R * R) / 2 - a * R / 2 -/ ring
  have dw := fun t : ℝ => ((hasDerivAt_exp (t : ℂ)).mul_const (1 + I)).comp_ofReal
  --> dw : ∀ (t : ℝ), HasDerivAt (fun y => cexp ↑y * (1 + I)) (cexp ↑t * (1 + I)) t
  have dE : ∀ t : ℝ, HasDerivAt (fun t : ℝ => E (cexp t)) (I * om a (cexp t * (1 + I)) * E (cexp t)) t := fun t => by
    --> t : ℝ  ⊢ HasDerivAt (fun t => E (cexp ↑t)) (I * om a (cexp ↑t * (1 + I)) * E (cexp ↑t)) t
    rw [hE]
    --> ⊢ HasDerivAt (fun t => (fun R => cexp (I * ((R * (1 + I)) ^ 2 / 4 + ↑a * (R * (1 + I)) / 2))) (cexp ↑t)) (I * om a (cexp ↑t * (1 + I)) * (fun R => cexp (I * ((R * (1 + I)) ^ 2 / 4 + ↑a * (R * (1 + I)) / 2))) (cexp ↑t)) t
    exact (((((dw t).fun_pow 2).div_const 4).fun_add (((dw t).const_mul (a : ℂ)).div_const 2)).const_mul I).cexp.congr_deriv
      (by rw [om]; push_cast; /-> ⊢ cexp (I * ((cexp ↑t * (1 + I)) ^ 2 / 4 + ↑a * (cexp ↑t * (1 + I)) / 2)) * (I * (2 * (cexp ↑t * (1 + I)) ^ 1 * (cexp ↑t * (1 + I)) / 4 + ↑a * (cexp ↑t * (1 + I)) / 2)) = I * ((cexp ↑t * (1 + I) + ↑a) * (cexp ↑t * (1 + I)) / 2) * cexp (I * ((cexp ↑t * (1 + I)) ^ 2 / 4 + ↑a * (cexp ↑t * (1 + I)) / 2)) -/ ring)
  obtain ⟨a1, a2⟩ := abs_le.1 P.ha
  --> a1 : -3 ≤ a;  a2 : a ≤ 3
  have kE : Dk 0 fun t => E (cexp t) := fun l hl => ⟨by rw [hE]; fun_prop, Real.exp ((l + a / 2) ^ 2 / 2), by positivity, fun t => by
    --> l : ℝ;  hl : l < 0;  t : ℝ  ⊢ ‖(fun t => E (cexp ↑t)) t‖ ≤ rexp ((l + a / 2) ^ 2 / 2) * rexp (l * t)
    rw [nE, ← Real.exp_add, Real.exp_le_exp]
    --> ⊢ -rexp t ^ 2 / 2 - a * rexp t / 2 ≤ (l + a / 2) ^ 2 / 2 + l * t
    nlinarith [sq_nonneg (Real.exp t + l + a / 2), Real.add_one_le_exp t]⟩
  have yb : ∀ t, ‖y t‖ ≤ Real.exp (B + 54) * Real.exp (-1 / 2 * t) := fun t => (h.decay P t).trans (by
    --> t : ℝ
    --> ⊢ rexp (B + 50 - t / 2 - rexp t ^ 2 / 2 + (|a| / 2 + 1) * rexp t) ≤ rexp (B + 54) * rexp (-1 / 2 * t)
    rw [← Real.exp_add, Real.exp_le_exp]; /-> ⊢ B + 50 - t / 2 - rexp t ^ 2 / 2 + (|a| / 2 + 1) * rexp t ≤ B + 54 + -1 / 2 * t -/ nlinarith [sq_nonneg (Real.exp t - 5 / 2), P.ha, Real.exp_pos t])
  obtain ⟨C, C0, Yb⟩ : ∃ C, 0 ≤ C ∧ ∀ t, ‖Y t - 1‖ ≤ C * (Real.exp (1 / 2 * t) + Real.exp (7 / 2 * t)) := by
    refine ⟨200 * Real.exp (B + 54), by positivity, from_bot h.d2 (fun t => (((hasDerivAt_id' t).const_mul _).exp.fun_add
      ((hasDerivAt_id' t).const_mul _).exp).const_mul _) (fun t => by positivity) (fun t => ?_) h.l1⟩
    --> t : ℝ
    --> ⊢ ‖-qq a b c (cexp ↑t * (1 + I)) * y t‖ ≤ 200 * rexp (B + 54) * (rexp (1 / 2 * t) * (1 / 2 * 1) + rexp (7 / 2 * t) * (7 / 2 * 1))
    have R0 := Real.exp_pos t
    --> R0 : 0 < rexp t
    have hq : ‖qq a b c (cexp t * (1 + I))‖ ≤ 100 * Real.exp t + 700 * Real.exp t ^ 4 := by
      have hw : ‖cexp t * (1 + I)‖ ≤ Real.exp t * 2 := by
        rw [norm_mul, norm_exp_ofReal]; gcongr; /-> ⊢ ‖1 + I‖ ≤ 2 -/ exact (norm_add_le _ _).trans (by norm_num)
      generalize cexp t * (1 + I) = w at hw
      --> w : ℂ;  hw : ‖w‖ ≤ rexp t * 2  ⊢ ‖qq a b c w‖ ≤ 100 * rexp t + 700 * rexp t ^ 4
      generalize Real.exp t = R at *
      --> R : ℝ;  R0 : 0 < R;  hw : ‖w‖ ≤ R * 2  ⊢ ‖qq a b c w‖ ≤ 100 * R + 700 * R ^ 4
      have := P.ha; have := P.hc
      --> this✝ : |a| ≤ 3;  this : |c| ≤ 6
      have : ‖(b + a ^ 2 / 4 : ℂ)‖ ≤ 17 / 4 := by exact_mod_cast (norm_real _).trans_le P.hb'
      refine (norm_add₄_le ..).trans ?_
      --> ⊢ ‖↑c * w‖ + ‖(↑b + ↑a ^ 2 / 4) * w ^ 2‖ + ‖↑a / 2 * w ^ 3‖ + ‖w ^ 4 / 4‖ ≤ 100 * R + 700 * R ^ 4
      simp only [norm_mul, norm_div, norm_pow, norm_real, Real.norm_eq_abs, Complex.norm_ofNat]
      --> ⊢ |c| * ‖w‖ + ‖↑b + ↑a ^ 2 / 4‖ * ‖w‖ ^ 2 + |a| / 2 * ‖w‖ ^ 3 + ‖w‖ ^ 4 / 4 ≤ 100 * R + 700 * R ^ 4
      calc _ ≤ 6 * (R * 2) + 17 / 4 * (R * 2) ^ 2 + 3 / 2 * (R * 2) ^ 3 + (R * 2) ^ 4 / 4 := by gcongr
        _ ≤ _ := by linarith [(by positivity : 0 ≤ R * (R + 1) * (R - 1) ^ 2), pow_pos R0 3, pow_pos R0 4]
    rw [norm_mul, norm_neg]
    --> ⊢ ‖qq a b c (cexp ↑t * (1 + I))‖ * ‖y t‖ ≤ …
    refine (mul_le_mul hq (yb t) (by positivity) (by positivity)).trans_eq ?_
    --> ⊢ (100 * rexp t + 700 * rexp t ^ 4) * (rexp (B + 54) * rexp (-1 / 2 * t)) = …
    rw [show 7 / 2 * t = t + t + t + t + -1 / 2 * t by ring, show 1 / 2 * t = t + -1 / 2 * t by ring]
    --> ⊢ … = 200 * rexp (B + 54) * (rexp (t + -1 / 2 * t) * (1 / 2 * 1) + rexp (t + t + t + t + -1 / 2 * t) * (7 / 2 * 1))
    simp only [Real.exp_add]; /-> ⊢ (100 * rexp t + 700 * rexp t ^ 4) * (rexp B * rexp 54 * rexp (-1 / 2 * t)) = 200 * (rexp B * rexp 54) * (rexp t * rexp (-1 / 2 * t) * (1 / 2 * 1) + rexp t * rexp t * rexp t * rexp t * rexp (-1 / 2 * t) * (7 / 2 * 1)) -/ ring
  have yb' : ∀ t, ‖y t - t - m‖ ≤ 2 * C * (Real.exp (1 / 2 * t) + Real.exp (7 / 2 * t)) :=
    from_bot (fun t => (h.d1 t).fun_sub (hasDerivAt_id' (t : ℂ)).comp_ofReal)
      (fun t => (((hasDerivAt_id' t).const_mul _).exp.fun_add ((hasDerivAt_id' t).const_mul _).exp).const_mul _)
      (fun t => by positivity) (fun t => by nlinarith [Yb t, Real.exp_pos (7 / 2 * t)]) h.l0
  have pol : ∀ (f : ℝ → ℂ) (C : ℝ), 0 ≤ C → Continuous f →
      (∀ t, ‖f t‖ ≤ C * (Real.exp (1 / 2 * t) + Real.exp (7 / 2 * t))) → Dk 0 fun t => f t * E (cexp t) := by
    intro f C C0 cf H l hl
    --> C0✝ : 0 ≤ C✝;  Yb : ∀ (t : ℝ), ‖Y t - 1‖ ≤ C✝ * (rexp (1 / 2 * t) + rexp (7 / 2 * t))
    --> yb' : ∀ (t : ℝ), ‖y t - ↑t - m‖ ≤ 2 * C✝ * (rexp (1 / 2 * t) + rexp (7 / 2 * t));  f : ℝ → ℂ
    --> cf : Continuous f;  H : ∀ (t : ℝ), ‖f t‖ ≤ C * (rexp (1 / 2 * t) + rexp (7 / 2 * t));  l : ℝ
    --> hl : l < 0  ⊢ Gr l fun t => f t * E (cexp ↑t)
    obtain ⟨c, C1, c1, b1⟩ := kE (l - 1 / 2) (by linarith)
    --> h : Ray a b c✝ B m y Y;  P : Par a b c✝;  c : Continuous fun t => E (cexp ↑t);  C1 : ℝ;  c1 : 0 ≤ C1
    --> b1 : ∀ (t : ℝ), ‖(fun t => E (cexp ↑t)) t‖ ≤ C1 * rexp ((l - 1 / 2) * t)
    obtain ⟨-, C2, c2, b2⟩ := kE (l - 7 / 2) (by linarith)
    --> C2 : ℝ;  c2 : 0 ≤ C2;  b2 : ∀ (t : ℝ), ‖(fun t => E (cexp ↑t)) t‖ ≤ C2 * rexp ((l - 7 / 2) * t)
    refine ⟨cf.mul c, C * (C1 + C2), by positivity, fun t => ?_⟩
    --> t : ℝ  ⊢ ‖(fun t => f t * E (cexp ↑t)) t‖ ≤ C * (C1 + C2) * rexp (l * t)
    have x1 := b1 t; have x2 := b2 t
    --> x1 : ‖(fun t => E (cexp ↑t)) t‖ ≤ C1 * rexp ((l - 1 / 2) * t)
    --> x2 : ‖(fun t => E (cexp ↑t)) t‖ ≤ C2 * rexp ((l - 7 / 2) * t)
    rw [sub_mul, Real.exp_sub, ← mul_div_assoc, le_div_iff₀ (by positivity)] at x1 x2
    --> x1 : ‖(fun t => E (cexp ↑t)) t‖ * rexp (1 / 2 * t) ≤ C1 * rexp (l * t)
    --> x2 : ‖(fun t => E (cexp ↑t)) t‖ * rexp (7 / 2 * t) ≤ C2 * rexp (l * t)
    rw [norm_mul]; grw [H t]; rw [mul_assoc, mul_assoc]; gcongr C * ?_; /-> ⊢ (rexp (1 / 2 * t) + rexp (7 / 2 * t)) * ‖E (cexp ↑t)‖ ≤ (C1 + C2) * rexp (l * t) -/ linarith
  have cy : Continuous y := continuous_iff_continuousAt.2 fun t => (h.d1 t).continuousAt
  have cY : Continuous Y := continuous_iff_continuousAt.2 fun t => (h.d2 t).continuousAt
  have kt : Dk 0 fun t : ℝ => t * E (cexp t) := fun l hl => by
    --> l : ℝ;  hl : l < 0  ⊢ Gr l fun t => ↑t * E (cexp ↑t)
    obtain ⟨c, C1, c1, b1⟩ := kE (l - l / 2) (by linarith)
    --> h : Ray a b c✝ B m y Y;  P : Par a b c✝;  c : Continuous fun t => E (cexp ↑t);  C1 : ℝ;  c1 : 0 ≤ C1
    --> b1 : ∀ (t : ℝ), ‖(fun t => E (cexp ↑t)) t‖ ≤ C1 * rexp ((l - l / 2) * t)
    obtain ⟨-, C2, c2, b2⟩ := kE (l - 1) (by linarith)
    --> C2 : ℝ;  c2 : 0 ≤ C2;  b2 : ∀ (t : ℝ), ‖(fun t => E (cexp ↑t)) t‖ ≤ C2 * rexp ((l - 1) * t)
    have l0 : 0 < -l / 2 := by linarith
    refine ⟨continuous_ofReal.mul c, C1 / (-l / 2) + C2, by positivity, fun t => ?_⟩
    --> t : ℝ  ⊢ ‖(fun t => ↑t * E (cexp ↑t)) t‖ ≤ (C1 / (-l / 2) + C2) * rexp (l * t)
    have x1 := b1 t; have x2 := b2 t
    --> x1 : ‖(fun t => E (cexp ↑t)) t‖ ≤ C1 * rexp ((l - l / 2) * t)
    --> x2 : ‖(fun t => E (cexp ↑t)) t‖ ≤ C2 * rexp ((l - 1) * t)
    rw [sub_mul, Real.exp_sub, ← mul_div_assoc, le_div_iff₀ (by positivity)] at x1 x2
    --> x1 : ‖(fun t => E (cexp ↑t)) t‖ * rexp (l / 2 * t) ≤ C1 * rexp (l * t)
    --> x2 : ‖(fun t => E (cexp ↑t)) t‖ * rexp (1 * t) ≤ C2 * rexp (l * t)
    rw [norm_mul, norm_real, Real.norm_eq_abs, add_mul]
    --> ⊢ |t| * ‖E (cexp ↑t)‖ ≤ C1 / (-l / 2) * rexp (l * t) + C2 * rexp (l * t)
    rcases abs_cases t with h | h <;> rw [h.1]
    --> h : |t| = t ∧ 0 ≤ t  ⊢ t * ‖E (cexp ↑t)‖ ≤ C1 / (-l / 2) * rexp (l * t) + C2 * rexp (l * t)
    · exact le_add_of_nonneg_of_le (by positivity) (by nlinarith [Real.add_one_le_exp (1 * t), norm_nonneg (E (cexp t))])
    --> h : |t| = -t ∧ t < 0  ⊢ -t * ‖E (cexp ↑t)‖ ≤ C1 / (-l / 2) * rexp (l * t) + C2 * rexp (l * t)
    · refine le_add_of_le_of_nonneg ?_ (by positivity)
      --> ⊢ -t * ‖E (cexp ↑t)‖ ≤ C1 / (-l / 2) * rexp (l * t)
      rw [div_mul_eq_mul_div, le_div_iff₀ l0]; /-> ⊢ -t * ‖E (cexp ↑t)‖ * (-l / 2) ≤ C1 * rexp (l * t) -/ nlinarith [Real.add_one_le_exp (l / 2 * t), norm_nonneg (E (cexp t))]
  have k0 : Dk 0 fun t => y t * E (cexp t) :=
    (((pol _ _ (by positivity) (by fun_prop) yb').add kt).add (kE.cmul m)).eq fun t => by ring
  have kk := (((k0.cmul (I * (1 + I) ^ 2 / 2)).up0).add (k0.cmul (I * a * (1 + I) / 2))).up
  --> kk : Dk (0 + 1) fun t => cexp ↑t * (cexp ↑t * (I * (1 + I) ^ 2 / 2 * (y t * E (cexp ↑t))) + I * ↑a * (1 + I) / 2 * (y t * E (cexp ↑t)))
  obtain ⟨e1, e2⟩ := lim_slope (f := E) (by rw [hE]; /-> ⊢ DifferentiableAt ℂ (fun R => cexp (I * ((R * (1 + I)) ^ 2 / 4 + ↑a * (R * (1 + I)) / 2))) 0 -/ fun_prop)
  --> e1 : Tendsto (fun t => E (cexp ↑t)) atBot (𝓝 (E 0))
  --> e2 : Tendsto (fun t => (E (cexp ↑t) - E 0) * ↑t) atBot (𝓝 0)
  have E0 : E 0 = 1 := by simp [hE]
  rw [E0] at e1 e2
  --> e1 : Tendsto (fun t => E (cexp ↑t)) atBot (𝓝 1)
  --> e2 : Tendsto (fun t => (E (cexp ↑t) - 1) * ↑t) atBot (𝓝 0)
  refine ⟨fun t => y t * E (cexp t), fun t => (Y t + I * om a (cexp t * (1 + I)) * y t) * E (cexp t),
    ⟨fun t => ((h.d1 t).mul (dE t)).congr_deriv (by ring), fun t => ?_, k0,
      (((pol _ _ C0 (by fun_prop) Yb).add kE).add (kk.le (l := 0))).eq fun t => by rw [om]; ring, ?_, ?_⟩, fun t => ?_⟩
  --> t : ℝ
  --> ⊢ HasDerivAt (fun t => (Y t + I * om a (cexp ↑t * (1 + I)) * y t) * E (cexp ↑t)) (U2 a b c (fun t => y t * E (cexp ↑t)) (fun t => (Y t + I * om a (cexp ↑t * (1 + I)) * y t) * E (cexp ↑t)) t) t
  · have o : HasDerivAt (fun t : ℝ => om a (cexp t * (1 + I))) _ t := (((dw t).add_const (a : ℂ)).fun_mul (dw t)).div_const 2
    --> o : HasDerivAt (fun t => om a (cexp ↑t * (1 + I))) ((cexp ↑t * (1 + I) * (cexp ↑t * (1 + I)) + (cexp ↑t * (1 + I) + ↑a) * (cexp ↑t * (1 + I))) / 2) t
    refine (((h.d2 t).fun_add ((o.const_mul I).fun_mul (h.d1 t))).fun_mul (dE t)).congr_deriv ?_
    --> ⊢ (-qq a b c (cexp ↑t * (1 + I)) * y t + (I * ((cexp ↑t * (1 + I) * (cexp ↑t * (1 + I)) + (cexp ↑t * (1 + I) + ↑a) * (cexp ↑t * (1 + I))) / 2) * y t + I * om a (cexp ↑t * (1 + I)) * Y t)) * E (cexp ↑t) + … * (I * om a (cexp ↑t * (1 + I)) * E (cexp ↑t)) = U2 a b c (fun t => y t * E (cexp ↑t)) … t
    rw [U2]; generalize cexp t * (1 + I) = w
    --> w : ℂ
    --> ⊢ (-qq a b c w * y t + (I * ((w * w + (w + ↑a) * w) / 2) * y t + I * om a w * Y t)) * E (cexp ↑t) + (Y t + I * om a w * y t) * (I * om a w * E (cexp ↑t)) = I * (w ^ 2 + ↑a * w) * ((Y t + I * om a w * y t) * E (cexp ↑t)) - ((↑b - I) * w ^ 2 + (↑c - I * ↑a / 2) * w) * (y t * E (cexp ↑t))
    simp only [om, qq]; /-> ⊢ (-(↑c * w + (↑b + ↑a ^ 2 / 4) * w ^ 2 + ↑a / 2 * w ^ 3 + w ^ 4 / 4) * y t + (… + I * ((w + ↑a) * w / 2) * Y t)) * E (cexp ↑t) + (Y t + I * ((w + ↑a) * w / 2) * y t) * (I * ((w + ↑a) * w / 2) * E (cexp ↑t)) = I * (w ^ 2 + ↑a * w) * ((Y t + I * ((w + ↑a) * w / 2) * y t) * E (cexp ↑t)) - … -/ linear_combination -(((w + a) * w / 2) ^ 2 * y t * E (cexp t)) * I_sq
  --> ⊢ Tendsto (fun t => y t * E (cexp ↑t) - ↑t) atBot (𝓝 m)
  · have := (h.l0.mul e1).add e2
    --> this : Tendsto (fun x => (y x - ↑x) * E (cexp ↑x) + (E (cexp ↑x) - 1) * ↑x) atBot (𝓝 (m * 1 + 0))
    rw [mul_one, add_zero] at this
    --> this : Tendsto (fun x => (y x - ↑x) * E (cexp ↑x) + (E (cexp ↑x) - 1) * ↑x) atBot (𝓝 m)
    exact this.congr fun t => by ring
  --> ⊢ Tendsto (fun t => (Y t + I * om a (cexp ↑t * (1 + I)) * y t) * E (cexp ↑t)) atBot (𝓝 1)
  · have := (h.l1.mul e1).add ((kk (1 / 2) (by norm_num)).bot (by norm_num))
    --> this : Tendsto (fun x => Y x * E (cexp ↑x) + cexp ↑x * (cexp ↑x * (I * (1 + I) ^ 2 / 2 * (y x * E (cexp ↑x))) + I * ↑a * (1 + I) / 2 * (y x * E (cexp ↑x)))) atBot (𝓝 (1 * 1 + 0))
    rw [mul_one, add_zero] at this
    --> this : Tendsto … atBot (𝓝 1)
    exact this.congr fun t => by rw [om]; /-> t : ℝ  ⊢ Y t * E (cexp ↑t) + cexp ↑t * (cexp ↑t * (I * (1 + I) ^ 2 / 2 * (y t * E (cexp ↑t))) + I * ↑a * (1 + I) / 2 * (y t * E (cexp ↑t))) = (Y t + I * ((cexp ↑t * (1 + I) + ↑a) * (cexp ↑t * (1 + I)) / 2) * y t) * E (cexp ↑t) -/ ring
  --> t : ℝ  ⊢ ‖(fun t => y t * E (cexp ↑t)) t‖ ≤ rexp (B + 50 - t / 2 - rexp t ^ 2 + (|a| + 1) * rexp t)
  · rw [norm_mul, nE]; grw [h.decay P t]
    --> ⊢ rexp (B + 50 - t / 2 - rexp t ^ 2 / 2 + (|a| / 2 + 1) * rexp t) * rexp (-rexp t ^ 2 / 2 - a * rexp t / 2) ≤ …
    rw [← Real.exp_add, Real.exp_le_exp]; /-> ⊢ B + 50 - t / 2 - rexp t ^ 2 / 2 + (|a| / 2 + 1) * rexp t + (-rexp t ^ 2 / 2 - a * rexp t / 2) ≤ B + 50 - t / 2 - rexp t ^ 2 + (|a| + 1) * rexp t -/ nlinarith [Real.exp_pos t, neg_abs_le a]

lemma Small.int (h : Small a B U) {p : ℝ → ℝ} {G : ℝ} (hs : s.re = 1)
    (H : ∀ R, 0 < R → |p R| ≤ Real.exp (G + R ^ 2 - (|a| + 2) * R)) :
    ‖Lt (fun t => p (Real.exp t) * U t) s‖ ≤ 4 * Real.exp (B + 50 + G) := by
  refine (norm_integral_le_of_norm_le ((int_abs' (e := 1 / 2) (by norm_num)).const_mul (Real.exp (B + 50 + G)))
    (.of_forall fun t => ?_)).trans_eq (by rw [integral_const_mul, int_abs (by norm_num)]; /-> ⊢ rexp (B + 50 + G) * (2 / (1 / 2)) = 4 * rexp (B + 50 + G) -/ ring)
  --> t : ℝ
  --> ⊢ ‖cexp (s * ↑t) * (fun t => ↑(p (rexp t)) * U t) t‖ ≤ rexp (B + 50 + G) * rexp (-(1 / 2) * |t|)
  rw [norm_mul, norm_mul, norm_exp, re_mul_ofReal, hs, norm_real, Real.norm_eq_abs]
  --> ⊢ rexp (1 * t) * (|p (rexp t)| * ‖U t‖) ≤ rexp (B + 50 + G) * rexp (-(1 / 2) * |t|)
  grw [h t, H _ (Real.exp_pos t)]
  --> ⊢ rexp (1 * t) * (rexp (G + rexp t ^ 2 - (|a| + 2) * rexp t) * rexp (B + 50 - t / 2 - rexp t ^ 2 + (|a| + 1) * rexp t)) ≤ …
  simp only [← Real.exp_add, Real.exp_le_exp]
  --> ⊢ 1 * t + (G + rexp t ^ 2 - (|a| + 2) * rexp t + …) ≤ B + 50 + G + -(1 / 2) * |t|
  rcases abs_cases t with h | h <;> linarith [Real.add_one_le_exp t, Real.exp_pos t]
end

end BF
end

/-! ## A Chebyshev sum bounds the defect -/
noncomputable section
namespace BF
open Complex Filter Topology Set MeasureTheory ComplexConjugate
open scoped Real

def nm (n x : ℝ) : ℝ := x ^ 2 - n ^ 2
def dn (X x : ℝ) : ℝ := (2 * x + 1) * (x + 1) ^ 2 * X
def ga (a c x : ℝ) : ℂ := (1 + I) * (c + I * a * (x + 1 / 2))
def eb (b x : ℝ) : ℂ := 2 * x * (x + b * I) ^ 2
def stp (a b c n X x : ℝ) (v : ℂ × ℂ) : ℂ × ℂ :=
  (1 + (nm n x / dn X x : ℝ) * (ga a c x * v.1 + eb b (x + 1) * v.2), (nm n x / dn X x : ℝ) * v.1)
/-- `k` steps of the backward recurrence, from `x + k` to `x`. -/
def back (a b c n X : ℝ) : ℕ → ℝ → ℂ × ℂ → ℂ × ℂ
  | 0, _, v => v
  | k + 1, x, v => back a b c n X k x (stp a b c n X (x + k) v)

lemma back_add (a b c n X x : ℝ) (k l : ℕ) (v) :
    back a b c n X (k + l) x v = back a b c n X k x (back a b c n X l (x + k) v) := by
  induction l generalizing v with
  --> ⊢ back a b c n X (k + 0) x v = back a b c n X k x (back a b c n X 0 (x + ↑k) v)
  | zero => rfl
  --> ih : ∀ (v : ℂ × ℂ), back a b c n X (k + l) x v = back a b c n X k x (back a b c n X l (x + ↑k) v)
  --> ⊢ back a b c n X (k + (l + 1)) x v = back a b c n X k x (back a b c n X (l + 1) (x + ↑k) v)
  | succ l ih => rw [← add_assoc, back, ih, back, Nat.cast_add, add_assoc]

lemma cheb_coeff (n : ℕ) {X : ℝ} (hX : 0 < X) : ∃ w : ℕ → ℝ, w 0 = 1 ∧
    (∀ k : ℕ, w (k + 1) = w k * (2 * (k + 1)) * (nm n k / dn X k)) ∧
    ∀ R, ∑ k ∈ Finset.range (n + 1), w k * R ^ k = (Polynomial.Chebyshev.T ℝ n).eval (-(2 * R / X - 1)) := by
  refine ⟨fun k => (Polynomial.taylor 1 (Polynomial.Chebyshev.T ℝ n)).coeff k * (-2 / X) ^ k, by simp, fun k => ?_, fun R => ?_⟩
  --> k : ℕ
  --> ⊢ (fun k => ((Polynomial.taylor 1) (Polynomial.Chebyshev.T ℝ ↑n)).coeff k * (-2 / X) ^ k) (k + 1) = (fun k => ((Polynomial.taylor 1) (Polynomial.Chebyshev.T ℝ ↑n)).coeff k * (-2 / X) ^ k) k * (2 * (↑k + 1)) * (nm ↑n ↑k / dn X ↑k)
  · have := Polynomial.Chebyshev.iterate_derivative_T_eval_one_recurrence (R := ℝ) n k
    --> this : (2 * ↑k + 1) * Polynomial.eval 1 ((⇑Polynomial.derivative)^[k + 1] (Polynomial.Chebyshev.T ℝ ↑n)) = (↑↑n ^ 2 - ↑k ^ 2) * Polynomial.eval 1 ((⇑Polynomial.derivative)^[k] (Polynomial.Chebyshev.T ℝ ↑n))
    simp only [← Polynomial.factorial_smul_hasseDeriv, LinearMap.smul_apply, Polynomial.eval_smul] at this
    --> this : (2 * ↑k + 1) * (k + 1).factorial • Polynomial.eval 1 ((Polynomial.hasseDeriv (k + 1)) (Polynomial.Chebyshev.T ℝ ↑n)) = (↑↑n ^ 2 - ↑k ^ 2) * k.factorial • Polynomial.eval 1 ((Polynomial.hasseDeriv k) (Polynomial.Chebyshev.T ℝ ↑n))
    simp only [Polynomial.taylor_coeff]
    --> ⊢ Polynomial.eval 1 ((Polynomial.hasseDeriv (k + 1)) (Polynomial.Chebyshev.T ℝ ↑n)) * (-2 / X) ^ (k + 1) = Polynomial.eval 1 ((Polynomial.hasseDeriv k) (Polynomial.Chebyshev.T ℝ ↑n)) * (-2 / X) ^ k * (2 * (↑k + 1)) * (nm ↑n ↑k / dn X ↑k)
    generalize Polynomial.eval (1 : ℝ) (Polynomial.hasseDeriv (k + 1) _) = u at *
    --> u : ℝ;  this : (2 * ↑k + 1) * (k + 1).factorial • u = …  ⊢ u * (-2 / X) ^ (k + 1) = …
    generalize Polynomial.eval (1 : ℝ) (Polynomial.hasseDeriv k _) = v at *
    --> v : ℝ;  this : (2 * ↑k + 1) * (k + 1).factorial • u = (↑↑n ^ 2 - ↑k ^ 2) * k.factorial • v
    --> ⊢ u * (-2 / X) ^ (k + 1) = v * (-2 / X) ^ k * (2 * (↑k + 1)) * (nm ↑n ↑k / dn X ↑k)
    simp only [nsmul_eq_mul, Nat.factorial_succ] at this; push_cast at this
    --> this : (2 * ↑k + 1) * ((↑k + 1) * ↑k.factorial * u) = (↑n ^ 2 - ↑k ^ 2) * (↑k.factorial * v)
    have : u = (n ^ 2 - k ^ 2) * v / ((2 * k + 1) * (k + 1)) := by
      rw [eq_div_iff (by positivity)]
      --> ⊢ u * ((2 * ↑k + 1) * (↑k + 1)) = (↑n ^ 2 - ↑k ^ 2) * v
      exact mul_left_cancel₀ (by positivity : (k.factorial : ℝ) ≠ 0) (by linear_combination this)
    rw [this, nm, dn, pow_succ _ k]; field_simp; /-> ⊢ -((↑n ^ 2 - ↑k ^ 2) * v * (-(2 / X)) ^ k) = v * (-(2 / X)) ^ k * (↑k ^ 2 - ↑n ^ 2) -/ ring
  --> R : ℝ
  --> ⊢ ∑ k ∈ Finset.range (n + 1), (fun k => ((Polynomial.taylor 1) (Polynomial.Chebyshev.T ℝ ↑n)).coeff k * (-2 / X) ^ k) k * R ^ k = …
  · rw [show -(2 * R / X - 1) = -2 / X * R + 1 by ring, ← Polynomial.taylor_eval,
      Polynomial.eval_eq_sum_range' (n := n + 1) (by simp)]
    --> ⊢ … = ∑ i ∈ Finset.range (n + 1), ((Polynomial.taylor 1) (Polynomial.Chebyshev.T ℝ ↑n)).coeff i * (-2 / X * R) ^ i
    simp only [mul_pow, mul_assoc]

lemma cheb_le (n : ℕ) {X G k R : ℝ} (hX : 0 < X) (hR : 0 < R) (hk : k ≤ 5) (G9 : 9 ≤ G)
    (hG : n - n / Real.sinh 1 * (1 + Real.cosh 1) + (n / Real.sinh 1 * 2 / X + k) ^ 2 / 4 ≤ G) :
    |(Polynomial.Chebyshev.T ℝ n).eval (-(2 * R / X - 1))| ≤ Real.exp (G + R ^ 2 - k * R) := by
  rcases le_total (2 * R / X - 1) 1 with h | h
  --> h : 2 * R / X - 1 ≤ 1
  · refine (Polynomial.Chebyshev.abs_eval_T_real_le_one n (abs_le.2 ⟨by linarith, ?_⟩)).trans
      (Real.one_le_exp (by nlinarith [sq_nonneg (R - 3)]))
    --> ⊢ -(2 * R / X - 1) ≤ 1
    linarith [(by positivity : 0 < 2 * R / X)]
  --> h : 1 ≤ 2 * R / X - 1
  obtain ⟨u, u0, hu⟩ : ∃ u, 0 ≤ u ∧ Real.cosh u = 2 * R / X - 1 := ⟨_, Real.arcosh_nonneg h, Real.cosh_arcosh h⟩
  have n0 := n.cast_nonneg (α := ℝ)
  --> n0 : 0 ≤ ↑n
  have : |(Polynomial.Chebyshev.T ℝ n).eval (-(2 * R / X - 1))| ≤ Real.exp (n * u) := by
    rw [Polynomial.Chebyshev.T_eval_neg, ← hu, Polynomial.Chebyshev.T_real_cosh]
    --> ⊢ |↑↑(↑n).negOnePow * Real.cosh (↑↑n * u)| ≤ rexp (↑n * u)
    simp [abs_of_pos (Real.cosh_pos _)]
    --> ⊢ Real.cosh (↑n * u) ≤ rexp (↑n * u)
    rw [Real.cosh_eq]; /-> ⊢ (rexp (↑n * u) + rexp (-(↑n * u))) / 2 ≤ rexp (↑n * u) -/ linarith [Real.exp_le_exp.2 (by nlinarith : -(n * u) ≤ n * u)]
  refine this.trans (Real.exp_le_exp.2 ?_)
  --> ⊢ ↑n * u ≤ G + R ^ 2 - k * R
  have tan : Real.cosh 1 + Real.sinh 1 * (u - 1) ≤ Real.cosh u := by
    have h1 := mul_le_mul_of_nonneg_left (Real.add_one_le_exp (u - 1)) (Real.exp_nonneg 1)
    --> h1 : rexp 1 * (u - 1 + 1) ≤ rexp 1 * rexp (u - 1)
    have h2 := mul_le_mul_of_nonneg_left (Real.add_one_le_exp (-u - -1)) (Real.exp_nonneg (-1))
    --> h2 : rexp (-1) * (-u - -1 + 1) ≤ rexp (-1) * rexp (-u - -1)
    rw [← Real.exp_add, add_sub_cancel] at h1 h2
    --> h1 : rexp 1 * (u - 1 + 1) ≤ rexp u;  h2 : rexp (-1) * (-u - -1 + 1) ≤ rexp (-u)
    simp only [Real.cosh_eq, Real.sinh_eq]; /-> ⊢ (rexp 1 + rexp (-1)) / 2 + (rexp 1 - rexp (-1)) / 2 * (u - 1) ≤ (rexp u + rexp (-u)) / 2 -/ linarith
  have s0 : 0 < Real.sinh 1 := by positivity
  obtain ⟨z, z0, hz⟩ : ∃ z, 0 ≤ z ∧ (n : ℝ) = z * Real.sinh 1 := ⟨n / Real.sinh 1, by positivity, by field_simp⟩
  rw [hz, mul_div_cancel_right₀ _ s0.ne'] at hG
  --> hG : z * Real.sinh 1 - z * (1 + Real.cosh 1) + (z * 2 / X + k) ^ 2 / 4 ≤ G
  rw [hz]; rw [hu] at tan
  --> tan : Real.cosh 1 + Real.sinh 1 * (u - 1) ≤ 2 * R / X - 1  ⊢ z * Real.sinh 1 * u ≤ G + R ^ 2 - k * R
  have := mul_le_mul_of_nonneg_left tan z0
  --> this : z * (Real.cosh 1 + Real.sinh 1 * (u - 1)) ≤ z * (2 * R / X - 1)
  have := sq_nonneg (R - (z * 2 / X + k) / 2)
  --> this : 0 ≤ (R - (z * 2 / X + k) / 2) ^ 2
  simp only [div_eq_mul_inv _ X] at *
  --> h : 1 ≤ 2 * R * X⁻¹ - 1;  hu : Real.cosh u = 2 * R * X⁻¹ - 1
  --> this✝¹ : |Polynomial.eval (-(2 * R * X⁻¹ - 1)) (Polynomial.Chebyshev.T ℝ ↑n)| ≤ rexp (↑n * u)
  --> tan : Real.cosh 1 + Real.sinh 1 * (u - 1) ≤ 2 * R * X⁻¹ - 1
  --> hG : z * Real.sinh 1 - z * (1 + Real.cosh 1) + (z * 2 * X⁻¹ + k) ^ 2 / 4 ≤ G
  --> this✝ : z * (Real.cosh 1 + Real.sinh 1 * (u - 1)) ≤ z * (2 * R * X⁻¹ - 1)
  --> this : 0 ≤ (R - (z * 2 * X⁻¹ + k) / 2) ^ 2
  linarith

section
variable {a b c B : ℝ} {m m' : ℂ} {U U1 W W1 : ℝ → ℂ}

lemma Small.first (S : Small a B U) (P : Par a b c) : ‖Lt U (b * I + 1)‖ ≤ 4 * Real.exp (B + 50 + 9) := by
  simpa using S.int (p := fun _ => 1) (G := 9) (s := b * I + 1) (by simp) fun R hR => by
    --> R : ℝ;  hR : 0 < R  ⊢ |1| ≤ rexp (9 + R ^ 2 - (|a| + 2) * R)
    rw [abs_one]; /-> ⊢ 1 ≤ rexp (9 + R ^ 2 - (|a| + 2) * R) -/ exact Real.one_le_exp (by nlinarith [sq_nonneg (R - 3), P.ha])

lemma Mom.crude (h : Mom a b c m U U1) (S : Small a B U) (P : Par a b c) :
    ‖Lt (U2 a b c U U1) (b * I)‖ ≤ 116 * Real.exp (B + 50 + 9) := by
  have h0 := S.first P
  --> h0 : ‖Lt U (↑b * I + 1)‖ ≤ 4 * rexp (B + 50 + 9)
  have h1 := S.int (p := fun R => R) (G := 9) (s := b * I + 1) (by simp) fun R hR => by
    --> R : ℝ;  hR : 0 < R  ⊢ |R| ≤ rexp (9 + R ^ 2 - (|a| + 2) * R)
    rw [abs_of_pos hR]; /-> ⊢ R ≤ rexp (9 + R ^ 2 - (|a| + 2) * R) -/ exact le_trans (by nlinarith [sq_nonneg (R - 3), P.ha]) (Real.add_one_le_exp _)
  --> h1 : ‖Lt (fun t => ↑(rexp t) * U t) (↑b * I + 1)‖ ≤ 4 * rexp (B + 50 + 9)
  simp only [ofReal_exp, (h.hl1 (s := b * I + 1 + 1) (by simp)).1.up.2] at h1
  --> h1 : ‖Lt U (↑b * I + 1 + 1)‖ ≤ 4 * rexp (B + 50 + 9)
  have : ‖c + I * a * (b * I + 1 / 2)‖ ≤ 6 + 3 * (2 + 1 / 2) := (norm_add_le _ _).trans (by
    --> ⊢ ‖↑c‖ + ‖I * ↑a * (↑b * I + 1 / 2)‖ ≤ 6 + 3 * (2 + 1 / 2)
    simp only [norm_mul, norm_I, one_mul, norm_real, Real.norm_eq_abs]; gcongr
    --> ⊢ |c| ≤ 6
    exacts [P.hc, P.ha, (norm_add_le _ _).trans (by simp [P.hb])])
  have : ‖1 + I‖ ≤ 2 := (norm_add_le _ _).trans (by norm_num)
  rw [h.recur (by simp), add_sub_cancel_left, mul_one]
  --> ⊢ ‖2 * Lt U (↑b * I + 1 + 1) - (1 + I) * (↑c + I * ↑a * (↑b * I + 1 / 2)) * Lt U (↑b * I + 1)‖ ≤ 116 * rexp (B + 50 + 9)
  refine (norm_sub_le _ _).trans ?_
  --> ⊢ ‖2 * Lt U (↑b * I + 1 + 1)‖ + ‖…‖ ≤ 116 * rexp (B + 50 + 9)
  simp only [norm_mul, Complex.norm_ofNat]
  --> ⊢ 2 * ‖Lt U (↑b * I + 1 + 1)‖ + ‖1 + I‖ * ‖↑c + I * ↑a * (↑b * I + 1 / 2)‖ * ‖Lt U (↑b * I + 1)‖ ≤ 116 * rexp (B + 50 + 9)
  calc _ ≤ 2 * (4 * Real.exp (B + 50 + 9)) + 2 * (6 + 3 * (2 + 1 / 2)) * (4 * Real.exp (B + 50 + 9)) := by gcongr
    _ = _ := by ring

lemma Mom.fine (h : Mom a b c m U U1) (S : Small a B U) (P : Par a b c) (n : ℕ) {X G : ℝ} (hX : 0 < X) (G9 : 9 ≤ G)
    (hG : n - n / Real.sinh 1 * (1 + Real.cosh 1) + (n / Real.sinh 1 * 2 / X + (|a| + 2)) ^ 2 / 4 ≤ G)
    {u v : ℂ × ℂ} (hv : v = back a b (c - a * b) n X (n + 1) 0 u) :
    ‖v.2‖ * ‖Lt (U2 a b c U U1) (b * I)‖ ≤ (1 + ‖v.1‖) * (4 * Real.exp (B + 50 + G)) := by
  obtain ⟨w, w0, w1, w2⟩ := cheb_coeff n hX
  --> w : ℕ → ℝ;  w0 : w 0 = 1;  w1 : ∀ (k : ℕ), w (k + 1) = w k * (2 * (↑k + 1)) * (nm ↑n ↑k / dn X ↑k)
  --> w2 : ∀ (R : ℝ), ∑ k ∈ Finset.range (n + 1), w k * R ^ k = Polynomial.eval (-(2 * R / X - 1)) (Polynomial.Chebyshev.T ℝ ↑n)
  have bd := S.int (p := fun R => ∑ k ∈ Finset.range (n + 1), w k * R ^ k) (G := G) (s := b * I + 1) (by simp)
    fun R hR => w2 R ▸ cheb_le n hX hR (by linarith [P.ha]) G9 hG
  --> bd : ‖Lt (fun t => ↑(∑ k ∈ Finset.range (n + 1), w k * rexp t ^ k) * U t) (↑b * I + 1)‖ ≤ 4 * rexp (B + 50 + G)
  have sum : ∀ k, HL (fun t => (∑ l ∈ Finset.range k, w l * Real.exp t ^ l : ℝ) * U t) (b * I + 1)
      (∑ l ∈ Finset.range k, w l * Lt U (b * I + l + 1)) := fun k => by
    --> k : ℕ
    --> ⊢ HL (fun t => ↑(∑ l ∈ Finset.range k, w l * rexp t ^ l) * U t) (↑b * I + 1) (∑ l ∈ Finset.range k, ↑(w l) * Lt U (↑b * I + ↑l + 1))
    induction k with
    --> ⊢ HL (fun t => ↑(∑ l ∈ Finset.range 0, w l * rexp t ^ l) * U t) (↑b * I + 1) (∑ l ∈ Finset.range 0, ↑(w l) * Lt U (↑b * I + ↑l + 1))
    | zero => simp [HL, LI, Lt]
    | succ k ih =>
      --> ih : HL (fun t => ↑(∑ l ∈ Finset.range k, w l * rexp t ^ l) * U t) (↑b * I + 1) (∑ l ∈ Finset.range k, ↑(w l) * Lt U (↑b * I + ↑l + 1))
      --> ⊢ HL (fun t => ↑(∑ l ∈ Finset.range (k + 1), w l * rexp t ^ l) * U t) (↑b * I + 1) (∑ l ∈ Finset.range (k + 1), ↑(w l) * Lt U (↑b * I + ↑l + 1))
      have : HL (fun t => cexp t ^ k * U t) (b * I + 1) (Lt U (b * I + k + 1)) := by
        have e : ∀ t : ℝ, cexp ((b * I + 1) * t) * (cexp t ^ k * U t) = cexp ((b * I + k + 1) * t) * U t := fun t => by
          --> t : ℝ  ⊢ cexp ((↑b * I + 1) * ↑t) * (cexp ↑t ^ k * U t) = cexp ((↑b * I + ↑k + 1) * ↑t) * U t
          rw [← mul_assoc, ← exp_nat_mul, ← exp_add]; /-> ⊢ cexp ((↑b * I + 1) * ↑t + ↑k * ↑t) * U t = cexp ((↑b * I + ↑k + 1) * ↑t) * U t -/ ring_nf
        simpa only [HL, LI, Lt, e] using (h.hl1 (s := b * I + k + 1) (by simp; positivity)).1
      simp only [Finset.sum_range_succ]
      --> ⊢ HL (fun t => ↑(∑ l ∈ Finset.range k, w l * rexp t ^ l + w k * rexp t ^ k) * U t) (↑b * I + 1) (∑ l ∈ Finset.range k, ↑(w l) * Lt U (↑b * I + ↑l + 1) + ↑(w k) * Lt U (↑b * I + ↑k + 1))
      exact (ih.add (this.cmul _)).eq fun t => by push_cast; /-> t : ℝ  ⊢ (∑ x ∈ Finset.range k, ↑(w x) * cexp ↑t ^ x + ↑(w k) * cexp ↑t ^ k) * U t = (∑ x ∈ Finset.range k, ↑(w x) * cexp ↑t ^ x) * U t + ↑(w k) * (cexp ↑t ^ k * U t) -/ ring
  have inv : ∀ (k : ℕ) u, (back a b (c - a * b) n X k 0 u).2 * Lt (U2 a b c U U1) (b * I) +
      (back a b (c - a * b) n X k 0 u).1 * Lt U (b * I + 1) = ∑ l ∈ Finset.range k, w l * Lt U (b * I + l + 1) +
      w k * (u.2 * Lt (U2 a b c U U1) (b * I + k) + u.1 * Lt U (b * I + k + 1)) := fun k => by
    --> k : ℕ
    --> ⊢ ∀ (u : ℂ × ℂ), (back a b (c - a * b) (↑n) X k 0 u).2 * Lt (U2 a b c U U1) (↑b * I) + (back a b (c - a * b) (↑n) X k 0 u).1 * Lt U (↑b * I + 1) = ∑ l ∈ Finset.range k, ↑(w l) * Lt U (↑b * I + ↑l + 1) + ↑(w k) * (u.2 * Lt (U2 a b c U U1) (↑b * I + ↑k) + u.1 * Lt U (↑b * I + ↑k + 1))
    induction k with
    --> ⊢ ∀ (u : ℂ × ℂ), (back a b (c - a * b) (↑n) X 0 0 u).2 * Lt (U2 a b c U U1) (↑b * I) + (back a b (c - a * b) (↑n) X 0 0 u).1 * Lt U (↑b * I + 1) = ∑ l ∈ Finset.range 0, ↑(w l) * Lt U (↑b * I + ↑l + 1) + ↑(w 0) * (u.2 * Lt (U2 a b c U U1) (↑b * I + ↑0) + u.1 * Lt U (↑b * I + ↑0 + 1))
    | zero => simp [back, w0]
    | succ k ih =>
      --> ih : ∀ (u : ℂ × ℂ), (back a b (c - a * b) (↑n) X k 0 u).2 * Lt (U2 a b c U U1) (↑b * I) + (back a b (c - a * b) (↑n) X k 0 u).1 * Lt U (↑b * I + 1) = ∑ l ∈ Finset.range k, ↑(w l) * Lt U (↑b * I + ↑l + 1) + ↑(w k) * (u.2 * Lt (U2 a b c U U1) (↑b * I + ↑k) + u.1 * Lt U (↑b * I + ↑k + 1))
      --> ⊢ ∀ (u : ℂ × ℂ), (back a b (c - a * b) (↑n) X (k + 1) 0 u).2 * Lt (U2 a b c U U1) (↑b * I) + (back a b (c - a * b) (↑n) X (k + 1) 0 u).1 * Lt U (↑b * I + 1) = ∑ l ∈ Finset.range (k + 1), ↑(w l) * Lt U (↑b * I + ↑l + 1) + ↑(w (k + 1)) * (u.2 * Lt (U2 a b c U U1) (↑b * I + ↑(k + 1)) + u.1 * Lt U (↑b * I + ↑(k + 1) + 1))
      intro u
      --> hv : v = back a b (c - a * b) (↑n) X (n + 1) 0 u✝
      rw [back, ih, Finset.sum_range_succ, w1, stp, zero_add, h.recur (s := b * I + k) (by simp),
        h.sq (s := b * I + (k + 1 : ℕ)) (by simp; /-> ⊢ 0 < ↑k + 1 -/ positivity)]
      generalize nm n k / dn X k = r
      --> r : ℝ  ⊢ (long)
      simp only [ga, eb]; push_cast
      simp only [← add_assoc (b * I : ℂ)]
      linear_combination (-(w k) * r * u.1 * (1 + I) * a * b * Lt U (b * I + k + 1)) * I_sq
  have e := inv (n + 1) u
  --> e : (back a b (c - a * b) (↑n) X (n + 1) 0 u).2 * Lt (U2 a b c U U1) (↑b * I) + (back a b (c - a * b) (↑n) X (n + 1) 0 u).1 * Lt U (↑b * I + 1) = ∑ l ∈ Finset.range (n + 1), ↑(w l) * Lt U (↑b * I + ↑l + 1) + ↑(w (n + 1)) * (u.2 * Lt (U2 a b c U U1) (↑b * I + ↑(n + 1)) + u.1 * Lt U (↑b * I + ↑(n + 1) + 1))
  rw [← hv, w1, nm, sub_self, zero_div, mul_zero, ofReal_zero, zero_mul, add_zero] at e
  --> e : v.2 * Lt (U2 a b c U U1) (↑b * I) + v.1 * Lt U (↑b * I + 1) = …
  rw [(sum _).2, ← e] at bd
  --> bd : ‖v.2 * Lt (U2 a b c U U1) (↑b * I) + v.1 * Lt U (↑b * I + 1)‖ ≤ 4 * rexp (B + 50 + G)
  have h0 : ‖Lt U (b * I + 1)‖ ≤ 4 * Real.exp (B + 50 + G) := (S.first P).trans (by gcongr)
  have := norm_le_add_norm_add (v.2 * Lt (U2 a b c U U1) (b * I)) (v.1 * Lt U (b * I + 1))
  --> this : ‖v.2 * Lt (U2 a b c U U1) (↑b * I)‖ ≤ ‖v.2 * Lt (U2 a b c U U1) (↑b * I) + v.1 * Lt U (↑b * I + 1)‖ + ‖v.1 * Lt U (↑b * I + 1)‖
  rw [norm_mul, norm_mul] at this
  --> this : ‖v.2‖ * ‖Lt (U2 a b c U U1) (↑b * I)‖ ≤ … + ‖v.1‖ * ‖Lt U (↑b * I + 1)‖
  nlinarith [norm_nonneg v.1]

lemma Mom.close (h : Mom a b c m U U1) {q : ℝ} (hq : q = 1 ∨ q = -1) (h' : Mom (q * a) b (q * c) m' W W1)
    (S : Small (q * a) B W) (P : Par (q * a) b (q * c)) (hb : 1 / 10 ≤ b) {E : ℝ} (hE : E = Real.exp (-2 * π * b)) :
    ‖m - conj m' + (q / 2 + 1 + 2 * (E / (1 - E) : ℝ)) * π * I‖ ≤
      ‖Lt (U2 a b c U U1) (b * I)‖ * (11600 * Real.exp (B + 50 + 9 + 12)) := by
  have b0 : 0 < b := by linarith
  have b2 := (abs_le.1 P.hb).2
  --> b2 : b ≤ 2
  have hpi := Real.pi_pos
  --> hpi : 0 < π
  have e := congrArg norm (h.bilinear hq h' b0.ne')
  --> e : ‖(m - (starRingEnd ℂ) m' + (↑q * ↑π / 2 * I - ↑π * cos (↑π * (↑b * I)) / sin (↑π * (↑b * I)))) * Ik q (↑b * I) * (↑b * I) ^ 2‖ = ‖-(Lt (U2 a b c U U1) (↑b * I) * (starRingEnd ℂ) (Lt (U2 (q * a) b (q * c) W W1) (↑b * I)))‖
  have s0 : 0 < Real.sinh (π * b) := by positivity
  have hs : sin (π * (b * I)) = Real.sinh (π * b) * I := by rw [← mul_assoc, sin_mul_I]; /-> ⊢ sinh (↑π * ↑b) * I = ↑(Real.sinh (π * b)) * I -/ simp
  have hc : cos (π * (b * I)) = ((1 + 2 * (E / (1 - E))) * Real.sinh (π * b) : ℝ) := by
    rw [← mul_assoc, cos_mul_I, ← ofReal_mul, ← ofReal_cosh]; congr 1
    --> ⊢ Real.cosh (π * b) = (1 + 2 * (E / (1 - E))) * Real.sinh (π * b)
    have : 1 - E ≠ 0 := (sub_pos.2 (hE ▸ Real.exp_lt_one_iff.2 (by nlinarith))).ne'
    rw [Real.cosh_eq, Real.sinh_eq, show Real.exp (-(π * b)) = E * Real.exp (π * b) by rw [hE, ← Real.exp_add]; /-> ⊢ rexp (-(π * b)) = rexp (-2 * π * b + π * b) -/ ring_nf]
    --> ⊢ (rexp (π * b) + E * rexp (π * b)) / 2 = (1 + 2 * (E / (1 - E))) * ((rexp (π * b) - E * rexp (π * b)) / 2)
    field_simp; /-> ⊢ 1 + E = 1 - E + E * 2 -/ ring
  have low : Real.exp (-12) ≤ ‖Ik q (b * I)‖ := by
    have pb : π * b ≤ 8 := by nlinarith [Real.pi_le_four]
    rw [Ik, hs, norm_div, norm_mul, norm_mul, norm_I, mul_one, norm_real, norm_real, Real.norm_of_nonneg s0.le,
      Real.norm_of_nonneg hpi.le, norm_exp]
    --> ⊢ rexp (-12) ≤ π * rexp (↑q * (↑π * (↑b * I) / 2) * I).re / Real.sinh (π * b)
    calc _ = 1 * Real.exp (-4) / Real.exp 8 := by rw [one_mul, ← Real.exp_sub]; /-> ⊢ rexp (-12) = rexp (-4 - 8) -/ norm_num
      _ ≤ _ := by
        gcongr
        --> ⊢ 1 ≤ π
        · linarith [Real.two_le_pi]
        --> ⊢ -4 ≤ (↑q * (↑π * (↑b * I) / 2) * I).re
        · rcases hq with rfl | rfl <;> simp <;> nlinarith
        --> ⊢ Real.sinh (π * b) ≤ rexp 8
        · rw [Real.sinh_eq]; /-> ⊢ (rexp (π * b) - rexp (-(π * b))) / 2 ≤ rexp 8 -/ linarith [Real.exp_pos (-(π * b)), Real.exp_pos (π * b), Real.exp_le_exp.2 pb]
  generalize E / (1 - E) = L at *
  --> L : ℝ;  hc : cos (↑π * (↑b * I)) = ↑((1 + 2 * L) * Real.sinh (π * b))
  --> ⊢ ‖m - (starRingEnd ℂ) m' + (↑q / 2 + 1 + 2 * ↑L) * ↑π * I‖ ≤ …
  have : q * π / 2 * I - π * cos (π * (b * I)) / sin (π * (b * I)) = (q / 2 + 1 + 2 * L) * π * I := by
    rw [hs, hc, ← div_div, div_I]
    --> ⊢ ↑q * ↑π / 2 * I - -(↑π * ↑((1 + 2 * L) * Real.sinh (π * b)) / ↑(Real.sinh (π * b)) * I) = (↑q / 2 + 1 + 2 * ↑L) * ↑π * I
    generalize Real.sinh _ = s at s0
    --> s : ℝ;  s0 : 0 < s
    --> ⊢ ↑q * ↑π / 2 * I - -(↑π * ↑((1 + 2 * L) * s) / ↑s * I) = (↑q / 2 + 1 + 2 * ↑L) * ↑π * I
    have := ofReal_ne_zero.2 s0.ne'
    --> this : ↑s ≠ 0
    push_cast; field_simp; /-> ⊢ ↑q - -(2 * (1 + 2 * ↑L)) = ↑q + 2 + 2 ^ 2 * ↑L -/ ring
  rw [this] at e
  --> e : ‖(m - (starRingEnd ℂ) m' + (↑q / 2 + 1 + 2 * ↑L) * ↑π * I) * Ik q (↑b * I) * (↑b * I) ^ 2‖ = …
  simp only [norm_neg, norm_mul, norm_conj, norm_pow, norm_I, mul_one, norm_real, Real.norm_of_nonneg b0.le] at e
  --> e : ‖m - (starRingEnd ℂ) m' + (↑q / 2 + 1 + 2 * ↑L) * ↑π * I‖ * ‖Ik q (↑b * I)‖ * b ^ 2 = ‖Lt (U2 a b c U U1) (↑b * I)‖ * ‖Lt (U2 (q * a) b (q * c) W W1) (↑b * I)‖
  generalize hz : m - conj m' + _ = z at e
  --> z : ℂ;  hz : m - (starRingEnd ℂ) m' + (↑q / 2 + 1 + 2 * ↑L) * ↑π * I = z
  --> e : ‖z‖ * ‖Ik q (↑b * I)‖ * b ^ 2 = ‖Lt (U2 a b c U U1) (↑b * I)‖ * ‖Lt (U2 (q * a) b (q * c) W W1) (↑b * I)‖
  --> ⊢ ‖z‖ ≤ ‖Lt (U2 a b c U U1) (↑b * I)‖ * (11600 * rexp (B + 50 + 9 + 12))
  calc _ = ‖z‖ * Real.exp (-12) * (1 / 10) ^ 2 * (100 * Real.exp 12) := by rw [Real.exp_neg]; field_simp; /-> ⊢ ‖z‖ * 10 ^ 2 = ‖z‖ * 100 -/ ring
    _ ≤ ‖z‖ * ‖Ik q (b * I)‖ * b ^ 2 * (100 * Real.exp 12) := by gcongr
    _ ≤ _ := by rw [e, Real.exp_add _ 12]; grw [h'.crude S P]; /-> ⊢ ‖Lt (U2 a b c U U1) (↑b * I)‖ * (116 * rexp (B + 50 + 9)) * (100 * rexp 12) ≤ ‖Lt (U2 a b c U U1) (↑b * I)‖ * (11600 * (rexp (B + 50 + 9) * rexp 12)) -/ exact le_of_eq (by ring)

variable {A D : ℕ → ℝ}

lemma Rec.lims (h : Rec a b c A D) (P : Par a b c) (m z : ℂ) :
    Tendsto (fun t : ℝ => yy A D m (t + z) - t) atBot (𝓝 (m + z)) ∧ Tendsto (fun t : ℝ => YY A D m (t + z)) atBot (𝓝 1) := by
  have key : ∀ U, U = A ∨ U = D → ∀ k, DifferentiableAt ℂ (fun w => Ser U k (w * cexp z)) 0 := fun U hU k =>
    ((differentiableOn_tsum_of_summable_norm (F := fun n w => term U k w n) ((h.ent P hU).summ k one_pos)
      (fun n => by unfold term; fun_prop) Metric.isOpen_ball
      fun n v hv => term_le (mem_ball_zero_iff.1 hv).le k n).differentiableAt
      (Metric.isOpen_ball.mem_nhds (by simp))).comp (f := fun w => w * cexp z) 0 (by fun_prop)
  obtain ⟨a0, a1⟩ := lim_slope (key A (.inl rfl) 0)
  --> a0 : Tendsto (fun t => Ser A 0 (cexp ↑t * cexp z)) atBot (𝓝 (Ser A 0 (0 * cexp z)))
  --> a1 : Tendsto (fun t => (Ser A 0 (cexp ↑t * cexp z) - Ser A 0 (0 * cexp z)) * ↑t) atBot (𝓝 0)
  obtain ⟨b0, b1⟩ := lim_slope (key A (.inl rfl) 1)
  --> b0 : Tendsto (fun t => Ser A 1 (cexp ↑t * cexp z)) atBot (𝓝 (Ser A 1 (0 * cexp z)))
  --> b1 : Tendsto (fun t => (Ser A 1 (cexp ↑t * cexp z) - Ser A 1 (0 * cexp z)) * ↑t) atBot (𝓝 0)
  have d0 := (lim_slope (key D (.inr rfl) 0)).1
  --> d0 : Tendsto (fun t => Ser D 0 (cexp ↑t * cexp z)) atBot (𝓝 (Ser D 0 (0 * cexp z)))
  have d1 := (lim_slope (key D (.inr rfl) 1)).1
  --> d1 : Tendsto (fun t => Ser D 1 (cexp ↑t * cexp z)) atBot (𝓝 (Ser D 1 (0 * cexp z)))
  simp only [zero_mul, Ser_zero, h.a3, h.d0 3 (by simp), ← exp_add, pow_zero, pow_one, mul_one, mul_zero,
    ofReal_one, ofReal_zero] at a0 a1 b0 b1 d0 d1
  --> a0 : Tendsto (fun t => Ser A 0 (cexp (↑t + z))) atBot (𝓝 1)
  --> a1 : Tendsto (fun t => (Ser A 0 (cexp (↑t + z)) - 1) * ↑t) atBot (𝓝 0)
  --> b0 : Tendsto (fun t => Ser A 1 (cexp (↑t + z))) atBot (𝓝 0)
  --> b1 : Tendsto (fun t => (Ser A 1 (cexp (↑t + z)) - 0) * ↑t) atBot (𝓝 0)
  --> d0 : Tendsto (fun t => Ser D 0 (cexp (↑t + z))) atBot (𝓝 0)
  --> d1 : Tendsto (fun t => Ser D 1 (cexp (↑t + z))) atBot (𝓝 0)
  constructor
  --> ⊢ Tendsto (fun t => yy A D m (↑t + z) - ↑t) atBot (𝓝 (m + z))
  · convert (a1.add (a0.mul_const (m + z))).add d0 using 2 <;> simp only [yy, one_mul] <;> ring
  --> ⊢ Tendsto (fun t => YY A D m (↑t + z)) atBot (𝓝 1)
  · convert ((b1.add (b0.mul_const (m + z))).add a0).add d1 using 2 <;> simp only [YY, zero_mul] <;> ring

/-- Both recessive solutions, from their values at `10 (±1 + I)`. -/
lemma Rec.rays (h : Rec a b c A D) (P : Par a b c)
    (big : ∀ w : ℂ, ‖w‖ ≤ 15 → ‖Ser A 0 w‖ ≤ Real.exp 150 ∧ ‖Ser D 0 w‖ ≤ Real.exp 150)
    (crude : ∀ w : ℂ, w = 10 * (1 + I) ∨ w = 10 * (-1 + I) →
      10 ^ 25 ≤ (conj (Ser A 0 w) * Ser A 1 w).re ∧ ‖Ser D 0 w / Ser A 0 w‖ ≤ 9) :
    ∃ m m' : ℂ, ∃ x : ℝ, ‖m + (Real.log 200 / 2 + π / 4 * I) + Ser D 0 (10 * (1 + I)) / Ser A 0 (10 * (1 + I))‖ ≤ 1 / 10 ^ 25 ∧
      Nice (fun z => yy A D m z * ph a z) ∧ Nice (fun z => yy A D m' z / ph a z) ∧
      (∃ y Y, Ray a b c 190 (m + (x + π / 4 * I)) y Y) ∧
      ∃ y Y, Ray (-a) b (-c) 190 (conj (m' + (x + π / 4 * I + π / 2 * I))) y Y := by
  have hpi := Real.pi_pos
  --> hpi : 0 < π
  obtain ⟨T, hT⟩ : ∃ T, Real.exp T = 10 := ⟨_, Real.exp_log (by norm_num)⟩
  have T0 : 0 ≤ T := Real.one_le_exp_iff.1 (by linarith)
  have cT : cexp T = 10 := by rw [← ofReal_exp, hT]; /-> ⊢ ↑10 = 10 -/ simp
  obtain ⟨x, hx⟩ : ∃ x, T + x = Real.log 200 / 2 := ⟨_, add_sub_cancel _ _⟩
  have hx' : (T : ℂ) + (x + π / 4 * I) = Real.log 200 / 2 + π / 4 * I := by
    rw [← add_assoc, ← ofReal_add, hx, ofReal_div]; /-> ⊢ ↑(Real.log 200) / ↑2 + ↑π / 4 * I = ↑(Real.log 200) / 2 + ↑π / 4 * I -/ rfl
  have e0 : cexp (x + π / 4 * I) = 1 + I := by
    have : Real.exp x = √2 := by
      have := congrArg Real.exp (show T + x + (T + x) = Real.log 200 by linarith)
      --> this : rexp (T + x + (T + x)) = rexp (Real.log 200)
      simp only [Real.exp_add, hT, Real.exp_log (show (0:ℝ) < 200 by norm_num)] at this
      --> this : 10 * rexp x * (10 * rexp x) = 200
      rw [eq_comm, Real.sqrt_eq_iff_mul_self_eq_of_pos (by positivity)]; /-> ⊢ rexp x * rexp x = 2 -/ linarith
    apply Complex.ext <;> simp [exp_re, exp_im, this, ← mul_div_assoc]
  have e1 : cexp (x + π / 4 * I + π / 2 * I) = -1 + I := by
    rw [exp_add, e0, exp_pi_div_two_mul_I]; /-> ⊢ (1 + I) * I = -1 + I -/ linear_combination I_sq
  have ey : ∀ m z, yy A D 0 z + m * Ser A 0 (cexp z) = yy A D m z := fun m z => by simp only [yy]; /-> m z : ℂ  ⊢ Ser A 0 (cexp z) * (z + 0) + Ser D 0 (cexp z) + m * Ser A 0 (cexp z) = Ser A 0 (cexp z) * (z + m) + Ser D 0 (cexp z) -/ ring
  have eY : ∀ m z, YY A D 0 z + m * Ser A 1 (cexp z) = YY A D m z := fun m z => by simp only [YY]; /-> m z : ℂ  ⊢ Ser A 1 (cexp z) * (z + 0) + Ser A 0 (cexp z) + Ser D 1 (cexp z) + m * Ser A 1 (cexp z) = Ser A 1 (cexp z) * (z + m) + Ser A 0 (cexp z) + Ser D 1 (cexp z) -/ ring
  have f0 : cexp (T + (x + π / 4 * I)) = 10 * (1 + I) := by rw [exp_add, e0, cT]
  have f1 : cexp (T + (x + π / 4 * I + π / 2 * I)) = 10 * (-1 + I) := by rw [exp_add, e1, cT]
  have c0 := crude _ (.inl f0)
  --> c0 : 10 ^ 25 ≤ ((starRingEnd ℂ) (Ser A 0 (cexp (↑T + (↑x + ↑π / 4 * I)))) * Ser A 1 (cexp (↑T + (↑x + ↑π / 4 * I)))).re ∧ ‖Ser D 0 (cexp (↑T + (↑x + ↑π / 4 * I))) / Ser A 0 (cexp (↑T + (↑x + ↑π / 4 * I)))‖ ≤ 9
  have c1 := crude _ (.inr f1)
  --> c1 : 10 ^ 25 ≤ ((starRingEnd ℂ) (Ser A 0 (cexp (↑T + (↑x + ↑π / 4 * I + ↑π / 2 * I)))) * Ser A 1 (cexp (↑T + (↑x + ↑π / 4 * I + ↑π / 2 * I)))).re ∧ ‖Ser D 0 (cexp (↑T + (↑x + ↑π / 4 * I + ↑π / 2 * I))) / Ser A 0 (cexp (↑T + (↑x + ↑π / 4 * I + ↑π / 2 * I)))‖ ≤ 9
  obtain ⟨m, m1, m2, m3⟩ := recessive (h.sol P 0) (h.solA P) P (R := 10) f0 (by simp; linarith) (by simp; linarith) le_rfl
    (h.wronski P _) (lt_of_lt_of_le (by norm_num) c0.1) fun m => by simpa only [ey] using h.loc P m
  --> m : ℂ
  --> m1 : ‖m + yy A D 0 (↑T + (↑x + ↑π / 4 * I)) / Ser A 0 (cexp (↑T + (↑x + ↑π / 4 * I)))‖ ≤ 1 / ((starRingEnd ℂ) (Ser A 0 (cexp (↑T + (↑x + ↑π / 4 * I)))) * Ser A 1 (cexp (↑T + (↑x + ↑π / 4 * I)))).re
  --> m2 : Nice fun z => (yy A D 0 z + m * Ser A 0 (cexp z)) * ph a z
  --> m3 : ∀ (t : ℝ), 0 ≤ t → ((starRingEnd ℂ) (yy A D 0 (↑t + (↑T + (↑x + ↑π / 4 * I))) + m * Ser A 0 (cexp (↑t + (↑T + (↑x + ↑π / 4 * I))))) * (YY A D 0 (↑t + (↑T + (↑x + ↑π / 4 * I))) + m * Ser A 1 (cexp (↑t + (↑T + (↑x + ↑π / 4 * I)))))).re ≤ 0
  obtain ⟨m', n1, n2, n3⟩ := recessive' (h.sol P 0) (h.solA P) P (R := 10) f1 (by simp; linarith) (by simp; linarith) le_rfl
    (h.wronski P _) (lt_of_lt_of_le (by norm_num) c1.1) fun m => by simpa only [ey] using h.loc P m
  --> m' : ℂ
  --> n1 : ‖m' + yy A D 0 (↑T + (↑x + ↑π / 4 * I + ↑π / 2 * I)) / Ser A 0 (cexp (↑T + (↑x + ↑π / 4 * I + ↑π / 2 * I)))‖ ≤ 1 / ((starRingEnd ℂ) (Ser A 0 (cexp (↑T + (↑x + ↑π / 4 * I + ↑π / 2 * I)))) * Ser A 1 (cexp (↑T + (↑x + ↑π / 4 * I + ↑π / 2 * I)))).re
  --> n2 : Nice fun z => (yy A D 0 z + m' * Ser A 0 (cexp z)) / ph a z
  --> n3 : ∀ (t : ℝ), 0 ≤ t → ((starRingEnd ℂ) (yy A D 0 (↑t + (↑T + (↑x + ↑π / 4 * I + ↑π / 2 * I))) + m' * Ser A 0 (cexp (↑t + (↑T + (↑x + ↑π / 4 * I + ↑π / 2 * I))))) * (YY A D 0 (↑t + (↑T + (↑x + ↑π / 4 * I + ↑π / 2 * I))) + m' * Ser A 1 (cexp (↑t + (↑T + (↑x + ↑π / 4 * I + ↑π / 2 * I)))))).re ≤ 0
  simp only [ey, eY] at m2 m3 n2 n3
  --> m2 : Nice fun z => yy A D m z * ph a z
  --> m3 : ∀ (t : ℝ), 0 ≤ t → ((starRingEnd ℂ) (yy A D m (↑t + (↑T + (↑x + ↑π / 4 * I)))) * YY A D m (↑t + (↑T + (↑x + ↑π / 4 * I)))).re ≤ 0
  --> n2 : Nice fun z => yy A D m' z / ph a z
  --> n3 : ∀ (t : ℝ), 0 ≤ t → ((starRingEnd ℂ) (yy A D m' …) * YY A D m' …).re ≤ 0
  have enc : ∀ m z : ℂ, 10 ^ 25 ≤ (conj (Ser A 0 (cexp z)) * Ser A 1 (cexp z)).re →
      ‖m + yy A D 0 z / Ser A 0 (cexp z)‖ ≤ 1 / (conj (Ser A 0 (cexp z)) * Ser A 1 (cexp z)).re →
      ‖m + z + Ser D 0 (cexp z) / Ser A 0 (cexp z)‖ ≤ 1 / 10 ^ 25 := fun m z h1 h2 => by
    --> m1 : ‖m✝ + …‖ ≤ …;  m2 : Nice fun z => yy A D m✝ z * ph a z
    --> m3 : ∀ (t : ℝ), 0 ≤ t → ((starRingEnd ℂ) (yy A D m✝ (↑t + (↑T + (↑x + ↑π / 4 * I)))) * YY A D m✝ (↑t + (↑T + (↑x + ↑π / 4 * I)))).re ≤ 0
    --> z : ℂ;  h1 : 10 ^ 25 ≤ ((starRingEnd ℂ) (Ser A 0 (cexp z)) * Ser A 1 (cexp z)).re
    --> h2 : ‖m + yy A D 0 z / Ser A 0 (cexp z)‖ ≤ 1 / ((starRingEnd ℂ) (Ser A 0 (cexp z)) * Ser A 1 (cexp z)).re
    --> ⊢ ‖m + z + Ser D 0 (cexp z) / Ser A 0 (cexp z)‖ ≤ 1 / 10 ^ 25
    have : Ser A 0 (cexp z) ≠ 0 := fun h => by norm_num [h] at h1
    refine le_trans (le_of_eq ?_) (h2.trans (by gcongr))
    --> ⊢ ‖m + z + Ser D 0 (cexp z) / Ser A 0 (cexp z)‖ = ‖m + yy A D 0 z / Ser A 0 (cexp z)‖
    rw [yy]; congr 1; field_simp; /-> ⊢ (m + z) * Ser A 0 (cexp z) + Ser D 0 (cexp z) = m * Ser A 0 (cexp z) + (Ser A 0 (cexp z) * (z + 0) + Ser D 0 (cexp z)) -/ ring
  replace m1 := enc _ _ c0.1 m1
  --> m1 : ‖m + (↑T + (↑x + ↑π / 4 * I)) + Ser D 0 (cexp (↑T + (↑x + ↑π / 4 * I))) / …‖ ≤ 1 / 10 ^ 25
  replace n1 := enc _ _ c1.1 n1
  --> n1 : ‖m' + … + Ser D 0 … / Ser A 0 …‖ ≤ 1 / 10 ^ 25
  have bd : ∀ m z r : ℂ, ‖cexp z‖ ^ 2 = 2 → ‖m + (T + z) + r‖ ≤ 1 / 10 ^ 25 → ‖r‖ ≤ 9 →
      ∀ t, Real.exp t ≤ 10 → ‖yy A D m (t + z)‖ ≤ Real.exp (190 - t / 2) := fun m z r hz h1 h2 t ht => by
    --> m2 : Nice fun z => yy A D m✝ z * ph a z
    --> m3 : ∀ (t : ℝ), 0 ≤ t → ((starRingEnd ℂ) (yy A D m✝ (↑t + (↑T + (↑x + ↑π / 4 * I)))) * YY A D m✝ (↑t + (↑T + (↑x + ↑π / 4 * I)))).re ≤ 0
    --> m1 : ‖m✝ + (↑T + (↑x + ↑π / 4 * I)) + …‖ ≤ 1 / 10 ^ 25;  z r : ℂ;  hz : ‖cexp z‖ ^ 2 = 2
    --> h1 : ‖m + (↑T + z) + r‖ ≤ 1 / 10 ^ 25;  h2 : ‖r‖ ≤ 9;  t : ℝ;  ht : rexp t ≤ 10
    --> ⊢ ‖yy A D m (↑t + z)‖ ≤ rexp (190 - t / 2)
    obtain ⟨b1, b2⟩ := big (cexp (t + z)) (by
      --> ⊢ ‖cexp (↑t + z)‖ ≤ 15
      rw [exp_add, norm_mul, norm_exp_ofReal]
      --> ⊢ rexp t * ‖cexp z‖ ≤ 15
      nlinarith [norm_nonneg (cexp z), show ‖cexp z‖ ≤ 3 / 2 by nlinarith])
    --> b1 : ‖Ser A 0 (cexp (↑t + z))‖ ≤ rexp 150;  b2 : ‖Ser D 0 (cexp (↑t + z))‖ ≤ rexp 150
    have : ‖t + z + m‖ ≤ |t| + 19 := by
      rw [show t + z + m = t + (m + (T + z) + r) + -r + -T by ring]
      --> ⊢ ‖↑t + (m + (↑T + z) + r) + -r + -↑T‖ ≤ |t| + 19
      refine (norm_add₄_le ..).trans ?_
      --> ⊢ ‖↑t‖ + ‖m + (↑T + z) + r‖ + ‖-r‖ + ‖-↑T‖ ≤ |t| + 19
      simp only [norm_neg, norm_real, Real.norm_eq_abs, abs_of_nonneg T0]; /-> ⊢ |t| + ‖m + (↑T + z) + r‖ + ‖r‖ + T ≤ |t| + 19 -/ linarith [Real.add_one_le_exp T]
    refine (norm_add_le _ _).trans ?_
    --> ⊢ ‖Ser A 0 (cexp (↑t + z)) * (↑t + z + m)‖ + ‖Ser D 0 (cexp (↑t + z))‖ ≤ rexp (190 - t / 2)
    rw [norm_mul, show 190 - t / 2 = 150 + (40 - t / 2) by ring, Real.exp_add]
    --> ⊢ ‖Ser A 0 (cexp (↑t + z))‖ * ‖↑t + z + m‖ + ‖Ser D 0 (cexp (↑t + z))‖ ≤ rexp 150 * rexp (40 - t / 2)
    grw [b1, b2, this]
    --> ⊢ rexp 150 * (|t| + 19) + rexp 150 ≤ rexp 150 * rexp (40 - t / 2)
    rw [← mul_add_one]; gcongr
    --> ⊢ |t| + 19 + 1 ≤ rexp (40 - t / 2)
    rcases abs_cases t with h | h <;> linarith [Real.two_mul_le_exp (x := 40 - t / 2), Real.add_one_le_exp t]
  have sh : ∀ (t : ℝ) (z : ℂ), ((t - T : ℝ) : ℂ) + (T + z) = t + z := fun t z => by push_cast; /-> t : ℝ;  z : ℂ  ⊢ ↑t - ↑T + (↑T + z) = ↑t + z -/ ring
  have ge : ∀ t, 10 ≤ Real.exp t → 0 ≤ t - T := fun t ht => sub_nonneg.2 (Real.exp_le_exp.1 (hT ▸ ht))
  refine ⟨m, m', x, by rwa [f0, hx'] at m1, m2, n2,
    ⟨_, _, fun t => ray_d ((h.sol P m).d1 _), fun t => (ray_d ((h.sol P m).d2 _)).congr_deriv (by rw [exp_add, e0]),
      (h.lims P _ _).1, (h.lims P _ _).2, fun t ht => by simpa only [sh] using m3 _ (ge t ht),
      bd _ _ _ (by rw [e0, ← re_sq]; norm_num) m1 c0.2⟩, ?_⟩
  --> ⊢ ∃ y Y, Ray (-a) b (-c) 190 ((starRingEnd ℂ) (m' + (↑x + ↑π / 4 * I + ↑π / 2 * I))) y Y
  generalize x + π / 4 * I + π / 2 * I = z at *
  --> z : ℂ;  e1 : cexp z = -1 + I;  f1 : cexp (↑T + z) = 10 * (-1 + I)
  --> c1 : 10 ^ 25 ≤ ((starRingEnd ℂ) (Ser A 0 (cexp (↑T + z))) * Ser A 1 (cexp (↑T + z))).re ∧ ‖Ser D 0 (cexp (↑T + z)) / Ser A 0 (cexp (↑T + z))‖ ≤ 9
  --> n3 : ∀ (t : ℝ), 0 ≤ t → ((starRingEnd ℂ) (yy A D m' (↑t + (↑T + z))) * YY A D m' (↑t + (↑T + z))).re ≤ 0
  --> n1 : ‖m' + (↑T + z) + Ser D 0 (cexp (↑T + z)) / Ser A 0 (cexp (↑T + z))‖ ≤ 1 / 10 ^ 25
  --> ⊢ ∃ y Y, Ray (-a) b (-c) 190 ((starRingEnd ℂ) (m' + z)) y Y
  refine ⟨fun t => conj (yy A D m' (t + z)), fun t => conj (YY A D m' (t + z)), fun t => (ray_d ((h.sol P m').d1 _)).star,
    fun t => (ray_d ((h.sol P m').d2 _)).star.congr_deriv ?_, by simpa using (h.lims P m' z).1.star,
    by simpa using (h.lims P m' z).2.star, fun t ht => ?_, fun t ht => ?_⟩
  --> t : ℝ
  --> ⊢ star (-qq a b c (cexp (↑t + z)) * yy A D m' (↑t + z)) = -qq (-a) b (-c) (cexp ↑t * (1 + I)) * (starRingEnd ℂ) (yy A D m' (↑t + z))
  · simp only [exp_add, e1, star_def, qq, map_mul, map_neg, map_add, map_pow, map_div₀, conj_ofReal, map_ofNat, map_one,
      conj_I, ← exp_conj]
    --> ⊢ -(↑c * (cexp ↑t * (-1 + -I)) + (↑b + ↑a ^ 2 / 4) * (cexp ↑t * (-1 + -I)) ^ 2 + ↑a / 2 * (cexp ↑t * (-1 + -I)) ^ 3 + (cexp ↑t * (-1 + -I)) ^ 4 / 4) * … = -(↑(-c) * (cexp ↑t * (1 + I)) + (↑b + ↑(-a) ^ 2 / 4) * (cexp ↑t * (1 + I)) ^ 2 + ↑(-a) / 2 * (cexp ↑t * (1 + I)) ^ 3 + (cexp ↑t * (1 + I)) ^ 4 / 4) * (starRingEnd ℂ) (yy A D m' (↑t + z))
    push_cast; /-> ⊢ … = -(-↑c * (cexp ↑t * (1 + I)) + (↑b + (-↑a) ^ 2 / 4) * (cexp ↑t * (1 + I)) ^ 2 + -↑a / 2 * (cexp ↑t * (1 + I)) ^ 3 + (cexp ↑t * (1 + I)) ^ 4 / 4) * … -/ ring
  --> t : ℝ;  ht : 10 ≤ rexp t
  --> ⊢ ((starRingEnd ℂ) ((starRingEnd ℂ) (yy A D m' (↑t + z))) * (starRingEnd ℂ) (YY A D m' (↑t + z))).re ≤ 0
  · rw [← map_mul, conj_re]; /-> ⊢ ((starRingEnd ℂ) (yy A D m' (↑t + z)) * YY A D m' (↑t + z)).re ≤ 0 -/ simpa only [sh] using n3 _ (ge t ht)
  --> t : ℝ;  ht : rexp t ≤ 10  ⊢ ‖(starRingEnd ℂ) (yy A D m' (↑t + z))‖ ≤ rexp (190 - t / 2)
  · rw [norm_conj]; /-> ⊢ ‖yy A D m' (↑t + z)‖ ≤ rexp (190 - t / 2) -/ exact bd _ _ _ (by rw [e1, ← re_sq]; norm_num) n1 c1.2 t ht

/-- The analysis, reduced to finitely many inequalities. -/
theorem analysis (h : Rec a b c A D) (P : Par a b c) (ha : a = leastMomentum) (hb : 1 / 10 ≤ b) {g : ℝ}
    (big : ∀ w : ℂ, ‖w‖ ≤ 15 → ‖Ser A 0 w‖ ≤ Real.exp 150 ∧ ‖Ser D 0 w‖ ≤ Real.exp 150)
    (crude : ∀ w : ℂ, w = 10 * (1 + I) ∨ w = 10 * (-1 + I) →
      10 ^ 25 ≤ (conj (Ser A 0 w) * Ser A 1 w).re ∧ ‖Ser D 0 w / Ser A 0 w‖ ≤ 9)
    (line : ∀ m : ℂ, ‖m + (Real.log 200 / 2 + π / 4 * I) + Ser D 0 (10 * (1 + I)) / Ser A 0 (10 * (1 + I))‖ ≤ 1 / 10 ^ 25 →
      (∀ z, Edge z → 0 < (yy A D m z * rot (Th a b g (cexp z).re)).re) ∧
      ∃ C T, ∀ z, Edge z → T ≤ z.re → ‖yy A D m z‖ * Real.exp z.re ≤ C)
    (n : ℕ) {X G : ℝ} (hX : 0 < X) (G9 : 9 ≤ G)
    (hG : n - n / Real.sinh 1 * (1 + Real.cosh 1) + (n / Real.sinh 1 * 2 / X + (|a| + 2)) ^ 2 / 4 ≤ G)
    {u v : ℂ × ℂ} (hv : v = back a b (c - a * b) n X (n + 1) 0 u) {e l d : ℝ}
    (he : (1 + ‖v.1‖) * (46400 * Real.exp (501 + G)) ≤ e * ‖v.2‖)
    (hl : |(1 + l) * Real.exp (-2 * π * b) - l| ≤ e / 3) (l1 : l ≤ 1) (d0 : 0 < d) (dl : d ≤ l) (ed : 24 * e ≤ d * l) :
    Claim (-(l + d)) ∧ ¬Claim (-(l - d)) := by
  have hpi := Real.pi_pos
  --> hpi : 0 < π
  obtain ⟨m, m', x, m1, n1, n2, ⟨y, Y, r1⟩, ⟨y', Y', r2⟩⟩ := h.rays P big crude
  --> m m' : ℂ;  x : ℝ
  --> m1 : ‖m + (↑(Real.log 200) / 2 + ↑π / 4 * I) + Ser D 0 (10 * (1 + I)) / Ser A 0 (10 * (1 + I))‖ ≤ 1 / 10 ^ 25
  --> n1 : Nice fun z => yy A D m z * ph a z;  n2 : Nice fun z => yy A D m' z / ph a z;  y Y : ℝ → ℂ
  --> r1 : Ray a b c 190 (m + (↑x + ↑π / 4 * I)) y Y;  y' Y' : ℝ → ℂ
  --> r2 : Ray (-a) b (-c) 190 ((starRingEnd ℂ) (m' + (↑x + ↑π / 4 * I + ↑π / 2 * I))) y' Y'
  have P' : Par (-a) b (-c) := ⟨by simpa using P.ha, P.hb, by simpa using P.hc⟩
  obtain ⟨U, U1, M1, S1⟩ := r1.mom P
  --> U U1 : ℝ → ℂ;  M1 : Mom a b c (m + (↑x + ↑π / 4 * I)) U U1;  S1 : Small a 190 U
  obtain ⟨W, W1, M2, S2⟩ := r2.mom P'
  --> W W1 : ℝ → ℂ;  M2 : Mom (-a) b (-c) ((starRingEnd ℂ) (m' + (↑x + ↑π / 4 * I + ↑π / 2 * I))) W W1
  --> S2 : Small (-a) 190 W
  have f := M1.fine S1 P n hX G9 hG hv
  --> f : ‖v.2‖ * ‖Lt (U2 a b c U U1) (↑b * I)‖ ≤ (1 + ‖v.1‖) * (4 * rexp (190 + 50 + G))
  have e0 : 0 ≤ e := by linarith [(abs_nonneg _).trans hl]
  have v0 : 0 < ‖v.2‖ := pos_of_mul_pos_right (lt_of_lt_of_le (by positivity) he) e0
  have small : ‖Lt (U2 a b c U U1) (b * I)‖ * (11600 * Real.exp (190 + 50 + 9 + 12)) ≤ e := by
    refine le_of_mul_le_mul_left ?_ v0
    --> ⊢ ‖v.2‖ * (‖Lt (U2 a b c U U1) (↑b * I)‖ * (11600 * rexp (190 + 50 + 9 + 12))) ≤ ‖v.2‖ * e
    rw [← mul_assoc, mul_comm _ e]; grw [f]
    --> ⊢ (1 + ‖v.1‖) * (4 * rexp (190 + 50 + G)) * (11600 * rexp (190 + 50 + 9 + 12)) ≤ e * ‖v.2‖
    refine le_trans (le_of_eq ?_) he
    --> ⊢ … = (1 + ‖v.1‖) * (46400 * rexp (501 + G))
    rw [show 501 + G = 190 + 50 + G + (190 + 50 + 9 + 12) by ring, Real.exp_add (_ + G)]; /-> ⊢ … = (1 + ‖v.1‖) * (46400 * (rexp (190 + 50 + G) * rexp (190 + 50 + 9 + 12))) -/ ring
  have c1 := (M1.close (q := 1) (B := 190) (.inl rfl) (by simpa only [one_mul] using M1) (by simpa only [one_mul] using S1)
    (by simpa only [one_mul] using P) hb rfl).trans small
  --> c1 : ‖m + (↑x + ↑π / 4 * I) - (starRingEnd ℂ) (m + (↑x + ↑π / 4 * I)) + (↑1 / 2 + 1 + 2 * ↑(rexp (-2 * π * b) / (1 - rexp (-2 * π * b)))) * ↑π * I‖ ≤ e
  have c2 := (M1.close (q := -1) (B := 190) (.inr rfl) (by simpa only [neg_one_mul] using M2) (by simpa only [neg_one_mul] using S2)
    (by simpa only [neg_one_mul] using P') hb rfl).trans small
  --> c2 : ‖m + (↑x + ↑π / 4 * I) - (starRingEnd ℂ) ((starRingEnd ℂ) (m' + (↑x + ↑π / 4 * I + ↑π / 2 * I))) + (↑(-1) / 2 + 1 + 2 * ↑(rexp (-2 * π * b) / (1 - rexp (-2 * π * b)))) * ↑π * I‖ ≤ e
  have E1 : Real.exp (-2 * π * b) ≤ 2 / 3 := by
    rw [neg_mul, neg_mul, Real.exp_neg, inv_le_comm₀ (by positivity) (by norm_num)]
    --> ⊢ (2 / 3)⁻¹ ≤ rexp (2 * π * b)
    exact le_trans (by nlinarith [Real.pi_gt_three]) (Real.add_one_le_exp _)
  generalize Real.exp (-2 * π * b) = E at *
  --> E : ℝ;  hl : |(1 + l) * E - l| ≤ e / 3;  c1 : ‖… + (↑1 / 2 + 1 + 2 * ↑(E / (1 - E))) * ↑π * I‖ ≤ e
  --> c2 : ‖… + (↑(-1) / 2 + 1 + 2 * ↑(E / (1 - E))) * ↑π * I‖ ≤ e;  E1 : E ≤ 2 / 3
  have hL : |E / (1 - E) - l| ≤ e := by
    rw [div_sub' (by linarith), abs_div, abs_of_pos (by linarith : 0 < 1 - E), div_le_iff₀ (by linarith),
      show E - (1 - E) * l = (1 + l) * E - l by ring]
    --> ⊢ |(1 + l) * E - l| ≤ e * (1 - E)
    nlinarith
  generalize E / (1 - E) = L at *
  --> L : ℝ
  --> c1 : ‖m + (↑x + ↑π / 4 * I) - (starRingEnd ℂ) (m + (↑x + ↑π / 4 * I)) + (↑1 / 2 + 1 + 2 * ↑L) * ↑π * I‖ ≤ e
  --> c2 : ‖… + (↑(-1) / 2 + 1 + 2 * ↑L) * ↑π * I‖ ≤ e;  hL : |L - l| ≤ e
  have c3 : ‖-(π * (L - l : ℝ) * I)‖ ≤ 4 * e := by
    simp only [norm_neg, norm_mul, norm_I, mul_one, norm_real, Real.norm_eq_abs, abs_of_pos hpi]; gcongr; /-> ⊢ π ≤ 4 -/ exact Real.pi_le_four
  have re := re_eq_add_conj m
  --> re : ↑m.re = (m + (starRingEnd ℂ) m) / 2
  simp only [conj_conj] at c2
  --> c2 : ‖m + (↑x + ↑π / 4 * I) - (m' + (↑x + ↑π / 4 * I + ↑π / 2 * I)) + (↑(-1) / 2 + 1 + 2 * ↑L) * ↑π * I‖ ≤ e
  simp only [map_add, map_mul, map_div₀, conj_ofReal, conj_I, map_ofNat] at c1
  --> c1 : ‖m + (↑x + ↑π / 4 * I) - ((starRingEnd ℂ) m + (↑x + ↑π / 4 * -I)) + (↑1 / 2 + 1 + 2 * ↑L) * ↑π * I‖ ≤ e
  have tri : ∀ {p q r : ℂ}, ‖p‖ ≤ e → ‖q‖ ≤ e → ‖r‖ ≤ 4 * e → ∀ z, z = p / 2 + -q + r → ‖z‖ ≤ 6 * e := by
    rintro p q r h1 h2 h3 _ rfl
    --> p q r : ℂ;  h1 : ‖p‖ ≤ e;  h2 : ‖q‖ ≤ e;  h3 : ‖r‖ ≤ 4 * e  ⊢ ‖p / 2 + -q + r‖ ≤ 6 * e
    refine (norm_add₃_le ..).trans ?_
    --> ⊢ ‖p / 2‖ + ‖-q‖ + ‖r‖ ≤ 6 * e
    simp; /-> ⊢ ‖p‖ / 2 + ‖q‖ + ‖r‖ ≤ 6 * e -/ linarith
  have := core h P ha n1 n2 (x := m.re) (l := l) (d := d / 2)
    (tri c1 (norm_zero.trans_le e0) c3 _ (by rw [re]; push_cast; ring)) (tri c1 c2 ((norm_neg _).trans_le c3) _ (by rw [re]; push_cast; /-> ⊢ m' - ((m + (starRingEnd ℂ) m) / 2 - ↑π * (1 - ↑l) * I) = (m + (↑x + ↑π / 4 * I) - ((starRingEnd ℂ) m + (↑x + ↑π / 4 * -I)) + (1 / 2 + 1 + 2 * ↑L) * ↑π * I) / 2 + -(m + (↑x + ↑π / 4 * I) - (m' + (↑x + ↑π / 4 * I + ↑π / 2 * I)) + (-1 / 2 + 1 + 2 * ↑L) * ↑π * I) + - -(↑π * (↑L - ↑l) * I) -/ ring))
    l1 (by positivity) (by linarith) (by linarith) (line m m1).1 (line m m1).2
  --> this : Claim (-(l + 2 * (d / 2))) ∧ ¬Claim (-(l - 2 * (d / 2)))
  rwa [mul_div_cancel₀ _ two_ne_zero] at this
end

end BF
end

/-! ## Long arithmetic, and the algebra of a block of steps -/
noncomputable section
namespace BF
open Complex Finset
open scoped Real

def val (L : ℕ) (x : ℕ → ℝ) : ℝ := ∑ l ∈ range (L + 1), x l
def cut (L : ℕ) (x : ℕ → ℝ) (m l : ℕ) : ℝ :=
  if l < m then x l else if l = m then ∑ t ∈ range (L + 1 - m), x (m + t) else 0
def mulw (L : ℕ) (x y : ℕ → ℝ) (l : ℕ) : ℝ :=
  if l < L then ∑ i ∈ range (L / 49 + 1), ∑ j ∈ range 7, ∑ t ∈ range 7,
    if (i * 7 + j) * 7 + t ≤ l then x (l - ((i * 7 + j) * 7 + t)) * y ((i * 7 + j) * 7 + t) else 0
  else ∑ p ∈ range (L + 1), (∑ t ∈ range (p + 1), x (L - p + t)) * y p

lemma sum_cut {L m n : ℕ} (x : ℕ → ℝ) (h1 : m ≤ L) (h2 : m < n) : ∑ l ∈ range n, cut L x m l = val L x := by
  obtain ⟨k, rfl⟩ : ∃ k, n = m + 1 + k := ⟨n - (m + 1), by omega⟩
  --> ⊢ ∑ l ∈ range (m + 1 + k), cut L x m l = val L x
  rw [sum_range_add, sum_range_succ, sum_eq_zero (s := range k) fun l _ => by rw [cut, if_neg (by omega), if_neg (by omega)],
    sum_congr rfl fun l hl => show cut L x m l = x l from if_pos (mem_range.1 hl), cut, if_neg (by omega), if_pos rfl,
    ← sum_range_add, add_zero, val]
  --> ⊢ ∑ x_1 ∈ range (m + (L + 1 - m)), x x_1 = ∑ l ∈ range (L + 1), x l
  congr 2; /-> ⊢ m + (L + 1 - m) = L + 1 -/ omega

lemma sum_blocks (f : ℕ → ℝ) (n B : ℕ) : ∑ j ∈ range n, ∑ l ∈ range B, f (j * B + l) = ∑ i ∈ range (n * B), f i := by
  induction n with
  | zero => simp
  | succ n ih => rw [sum_range_succ, ih, add_one_mul, sum_range_add]

lemma mulw_lt {L l : ℕ} (x y : ℕ → ℝ) (h : l < L) : mulw L x y l = ∑ p ∈ range (l + 1), x (l - p) * y p := by
  rw [mulw, if_pos h, sum_blocks fun j => ∑ t ∈ range 7, if j * 7 + t ≤ l then x (l - (j * 7 + t)) * y (j * 7 + t) else 0,
    sum_blocks fun p => if p ≤ l then x (l - p) * y p else 0, ← sum_filter]
  --> ⊢ ∑ a ∈ range ((L / 49 + 1) * 7 * 7) with a ≤ l, x (l - a) * y a = ∑ p ∈ range (l + 1), x (l - p) * y p
  congr 1; ext p; simp only [mem_filter, mem_range]; /-> p : ℕ  ⊢ p < (L / 49 + 1) * 7 * 7 ∧ p ≤ l ↔ p < l + 1 -/ omega

lemma val_mulw (L : ℕ) (x y : ℕ → ℝ) : val L (mulw L x y) = val L x * val L y := by
  have : ∀ n, ∑ l ∈ range n, ∑ p ∈ range (l + 1), x (l - p) * y p = ∑ p ∈ range (n + 1), (∑ t ∈ range (n - p), x t) * y p := fun n => by
    --> n : ℕ
    --> ⊢ ∑ l ∈ range n, ∑ p ∈ range (l + 1), x (l - p) * y p = ∑ p ∈ range (n + 1), (∑ t ∈ range (n - p), x t) * y p
    rw [sum_range_diag_flip n fun p t => x t * y p, sum_range_succ]; /-> ⊢ ∑ m ∈ range n, ∑ k ∈ range (n - m), x k * y m = ∑ x_1 ∈ range n, (∑ t ∈ range (n - x_1), x t) * y x_1 + (∑ t ∈ range (n - n), x t) * y n -/ simp [sum_mul]
  rw [val, sum_range_succ, sum_congr rfl fun l hl => mulw_lt x y (mem_range.1 hl), this, mulw,
    if_neg (by omega), ← sum_add_distrib, val, val, mul_sum]
  --> ⊢ ∑ x_1 ∈ range (L + 1), ((∑ t ∈ range (L - x_1), x t) * y x_1 + (∑ t ∈ range (x_1 + 1), x (L - x_1 + t)) * y x_1) = ∑ i ∈ range (L + 1), (∑ l ∈ range (L + 1), x l) * y i
  refine sum_congr rfl fun p hp => ?_
  --> p : ℕ;  hp : p ∈ range (L + 1)
  --> ⊢ (∑ t ∈ range (L - p), x t) * y p + (∑ t ∈ range (p + 1), x (L - p + t)) * y p = (∑ l ∈ range (L + 1), x l) * y p
  rw [← add_mul, ← sum_range_add]; congr 3; have := mem_range.1 hp; /-> this : p < L + 1  ⊢ L - p + (p + 1) = L + 1 -/ omega

/-- A table that makes the steps `x ↦ (α + β Z x) / δ` by long division. -/
lemma seg' {L : ℕ} {H : ℕ → ℕ → ℕ → ℕ → ℝ} {x0 be de : ℕ → ℝ} {al : ℕ → ℕ → ℝ} {pk : ℕ → ℕ → ℕ → ℝ} (Z : (ℕ → ℝ) → ℕ → ℝ)
    (e : ∀ v h l k, H v h l k = if v = 0 then x0 l else
      if h = 0 then (if k = 0 then al v l + be v * Z (fun l => H (v - 1) 1 l 1) l else 0) else
      if k = 0 then (if l = 0 then H v 0 0 0 else H v h (l - 1) 0 - de v * H v h (l - 1) 1 + H v 0 l 0) else
      if l < L then pk v h l else H v h l 0 / de v) :
    val L (fun l => H 0 1 l 1) = val L x0 ∧ ∀ v, de (v + 1) ≠ 0 →
      val L (fun l => H (v + 1) 1 l 1) = (val L (al (v + 1)) + be (v + 1) * val L (Z fun l => H v 1 l 1)) / de (v + 1) := by
  refine ⟨sum_congr rfl fun l _ => (e ..).trans (if_pos rfl), fun v hv => ?_⟩
  --> v : ℕ;  hv : de (v + 1) ≠ 0
  have r : ∀ l, H (v + 1) 1 l 0 = ∑ i ∈ range (l + 1), H (v + 1) 0 i 0 - de (v + 1) * ∑ i ∈ range l, H (v + 1) 1 i 1 := fun l => by
    --> l : ℕ
    --> ⊢ H (v + 1) 1 l 0 = ∑ i ∈ range (l + 1), H (v + 1) 0 i 0 - de (v + 1) * ∑ i ∈ range l, H (v + 1) 1 i 1
    induction l with
    --> ⊢ H (v + 1) 1 0 0 = ∑ i ∈ range (0 + 1), H (v + 1) 0 i 0 - de (v + 1) * ∑ i ∈ range 0, H (v + 1) 1 i 1
    | zero => rw [e]; /-> ⊢ (if v + 1 = 0 then x0 0 else if 1 = 0 then if 0 = 0 then al (v + 1) 0 + be (v + 1) * Z (fun l => H (v + 1 - 1) 1 l 1) 0 else 0 else if 0 = 0 then if 0 = 0 then H (v + 1) 0 0 0 else H (v + 1) 1 (0 - 1) 0 - de (v + 1) * H (v + 1) 1 (0 - 1) 1 + H (v + 1) 0 0 0 else if 0 < L then pk (v + 1) 1 0 else H (v + 1) 1 0 0 / de (v + 1)) = … -/ simp
    --> ih : H (v + 1) 1 l 0 = ∑ i ∈ range (l + 1), H (v + 1) 0 i 0 - de (v + 1) * ∑ i ∈ range l, H (v + 1) 1 i 1
    --> ⊢ H (v + 1) 1 (l + 1) 0 = ∑ i ∈ range (l + 1 + 1), H (v + 1) 0 i 0 - de (v + 1) * ∑ i ∈ range (l + 1), H (v + 1) 1 i 1
    | succ l ih => rw [e, sum_range_succ _ (l + 1), sum_range_succ fun i => H (v + 1) 1 i 1]; simp [ih]; /-> ⊢ ∑ i ∈ range (l + 1), H (v + 1) 0 i 0 - de (v + 1) * ∑ i ∈ range l, H (v + 1) 1 i 1 - de (v + 1) * H (v + 1) 1 l 1 + H (v + 1) 0 (l + 1) 0 = ∑ i ∈ range (l + 1), H (v + 1) 0 i 0 + H (v + 1) 0 (l + 1) 0 - de (v + 1) * (∑ i ∈ range l, H (v + 1) 1 i 1 + H (v + 1) 1 l 1) -/ ring
  have z : ∀ l, H (v + 1) 0 l 0 = al (v + 1) l + be (v + 1) * Z (fun l => H v 1 l 1) l := fun l => by rw [e]; /-> l : ℕ  ⊢ (if v + 1 = 0 then x0 l else if 0 = 0 then if 0 = 0 then al (v + 1) l + be (v + 1) * Z (fun l => H (v + 1 - 1) 1 l 1) l else 0 else if 0 = 0 then if l = 0 then H (v + 1) 0 0 0 else H (v + 1) 0 (l - 1) 0 - de (v + 1) * H (v + 1) 0 (l - 1) 1 + H (v + 1) 0 l 0 else if l < L then pk (v + 1) 0 l else H (v + 1) 0 l 0 / de (v + 1)) = al (v + 1) l + be (v + 1) * Z (fun l => H v 1 l 1) l -/ simp
  have x : H (v + 1) 1 L 1 = H (v + 1) 1 L 0 / de (v + 1) := by rw [e]; /-> ⊢ (if v + 1 = 0 then x0 L else if 1 = 0 then if 1 = 0 then al (v + 1) L + be (v + 1) * Z (fun l => H (v + 1 - 1) 1 l 1) L else 0 else if 1 = 0 then if L = 0 then H (v + 1) 0 0 0 else H (v + 1) 1 (L - 1) 0 - de (v + 1) * H (v + 1) 1 (L - 1) 1 + H (v + 1) 0 L 0 else if L < L then pk (v + 1) 1 L else H (v + 1) 1 L 0 / de (v + 1)) = H (v + 1) 1 L 0 / de (v + 1) -/ simp
  rw [val, sum_range_succ, x, r, val, val]
  --> ⊢ ∑ x ∈ range L, H (v + 1) 1 x 1 + (∑ i ∈ range (L + 1), H (v + 1) 0 i 0 - de (v + 1) * ∑ i ∈ range L, H (v + 1) 1 i 1) / de (v + 1) = (∑ l ∈ range (L + 1), al (v + 1) l + be (v + 1) * ∑ l ∈ range (L + 1), Z (fun l => H v 1 l 1) l) / de (v + 1)
  simp only [z, sum_add_distrib, ← mul_sum]; field_simp; /-> ⊢ (∑ x ∈ range L, H (v + 1) 1 x 1) * de (v + 1) + (∑ x ∈ range (L + 1), al (v + 1) x + be (v + 1) * ∑ i ∈ range (L + 1), Z (fun l => H v 1 l 1) i - (∑ x ∈ range L, H (v + 1) 1 x 1) * de (v + 1)) = ∑ x ∈ range (L + 1), al (v + 1) x + be (v + 1) * ∑ i ∈ range (L + 1), Z (fun l => H v 1 l 1) i -/ ring

lemma seg {L : ℕ} {H : ℕ → ℕ → ℕ → ℕ → ℝ} {x0 o al be de : ℕ → ℝ} {pk : ℕ → ℕ → ℕ → ℝ} (Z : (ℕ → ℝ) → ℕ → ℝ) (ho : val L o = 1)
    (e : ∀ v h l k, H v h l k = if v = 0 then x0 l else
      if h = 0 then (if k = 0 then al v * o l + be v * Z (fun l => H (v - 1) 1 l 1) l else 0) else
      if k = 0 then (if l = 0 then H v 0 0 0 else H v h (l - 1) 0 - de v * H v h (l - 1) 1 + H v 0 l 0) else
      if l < L then pk v h l else H v h l 0 / de v) :
    val L (fun l => H 0 1 l 1) = val L x0 ∧ ∀ v, de (v + 1) ≠ 0 →
      val L (fun l => H (v + 1) 1 l 1) = (al (v + 1) + be (v + 1) * val L (Z fun l => H v 1 l 1)) / de (v + 1) := by
  have : ∀ c, val L (fun l => c * o l) = c := fun c => by rw [val, ← mul_sum, ← val, ho, mul_one]
  simpa only [this] using seg' Z e

lemma horner_eq {F c : ℕ → ℝ} {w : ℝ} {n : ℕ} (h0 : F 0 = 0) (h : ∀ m < n, F (m + 1) = c (n - (m + 1)) + w * F m) :
    F n = ∑ i ∈ range n, c i * w ^ i := by
  suffices ∀ m ≤ n, F m = ∑ i ∈ range m, c (n - m + i) * w ^ i by simpa using this n le_rfl
  intro m hm
  --> m : ℕ;  hm : m ≤ n
  induction m with
  --> hm : 0 ≤ n  ⊢ F 0 = ∑ i ∈ range 0, c (n - 0 + i) * w ^ i
  | zero => simpa
  | succ m ih =>
    --> ih : m ≤ n → F m = ∑ i ∈ range m, c (n - m + i) * w ^ i;  hm : m + 1 ≤ n
    --> ⊢ F (m + 1) = ∑ i ∈ range (m + 1), c (n - (m + 1) + i) * w ^ i
    rw [h m hm, ih (by omega), sum_range_succ', mul_sum, add_comm, pow_zero, mul_one, add_zero]
    --> ⊢ ∑ i ∈ range m, w * (c (n - m + i) * w ^ i) + c (n - (m + 1)) = ∑ k ∈ range m, c (n - (m + 1) + (k + 1)) * w ^ (k + 1) + c (n - (m + 1))
    congr 1; refine sum_congr rfl fun i _ => ?_
    --> i : ℕ;  x✝ : i ∈ range m  ⊢ w * (c (n - m + i) * w ^ i) = c (n - (m + 1) + (i + 1)) * w ^ (i + 1)
    rw [show n - (m + 1) + (i + 1) = n - m + i by omega]; /-> ⊢ w * (c (n - m + i) * w ^ i) = c (n - m + i) * w ^ (i + 1) -/ ring

lemma arctan_err {p : ℝ} (hp : 2 ≤ p) (n : ℕ) :
    |Real.arctan p⁻¹ - ∑ i ∈ range n, (-1) ^ i * p⁻¹ ^ (2 * i + 1) / (2 * i + 1 : ℕ)| ≤ 2 / p ^ (2 * n) := by
  have p0 : 0 < p⁻¹ := by positivity
  have p1 : p⁻¹ ≤ 1 / 2 := by rw [← one_div]; /-> ⊢ 1 / p ≤ 1 / 2 -/ gcongr
  rw [div_eq_mul_inv 2, ← inv_pow]
  --> ⊢ |Real.arctan p⁻¹ - ∑ i ∈ range n, (-1) ^ i * p⁻¹ ^ (2 * i + 1) / ↑(2 * i + 1)| ≤ 2 * p⁻¹ ^ (2 * n)
  generalize p⁻¹ = x at *
  --> x : ℝ;  p0 : 0 < x;  p1 : x ≤ 1 / 2
  --> ⊢ |Real.arctan x - ∑ i ∈ range n, (-1) ^ i * x ^ (2 * i + 1) / ↑(2 * i + 1)| ≤ 2 * x ^ (2 * n)
  refine ((hasSum_nat_add_iff' n).2 (Real.hasSum_arctan (by rw [Real.norm_of_nonneg p0.le]; linarith))).norm_le_of_bounded
    (hasSum_geometric_two.mul_right _) fun i => ?_
  --> i : ℕ  ⊢ ‖(-1) ^ (i + n) * x ^ (2 * (i + n) + 1) / ↑(2 * (i + n) + 1)‖ ≤ (1 / 2) ^ i * x ^ (2 * n)
  simp only [norm_div, norm_mul, norm_pow, norm_neg, norm_one, one_pow, one_mul, Real.norm_of_nonneg p0.le, Real.norm_natCast]
  --> ⊢ x ^ (2 * (i + n) + 1) / ↑(2 * (i + n) + 1) ≤ (1 / 2) ^ i * x ^ (2 * n)
  calc _ ≤ x ^ (2 * (i + n) + 1) := div_le_self (by positivity) (by norm_cast; /-> ⊢ 1 ≤ 2 * (i + n) + 1 -/ omega)
    _ ≤ x ^ (i + 2 * n) := pow_le_pow_of_le_one p0.le (by linarith) (by omega)
    _ ≤ _ := by rw [pow_add]; /-> ⊢ x ^ i * x ^ (2 * n) ≤ (1 / 2) ^ i * x ^ (2 * n) -/ gcongr

lemma taylor_eq {F : ℕ → ℝ} {r : ℕ → ℕ → ℝ} {y : ℝ} {n g : ℕ}
    (hr : ∀ v i, r v i = ∏ t ∈ range (g - i), (((n - v) * g + i + t + 1 : ℕ) : ℝ)) (h0 : F 0 = 0)
    (h : ∀ v, r (v + 1) 0 ≠ 0 → F (v + 1) = (∑ i ∈ range g, r (v + 1) i * y ^ i + F v * y ^ g) / r (v + 1) 0) :
    F n = ∑ i ∈ range (n * g), y ^ i / i.factorial := by
  have p : ∀ a k : ℕ, ∏ t ∈ range k, ((a + t + 1 : ℕ) : ℝ) = (a + k).factorial / a.factorial := fun a k => by
    --> a k : ℕ  ⊢ ∏ t ∈ range k, ↑(a + t + 1) = ↑(a + k).factorial / ↑a.factorial
    induction k with
    --> ⊢ ∏ t ∈ range 0, ↑(a + t + 1) = ↑(a + 0).factorial / ↑a.factorial
    | zero => simp [Nat.factorial_ne_zero]
    --> ih : ∏ t ∈ range k, ↑(a + t + 1) = ↑(a + k).factorial / ↑a.factorial
    --> ⊢ ∏ t ∈ range (k + 1), ↑(a + t + 1) = ↑(a + (k + 1)).factorial / ↑a.factorial
    | succ k ih => rw [prod_range_succ, ih, ← add_assoc, Nat.factorial_succ]; push_cast; /-> ⊢ ↑(a + k).factorial / ↑a.factorial * (↑a + ↑k + 1) = (↑a + ↑k + 1) * ↑(a + k).factorial / ↑a.factorial -/ ring
  suffices ∀ k m, k + m = n → F n = ∑ i ∈ range (k * g), y ^ i / i.factorial + y ^ (k * g) / (k * g).factorial * F m by
    --> this : ∀ (k m : ℕ), k + m = n → F n = ∑ i ∈ range (k * g), y ^ i / ↑i.factorial + y ^ (k * g) / ↑(k * g).factorial * F m
    rw [this n 0 rfl, h0, mul_zero, add_zero]
  intro k
  --> k : ℕ
  --> ⊢ ∀ (m : ℕ), k + m = n → F n = ∑ i ∈ range (k * g), y ^ i / ↑i.factorial + y ^ (k * g) / ↑(k * g).factorial * F m
  induction k with
  --> ⊢ ∀ (m : ℕ), 0 + m = n → F n = ∑ i ∈ range (0 * g), y ^ i / ↑i.factorial + y ^ (0 * g) / ↑(0 * g).factorial * F m
  | zero => simp
  | succ k ih =>
    --> ih : ∀ (m : ℕ), k + m = n → F n = ∑ i ∈ range (k * g), y ^ i / ↑i.factorial + y ^ (k * g) / ↑(k * g).factorial * F m
    --> ⊢ ∀ (m : ℕ), k + 1 + m = n → F n = ∑ i ∈ range ((k + 1) * g), y ^ i / ↑i.factorial + y ^ ((k + 1) * g) / ↑((k + 1) * g).factorial * F m
    intro m hm
    --> m : ℕ;  hm : k + 1 + m = n
    have e : ∀ i ≤ g, r (m + 1) i = (k * g + g).factorial / (k * g + i).factorial := fun i hi => by
      --> i : ℕ;  hi : i ≤ g  ⊢ r (m + 1) i = ↑(k * g + g).factorial / ↑(k * g + i).factorial
      rw [hr, p, show n - (m + 1) = k by omega, add_assoc, Nat.add_sub_cancel' hi]
    rw [ih (m + 1) (by omega), h m (by rw [e 0 g.zero_le]; positivity), add_one_mul, sum_range_add, add_div, mul_add,
      sum_div, mul_sum, add_assoc, e 0 g.zero_le, add_zero]
    --> ⊢ ∑ i ∈ range (k * g), y ^ i / ↑i.factorial + (∑ i ∈ range g, y ^ (k * g) / ↑(k * g).factorial * (r (m + 1) i * y ^ i / (↑(k * g + g).factorial / ↑(k * g).factorial)) + y ^ (k * g) / ↑(k * g).factorial * (F m * y ^ g / (↑(k * g + g).factorial / ↑(k * g).factorial))) = ∑ x ∈ range (k * g), y ^ x / ↑x.factorial + (∑ x ∈ range g, y ^ (k * g + x) / ↑(k * g + x).factorial + y ^ (k * g + g) / ↑(k * g + g).factorial * F m)
    congr 2
    --> ⊢ ∑ i ∈ range g, y ^ (k * g) / ↑(k * g).factorial * (r (m + 1) i * y ^ i / (↑(k * g + g).factorial / ↑(k * g).factorial)) = ∑ x ∈ range g, y ^ (k * g + x) / ↑(k * g + x).factorial
    · exact sum_congr rfl fun i hi => by rw [e i (mem_range.1 hi).le, pow_add]; /-> i : ℕ;  hi : i ∈ range g  ⊢ y ^ (k * g) / ↑(k * g).factorial * (↑(k * g + g).factorial / ↑(k * g + i).factorial * y ^ i / …) = y ^ (k * g) * y ^ i / ↑(k * g + i).factorial -/ field_simp
    --> ⊢ y ^ (k * g) / ↑(k * g).factorial * (F m * y ^ g / (↑(k * g + g).factorial / ↑(k * g).factorial)) = y ^ (k * g + g) / ↑(k * g + g).factorial * F m
    · rw [pow_add]; /-> ⊢ … = y ^ (k * g) * y ^ g / ↑(k * g + g).factorial * F m -/ field_simp

lemma exp_err {x y z : ℝ} {n : ℕ} (M : ℕ) (hn : 0 < n) (hx : x = ∑ i ∈ range n, y ^ i / i.factorial) (x1 : |x| ≤ 1)
    (y1 : -1 ≤ y) (y0 : y ≤ 0) (z0 : z ≤ 0) : |Real.exp (M * z) - x ^ M| ≤ (|z - y| + 2 * (|y| ^ n / n.factorial)) * M := by
  have h1 : |Real.exp y - x| ≤ 2 * (|y| ^ n / n.factorial) := by
    rw [hx, mul_comm]
    --> ⊢ |rexp y - ∑ i ∈ range n, y ^ i / ↑i.factorial| ≤ |y| ^ n / ↑n.factorial * 2
    refine (Real.exp_bound (abs_le.2 ⟨y1, by linarith⟩) (by omega)).trans ?_
    --> ⊢ |y| ^ n * (↑n.succ / (↑n.factorial * ↑n)) ≤ |y| ^ n / ↑n.factorial * 2
    calc _ = |y| ^ n / n.factorial * (n.succ / n) := by ring
      _ ≤ _ := by gcongr; rw [div_le_iff₀ (by positivity)]; norm_cast; /-> ⊢ n.succ ≤ 2 * n -/ omega
  have h2 : |Real.exp z - Real.exp y| ≤ |z - y| := by
    simpa using (convex_Iic (0:ℝ)).norm_image_sub_le_of_norm_hasDerivWithin_le (C := 1)
      (fun x _ => (Real.hasDerivAt_exp x).hasDerivWithinAt) (fun x hx => by simpa using hx) y0 z0
  rw [Real.exp_nat_mul]
  --> ⊢ |rexp z ^ M - x ^ M| ≤ (|z - y| + 2 * (|y| ^ n / ↑n.factorial)) * ↑M
  refine (abs_pow_sub_pow_le _ _ _).trans ((mul_le_of_le_one_right (by positivity)
    (pow_le_one₀ (by positivity) (max_le (by simpa) x1))).trans ?_)
  --> ⊢ |rexp z - x| * ↑M ≤ (|z - y| + 2 * (|y| ^ n / ↑n.factorial)) * ↑M
  gcongr; /-> ⊢ |rexp z - x| ≤ |z - y| + 2 * (|y| ^ n / ↑n.factorial) -/ linarith [abs_sub_le (Real.exp z) (Real.exp y) x]

abbrev Nd := ℕ → ℕ → ℕ → ℝ

/-- The system `de x = rhs + al Op x`, with its right side and its operator split into words. -/
structure Sys where
  al : ℕ → ℝ
  de : ℕ → ℝ
  rhs : ℕ → Nd
  op : ℕ → ℕ → Nd → Nd

/-- The state of iterative refinement after `i` rounds. -/
structure Rounds (s : Sys) (i : ℕ) (W S : ℕ → Nd) (R : Nd) : Prop where
  hS : ∀ q u v f, S q u v f = ∑ p ∈ range i, s.op p (q - p) (W p) u v f
  hR : ∀ u v f, R u v f = ∑ l ∈ range (i + 1), s.rhs l u v f +
    s.al u * ∑ p ∈ range i, ∑ l ∈ range (i - p + 1), s.op p l (W p) u v f - s.de u * ∑ p ∈ range i, W p u v f

lemma Rounds.zero {s : Sys} {W S : ℕ → Nd} {R : Nd} (hS : ∀ q u v f, S q u v f = 0) (hR : ∀ u v f, R u v f = s.rhs 0 u v f) :
    Rounds s 0 W S R := ⟨by simpa, by simpa⟩

lemma Rounds.step {s : Sys} {i j : ℕ} {W S W' S' T : ℕ → Nd} {R R' X : Nd} (h : Rounds s i W S R) (hj : j = i + 1)
    (hT : ∀ l u v f, T l u v f = s.op i l X u v f) (hW : ∀ p u v f, W' p u v f = if p = i then X u v f else W p u v f)
    (hS : ∀ q u v f, S' q u v f = S q u v f + T (q - i) u v f)
    (hR : ∀ u v f, R' u v f = R u v f + s.al u * T 0 u v f - s.de u * X u v f + s.al u * S' j u v f + s.rhs j u v f) :
    Rounds s j W' S' R' := by
  subst hj
  --> hR : ∀ (u v f : ℕ), R' u v f = … + s.al u * S' (i + 1) u v f + s.rhs (i + 1) u v f
  --> ⊢ Rounds s (i + 1) W' S' R'
  have w1 : W' i = X := by funext u v f; /-> u v f : ℕ  ⊢ W' i u v f = X u v f -/ rw [hW, if_pos rfl]
  have w0 : ∀ p ∈ range i, W' p = W p := fun p hp => by funext u v f; /-> p : ℕ;  hp : p ∈ range i;  u v f : ℕ  ⊢ W' p u v f = W p u v f -/ rw [hW, if_neg (mem_range.1 hp).ne]
  refine ⟨fun q u v f => ?_, fun u v f => ?_⟩
  --> q u v f : ℕ  ⊢ S' q u v f = ∑ p ∈ range (i + 1), s.op p (q - p) (W' p) u v f
  · rw [hS, hT, h.hS, sum_range_succ, w1]; congr 1; /-> ⊢ ∑ p ∈ range i, s.op p (q - p) (W p) u v f = ∑ x ∈ range i, s.op x (q - x) (W' x) u v f -/ exact sum_congr rfl fun p hp => by rw [w0 p hp]
  --> u v f : ℕ
  --> ⊢ R' u v f = ∑ l ∈ range (i + 1 + 1), s.rhs l u v f + s.al u * ∑ p ∈ range (i + 1), ∑ l ∈ range (i + 1 - p + 1), s.op p l (W' p) u v f - s.de u * ∑ p ∈ range (i + 1), W' p u v f
  have a : ∑ p ∈ range i, ∑ l ∈ range (i + 1 - p + 1), s.op p l (W' p) u v f =
      ∑ p ∈ range i, ∑ l ∈ range (i - p + 1), s.op p l (W p) u v f + S (i + 1) u v f := by
    rw [h.hS, ← sum_add_distrib]
    --> ⊢ … = ∑ x ∈ range i, (∑ l ∈ range (i - x + 1), s.op x l (W x) u v f + s.op x (i + 1 - x) (W x) u v f)
    exact sum_congr rfl fun p hp => by rw [w0 p hp, sum_range_succ, Nat.sub_add_comm (mem_range.1 hp).le]
  have b : ∑ p ∈ range i, W' p u v f = ∑ p ∈ range i, W p u v f := sum_congr rfl fun p hp => by rw [w0 p hp]
  rw [hR, h.hR, hS, hT, hT, sum_range_succ _ (i + 1), sum_range_succ (fun p => ∑ l ∈ _, _), a,
    sum_range_succ (W' · u v f), b, w1, Nat.add_sub_cancel_left, sum_range_succ _ 1, sum_range_one]
  ring

def cx (F : ℕ → ℝ) : ℂ := ⟨F 0, F 1⟩

lemma cx_add (F G : ℕ → ℝ) : cx (fun f => F f + G f) = cx F + cx G := rfl
lemma cx_mul (c : ℝ) (F : ℕ → ℝ) : cx (fun f => c * F f) = c * cx F := by simp [cx, Complex.ext_iff]
lemma cx_zero : cx (fun _ => 0) = 0 := rfl
lemma cx_sum (s : Finset ℕ) (F : ℕ → ℕ → ℝ) : cx (fun f => ∑ i ∈ s, F i f) = ∑ i ∈ s, cx (F i) := by
  simp [cx, Complex.ext_iff]

/-- If the words of the operator add up to a linear map, then the words and the last solve add up to the solution. -/
lemma Rounds.solve {s : Sys} {L : ℕ} {W S : ℕ → Nd} {R Y : Nd} (h : Rounds s L W S R) {u v f : ℕ} (F : Nd → ℝ)
    (add : ∀ X X', F (X + X') = F X + F X') (hF : ∀ p X, ∑ l ∈ range (L - p + 1), s.op p l X u v f = F X)
    (d0 : s.de u ≠ 0) (hY : Y u v f = (R u v f + s.al u * s.op L 0 Y u v f) / s.de u) :
    s.de u * (∑ p ∈ range L, W p + Y) u v f = val L (s.rhs · u v f) + s.al u * F (∑ p ∈ range L, W p + Y) := by
  have h1 := hF L Y
  --> h1 : ∑ l ∈ range (L - L + 1), s.op L l Y u v f = F Y
  rw [Nat.sub_self, sum_range_one] at h1
  --> h1 : s.op L 0 Y u v f = F Y
  have h2 : F (∑ p ∈ range L, W p) = ∑ p ∈ range L, F (W p) := map_sum (AddMonoidHom.mk' F add) _ _
  rw [eq_div_iff d0, h.hR, h1] at hY
  --> hY : Y u v f * s.de u = ∑ l ∈ range (L + 1), s.rhs l u v f + s.al u * ∑ p ∈ range L, ∑ l ∈ range (L - p + 1), s.op p l (W p) u v f - s.de u * ∑ p ∈ range L, W p u v f + s.al u * F Y
  simp only [hF, add, h2, Pi.add_apply, Finset.sum_apply, val] at hY ⊢
  --> hY : Y u v f * s.de u = ∑ l ∈ range (L + 1), s.rhs l u v f + s.al u * ∑ x ∈ range L, F (W x) - s.de u * ∑ p ∈ range L, W p u v f + s.al u * F Y
  --> ⊢ s.de u * (∑ c ∈ range L, W c u v f + Y u v f) = ∑ x ∈ range (L + 1), s.rhs x u v f + s.al u * (∑ p ∈ range L, F (W p) + F Y)
  linear_combination hY

/-- After three zeros, `c` has the coefficients of a polynomial of degree at most `d`, whose value at `x` is `v`. -/
structure Pol (x : ℝ) (c : ℕ → ℂ) (d : ℕ) (v : ℂ) : Prop where
  zero : ∀ i, i < 3 ∨ d + 3 < i → c i = 0
  sum : HasSum (fun i => c i * x ^ i) (v * x ^ 3)

section
variable {x : ℝ} {c c' : ℕ → ℂ} {d d' : ℕ} {v v' : ℂ}

lemma Pol.nil : Pol x (fun _ => 0) d 0 := ⟨fun _ _ => rfl, by simp⟩
lemma Pol.one : Pol x (fun i => if i = 3 then 1 else 0) d 1 :=
  ⟨fun i hi => if_neg (by omega), (hasSum_ite_eq 3 _).congr_fun fun i => by split_ifs with h <;> simp [h]⟩
lemma Pol.add (h : Pol x c d v) (h' : Pol x c' d' v') : Pol x (fun i => c i + c' i) (max d d') (v + v') :=
  ⟨fun i hi => by rw [h.zero i (by omega), h'.zero i (by omega), add_zero], by simpa only [add_mul] using h.sum.add h'.sum⟩
lemma Pol.cmul (h : Pol x c d v) (k : ℂ) : Pol x (fun i => k * c i) d (k * v) :=
  ⟨fun i hi => by rw [h.zero i hi, mul_zero], by simpa only [mul_assoc] using h.sum.mul_left k⟩
lemma Pol.up (h : Pol x c d v) : Pol x (fun i => c (i - 1)) (d + 1) (x * v) := by
  refine ⟨fun i hi => h.zero _ (by omega), (hasSum_nat_add_iff' 1).1 ?_⟩
  --> ⊢ HasSum (fun n => c (n + 1 - 1) * ↑x ^ (n + 1)) (↑x * v * ↑x ^ 3 - ∑ i ∈ range 1, c (i - 1) * ↑x ^ i)
  simp only [sum_range_one, h.zero (0 - 1) (by omega), Nat.add_sub_cancel]
  --> ⊢ HasSum (fun n => c n * ↑x ^ (n + 1)) (↑x * v * ↑x ^ 3 - 0 * ↑x ^ 0)
  exact (congrArg (HasSum _) (by ring)).mp ((h.sum.mul_left (x : ℂ)).congr_fun fun i => by ring)
lemma Pol.eq (h : Pol x c d v) (hd : d ≤ d') (hv : v' = v) (h0 : ∀ i, i < 3 ∨ d' + 3 < i → c i = 0 → c' i = 0)
    (h1 : ∀ i, 3 ≤ i → i ≤ d' + 3 → c' i = c i) : Pol x c' d' v' := by
  obtain rfl : c' = c := funext fun i => by
    --> i : ℕ  ⊢ c' i = c i
    by_cases hi : i < 3 ∨ d' + 3 < i
    --> hi : i < 3 ∨ d' + 3 < i
    · rw [h0 i hi, h.zero i (by omega)]; /-> ⊢ c i = 0 -/ exact h.zero i (by omega)
    --> hi : ¬(i < 3 ∨ d' + 3 < i)
    · exact h1 i (by omega) (by omega)
  exact ⟨fun i hi => h.zero i (by omega), hv ▸ h.sum⟩
lemma Pol.eq' (h : Pol x c d v) (hd : d ≤ d') (hv : v' = v) (h1 : ∀ i, c' i = c i) : Pol x c' d' v' :=
  h.eq hd hv (fun i _ => (h1 i).trans) fun i _ _ => h1 i
lemma Pol.trunc (h : Pol x c d v) : Pol x (fun i => if d + 4 < i then 0 else c i) d v :=
  h.eq le_rfl rfl (fun i _ h => by simp [h]) fun i _ _ => if_neg (by omega)
lemma Pol.finite (h : Pol x c d v) {n : ℕ} (hn : d < n) : ∑ i ∈ range n, c (i + 3) * x ^ i * x ^ 3 = v * x ^ 3 := by
  rw [h.sum.unique (hasSum_sum_of_ne_finset_zero (s := range (3 + n)) fun i hi => by
    --> i : ℕ;  hi : i ∉ range (3 + n)  ⊢ c i * ↑x ^ i = 0
    rw [h.zero i (by rw [mem_range] at hi; omega), zero_mul]), sum_range_add,
    sum_eq_zero (s := range 3) fun i hi => by rw [h.zero i (.inl (mem_range.1 hi)), zero_mul], zero_add]
  --> ⊢ ∑ i ∈ range n, c (i + 3) * ↑x ^ i * ↑x ^ 3 = ∑ x_1 ∈ range n, c (3 + x_1) * ↑x ^ (3 + x_1)
  exact sum_congr rfl fun i _ => by rw [add_comm]; /-> i : ℕ;  x✝ : i ∈ range n  ⊢ c (3 + i) * ↑x ^ i * ↑x ^ 3 = c (3 + i) * ↑x ^ (3 + i) -/ ring

lemma Pol.eval {g : ℝ → ℂ} (h : ∀ x, Pol x c d (g x)) (hg : Continuous g) {n : ℕ} (hn : d < n) (x : ℝ) :
    ∑ i ∈ range n, c (i + 3) * x ^ i = g x :=
  congrFun (Continuous.ext_on (dense_compl_singleton 0) (f := fun x : ℝ => ∑ i ∈ range n, c (i + 3) * x ^ i) (by fun_prop) hg
    fun x hx => mul_right_cancel₀ (pow_ne_zero 3 (ofReal_ne_zero.2 hx)) (by rw [sum_mul, (h x).finite hn])) x

lemma Pol.conv (h : Pol x c d v) (w : ℕ → ℂ) (n : ℕ) :
    Pol x (fun i => ∑ u ∈ range (n + 1), w u * c (i - u)) (d + n) ((∑ u ∈ range (n + 1), w u * x ^ u) * v) := by
  have sh : ∀ u, Pol x (fun i => c (i - u)) (d + u) (x ^ u * v) := fun u => by
    --> u : ℕ  ⊢ Pol x (fun i => c (i - u)) (d + u) (↑x ^ u * v)
    induction u with
    --> ⊢ Pol x (fun i => c (i - 0)) (d + 0) (↑x ^ 0 * v)
    | zero => simpa
    --> ih : Pol x (fun i => c (i - u)) (d + u) (↑x ^ u * v)
    --> ⊢ Pol x (fun i => c (i - (u + 1))) (d + (u + 1)) (↑x ^ (u + 1) * v)
    | succ u ih => exact ih.up.eq' le_rfl (by ring) fun i => by congr 1; /-> i : ℕ  ⊢ i - (u + 1) = i - 1 - u -/ omega
  induction n with
  --> ⊢ Pol x (fun i => ∑ u ∈ range (0 + 1), w u * c (i - u)) (d + 0) ((∑ u ∈ range (0 + 1), w u * ↑x ^ u) * v)
  | zero => simpa using h.cmul (w 0)
  --> ih : Pol x (fun i => ∑ u ∈ range (n + 1), w u * c (i - u)) (d + n) ((∑ u ∈ range (n + 1), w u * ↑x ^ u) * v)
  --> ⊢ Pol x (fun i => ∑ u ∈ range (n + 1 + 1), w u * c (i - u)) (d + (n + 1)) ((∑ u ∈ range (n + 1 + 1), w u * ↑x ^ u) * v)
  | succ n ih => exact (ih.add ((sh (n + 1)).cmul (w (n + 1)))).eq' (by omega) (by rw [sum_range_succ]; ring) fun i => sum_range_succ _ _
end

/-- `gp (k + 1)` is the continuant of `k` steps from `x`. -/
def gp (a b c x : ℝ) : ℕ → ℂ
  | 0 => 0
  | 1 => 1
  | k + 2 => ga a c (x + k) * gp a b c x (k + 1) + eb b (x + k) * gp a b c x k
def nums (n x : ℝ) (k : ℕ) : ℝ := ∏ u ∈ range k, nm n (x + u)
def dens (X x : ℝ) (k : ℕ) : ℝ := ∏ u ∈ range k, dn X (x + u)
def zp (a b c n X x : ℝ) : ℕ → ℂ
  | 0 => 1
  | k + 1 => dn X (x + k) * zp a b c n X x k + nums n x (k + 1) * gp a b c x (k + 2)

@[fun_prop] lemma gp_cont (a b c : ℝ) (k : ℕ) : Continuous fun x => gp a b c x k := by
  induction k using Nat.twoStepInduction <;> simp only [gp, ga, eb] <;> fun_prop

lemma zp_cont (a b c n X : ℝ) (k : ℕ) : Continuous fun x => zp a b c n X x k := by
  induction k <;> simp only [zp, dn, nums, nm] <;> fun_prop

lemma dn_pos {X x : ℝ} (hX : 0 < X) (hx : 0 ≤ x) : 0 < dn X x := by rw [dn]; /-> ⊢ 0 < (2 * x + 1) * (x + 1) ^ 2 * X -/ positivity

lemma back_fst (a b c n : ℝ) {X x : ℝ} (hX : 0 < X) (hx : 0 ≤ x) (k : ℕ) (v : ℂ × ℂ) :
    dens X x (k + 1) * (back a b c n X (k + 1) x v).1 = dn X (x + k) * zp a b c n X x k +
      nums n x (k + 1) * (gp a b c x (k + 2) * v.1 + eb b (x + (k + 1 : ℕ)) * gp a b c x (k + 1) * v.2) := by
  induction k generalizing v with
  | zero =>
    --> ⊢ ↑(dens X x (0 + 1)) * (back a b c n X (0 + 1) x v).1 = ↑(dn X (x + ↑0)) * zp a b c n X x 0 + ↑(nums n x (0 + 1)) * (gp a b c x (0 + 2) * v.1 + eb b (x + ↑(0 + 1)) * gp a b c x (0 + 1) * v.2)
    have := ofReal_ne_zero.2 (dn_pos hX hx).ne'
    --> this : ↑(dn X x) ≠ 0
    simp [back, stp, dens, nums, zp, gp]; /-> ⊢ ↑(dn X x) * (1 + ↑(nm n x) / ↑(dn X x) * (ga a c x * v.1 + eb b (x + 1) * v.2)) = ↑(dn X x) + ↑(nm n x) * (ga a c x * v.1 + eb b (x + 1) * v.2) -/ field_simp
  | succ k ih =>
    --> ih : ∀ (v : ℂ × ℂ), ↑(dens X x (k + 1)) * (back a b c n X (k + 1) x v).1 = ↑(dn X (x + ↑k)) * zp a b c n X x k + ↑(nums n x (k + 1)) * (gp a b c x (k + 2) * v.1 + eb b (x + ↑(k + 1)) * gp a b c x (k + 1) * v.2)
    --> ⊢ ↑(dens X x (k + 1 + 1)) * (back a b c n X (k + 1 + 1) x v).1 = ↑(dn X (x + ↑(k + 1))) * zp a b c n X x (k + 1) + ↑(nums n x (k + 1 + 1)) * (gp a b c x (k + 1 + 2) * v.1 + eb b (x + ↑(k + 1 + 1)) * gp a b c x (k + 1 + 1) * v.2)
    have := ofReal_ne_zero.2 (dn_pos hX (x := x + (k + 1 : ℕ)) (by positivity)).ne'
    --> this : ↑(dn X (x + ↑(k + 1))) ≠ 0
    rw [back, dens, prod_range_succ, ← dens, ofReal_mul, mul_right_comm, ih, zp, nums.eq_1 n x (k + 1 + 1), prod_range_succ, ← nums,
      gp.eq_3 a b c x (k + 1), Nat.cast_succ (k + 1), ← add_assoc x]
    simp only [stp, ofReal_div, ofReal_mul]; field_simp; ring

lemma back_snd (a b c n : ℝ) {X x : ℝ} (hX : 0 < X) (hx : 0 ≤ x) (k : ℕ) (v : ℂ × ℂ) :
    dens X x (k + 2) * (back a b c n X (k + 2) x v).2 = dn X (x + 1 + k) * nm n x * zp a b c n X (x + 1) k +
      nums n x (k + 2) * (gp a b c (x + 1) (k + 2) * v.1 + eb b (x + 1 + (k + 1 : ℕ)) * gp a b c (x + 1) (k + 1) * v.2) := by
  have := back_fst a b c n hX (x := x + 1) (by positivity) k v
  --> this : ↑(dens X (x + 1) (k + 1)) * (back a b c n X (k + 1) (x + 1) v).1 = ↑(dn X (x + 1 + ↑k)) * zp a b c n X (x + 1) k + ↑(nums n (x + 1) (k + 1)) * (gp a b c (x + 1) (k + 2) * v.1 + eb b (x + 1 + ↑(k + 1)) * gp a b c (x + 1) (k + 1) * v.2)
  have d0 := ofReal_ne_zero.2 (dn_pos hX hx).ne'
  --> d0 : ↑(dn X x) ≠ 0
  have p : ∀ f : ℝ → ℝ, ∏ u ∈ range (k + 2), f (x + u) = (∏ u ∈ range (k + 1), f (x + 1 + u)) * f x := fun f => by
    --> f : ℝ → ℝ  ⊢ ∏ u ∈ range (k + 2), f (x + ↑u) = (∏ u ∈ range (k + 1), f (x + 1 + ↑u)) * f x
    rw [prod_range_succ']; /-> ⊢ (∏ k ∈ range (k + 1), f (x + ↑(k + 1))) * f (x + ↑0) = (∏ u ∈ range (k + 1), f (x + 1 + ↑u)) * f x -/ simp [add_assoc, add_comm (1 : ℝ)]
  rw [dens, nums, p, p, ← dens, ← nums, show back a b c n X (k + 2) = back a b c n X (1 + (k + 1)) by rw [add_comm 1],
    back_add, Nat.cast_one]
  --> ⊢ ↑(dens X (x + 1) (k + 1) * dn X x) * (back a b c n X 1 x (back a b c n X (k + 1) (x + 1) v)).2 = … + ↑(nums n (x + 1) (k + 1) * nm n x) * …
  generalize back a b c n X (k + 1) (x + 1) v = w at *
  --> w : ℂ × ℂ;  this : ↑(dens X (x + 1) (k + 1)) * w.1 = …
  --> ⊢ ↑(dens X (x + 1) (k + 1) * dn X x) * (back a b c n X 1 x w).2 = …
  simp only [back, stp, Nat.cast_zero, add_zero, ofReal_div, ofReal_mul]
  --> ⊢ ↑(dens X (x + 1) (k + 1)) * ↑(dn X x) * (↑(nm n x) / ↑(dn X x) * w.1) = … + ↑(nums n (x + 1) (k + 1)) * ↑(nm n x) * …
  rw [mul_assoc, ← mul_assoc (dn X x : ℂ), mul_div_cancel₀ _ d0]
  --> ⊢ ↑(dens X (x + 1) (k + 1)) * (↑(nm n x) * w.1) = …
  linear_combination nm n x * this

lemma cover (t : ℕ → ℝ) {x : ℝ} (h0 : t 0 ≤ x) : ∀ n, x < t n → ∃ j < n, t j ≤ x ∧ x ≤ t (j + 1)
  | 0, h => absurd h (not_lt.2 h0)
  | n + 1, h => (lt_or_ge x (t n)).elim (fun h' => (cover t h0 n h').imp fun _ hj => ⟨by omega, hj.2⟩)
      fun h' => ⟨n, by omega, h', h.le⟩

lemma crude_of {u U v u' U' v' : ℂ} (hu : ‖u - u'‖ ≤ 1 / 10 ^ 100) (hU : ‖U - U'‖ ≤ 1 / 10 ^ 100)
    (hv : ‖v - v'‖ ≤ 1 / 10 ^ 100) (h1 : 10 ^ 26 ≤ u'.re * U'.re + u'.im * U'.im) (h2 : 2 ≤ ‖u'‖)
    (h3 : ‖u'‖ + ‖U'‖ ≤ 10 ^ 60) (h4 : ‖v' / u'‖ ≤ 8) :
    (10 ^ 25 ≤ (starRingEnd ℂ u * U).re ∧ ‖v / u‖ ≤ 9) ∧ ‖v / u - v' / u'‖ ≤ 1 / 10 ^ 25 := by
  have u1 : 1 ≤ ‖u‖ := by linarith [norm_le_norm_add_norm_sub u u']
  have u0 : u ≠ 0 := norm_pos_iff.1 (by linarith)
  have u0' : u' ≠ 0 := norm_pos_iff.1 (by linarith)
  have r : ‖v / u - v' / u'‖ ≤ 1 / 10 ^ 25 := by
    rw [show v / u - v' / u' = (v - v' - v' / u' * (u - u')) / u by field_simp; ring, norm_div]
    --> ⊢ ‖v - v' - v' / u' * (u - u')‖ / ‖u‖ ≤ 1 / 10 ^ 25
    refine (div_le_self (by positivity) u1).trans ((norm_sub_le _ _).trans ?_)
    --> ⊢ ‖v - v'‖ + ‖v' / u' * (u - u')‖ ≤ 1 / 10 ^ 25
    rw [norm_mul]; grw [hv, hu, h4]; /-> ⊢ 1 / 10 ^ 100 + 8 * (1 / 10 ^ 100) ≤ 1 / 10 ^ 25 -/ norm_num
  refine ⟨⟨?_, by linarith [norm_sub_norm_le (v / u) (v' / u')]⟩, r⟩
  --> ⊢ 10 ^ 25 ≤ ((starRingEnd ℂ) u * U).re
  have a1 : ‖U‖ ≤ 10 ^ 61 := by linarith [norm_sub_norm_le U U']
  have a2 : ‖u'‖ ≤ 10 ^ 61 := by linarith [norm_nonneg U']
  have b1 := (ip_le (u - u') (-U)).trans (mul_le_mul hu ((norm_neg _).trans_le a1) (by positivity) (by positivity))
  --> b1 : ((starRingEnd ℂ) (u - u') * -U).re ≤ 1 / 10 ^ 100 * 10 ^ 61
  have b2 := (ip_le (U - U') (-u')).trans (mul_le_mul hU ((norm_neg _).trans_le a2) (by positivity) (by positivity))
  --> b2 : ((starRingEnd ℂ) (U - U') * -u').re ≤ 1 / 10 ^ 100 * 10 ^ 61
  simp only [mul_re, conj_re, conj_im, sub_re, sub_im, neg_re, neg_im] at b1 b2 ⊢
  --> b1 : (u.re - u'.re) * -U.re - -(u.im - u'.im) * -U.im ≤ 1 / 10 ^ 100 * 10 ^ 61
  --> b2 : (U.re - U'.re) * -u'.re - -(U.im - U'.im) * -u'.im ≤ 1 / 10 ^ 100 * 10 ^ 61
  --> ⊢ 10 ^ 25 ≤ u.re * U.re - -u.im * U.im
  linarith

lemma point_err {u u' v v' w w' m m' : ℂ} {t : ℝ} {k : ℕ} (hk : k < 2) (hu : ‖u - u'‖ ≤ 1 / 10 ^ 100) (hv : ‖v - v'‖ ≤ 1 / 10 ^ 100)
    (hw : ‖w - w'‖ ≤ 1 / 10 ^ 100) (hm : ‖m - m'‖ ≤ 2 / 10 ^ 25) (m8 : ‖m‖ ≤ 8) (ht : |t| ≤ 100) (h9 : ‖u'‖ ≤ 10 ^ 9) :
    ‖u * (t + m) + k * w + v - (u' * (t + m') + k * w' + v')‖ ≤ 1 / 10 ^ 15 := by
  rw [show u * (t + m) + k * w + v - (u' * (t + m') + k * w' + v') =
    (u - u') * (t + m) + u' * (m - m') + k * (w - w') + (v - v') by ring]
  --> ⊢ ‖(u - u') * (↑t + m) + u' * (m - m') + ↑k * (w - w') + (v - v')‖ ≤ 1 / 10 ^ 15
  have a : ‖t + m‖ ≤ 108 := (norm_add_le _ _).trans (by rw [norm_real, Real.norm_eq_abs]; /-> ⊢ |t| + ‖m‖ ≤ 108 -/ linarith)
  have b : ‖(k : ℂ)‖ ≤ 1 := by interval_cases k <;> simp
  refine (norm_add₄_le ..).trans ?_
  --> ⊢ ‖(u - u') * (↑t + m)‖ + ‖u' * (m - m')‖ + ‖↑k * (w - w')‖ + ‖v - v'‖ ≤ 1 / 10 ^ 15
  simp only [norm_mul]; grw [hu, hv, hw, hm, h9, a, b]; /-> ⊢ 1 / 10 ^ 100 * 108 + 10 ^ 9 * (2 / 10 ^ 25) + 1 * (1 / 10 ^ 100) + 1 / 10 ^ 100 ≤ 1 / 10 ^ 15 -/ norm_num

end BF
end

/-! ## What the tables of `numerics.py` mean -/
noncomputable section
namespace BF
open Complex Finset Numerics
open scoped Real

lemma trim_eq (x u : ℝ) : trim x u = x := add_sub_cancel_right _ _
lemma hyp_eq (F : ℕ → ℝ) : hyp (F 0) (F 1) = ‖cx F‖ := by rw [norm_def, normSq_apply]; /-> ⊢ hyp (F 0) (F 1) = √((cx F).re * (cx F).re + (cx F).im * (cx F).im) -/ rfl
lemma val_one : val L Numerics.one = 1 := by simp [val, Numerics.one]
lemma val_zero : val L Numerics.zero = 0 := by simp [val, Numerics.zero]
lemma sign0 : Numerics.sign 0 = 1 := if_pos rfl
lemma sign1 : Numerics.sign 1 = -1 := if_neg one_ne_zero

lemma recAD : Rec a b c A D := by
  have e : ∀ n : ℕ, ((n + 4 : ℕ) : ℝ) - 3 = n + 1 := fun n => by push_cast; /-> n : ℕ  ⊢ ↑n + 4 - 3 = ↑n + 1 -/ ring
  refine ⟨fun n hn => by rw [A, if_pos (by omega), if_neg (by omega)]; simp, by rw [A]; /-> ⊢ (if 3 < 4 then ↑(if 3 = 3 then 1 else 0) else -(c * A (3 - 1) + (b + a ^ 2 / 4) * A (3 - 2) + a / 2 * A (3 - 3) + A (3 - 4) / 4) / (↑3 - 3) ^ 2) = 1 -/ simp,
    fun n hn => by rw [D, if_pos hn], fun n => ?_, fun n => ?_⟩
  --> n : ℕ  ⊢ (↑n + 1) ^ 2 * A (n + 4) = -cv a b c A n
  · rw [A, if_neg (by omega), e, mul_div_cancel₀ _ (by positivity)]; /-> ⊢ -(c * A (n + 4 - 1) + (b + a ^ 2 / 4) * A (n + 4 - 2) + a / 2 * A (n + 4 - 3) + A (n + 4 - 4) / 4) = -cv a b c A n -/ rfl
  --> n : ℕ  ⊢ (↑n + 1) ^ 2 * D (n + 4) = -(cv a b c D n + 2 * (↑n + 1) * A (n + 4))
  · rw [D, if_neg (by omega), e, mul_div_cancel₀ _ (by positivity)]; /-> ⊢ -(c * D (n + 4 - 1) + (b + a ^ 2 / 4) * D (n + 4 - 2) + a / 2 * D (n + 4 - 3) + D (n + 4 - 4) / 4 + 2 * (↑n + 1) * A (n + 4)) = … -/ rfl

lemma par (F : Facts) : Par a b c := by
  obtain ⟨-, ⟨h1, h2, -, h4⟩, -⟩ := F
  --> h1 : 0.1 ≤ b;  h2 : b ≤ 2;  h4 : |c| ≤ 6
  exact ⟨by norm_num [a, anum, aden, abs_le], abs_le.2 ⟨by linarith, h2⟩, h4⟩

def AD (u : ℕ) : ℕ → ℝ := if u = 0 then A else D

lemma truncated (F : Facts) (u : ℕ) {k : ℕ} (hk : k < 2) {w : ℂ} (hw : ‖w‖ ≤ reach) :
    ‖Ser (AD u) k w - ∑ n ∈ range (N + 1), co u k n * w ^ n‖ ≤ 1 / 10 ^ 100 := by
  obtain ⟨h1, h2, h3⟩ := F.2.2.1
  --> h1 : 30 ≤ reach;  h2 : 2 * Numerics.QQ (3 / 2 * reach) ≤ (↑N + 1) ^ 2
  --> h3 : ∀ j < 4, |A (N + j)| * reach ^ (N + j) ≤ last * reach ^ 3 ∧ |D (N + j)| * reach ^ (N + j) ≤ last * reach ^ 3
  have := recAD.tail (par F) (U := AD u) (by linarith) h2 h3 (by unfold AD; split_ifs <;> simp) (k := k) (by omega) hw
  --> this : ‖Ser (AD u) k w - ∑ n ∈ range (N + 1), term (AD u) k w n‖ ≤ 11 * (↑N + 9) * last
  rw [last, mul_div_cancel₀ _ (by positivity)] at this
  --> this : ‖Ser (AD u) k w - ∑ n ∈ range (N + 1), term (AD u) k w n‖ ≤ 1 / 10 ^ 100
  refine le_trans (le_of_eq ?_) this
  --> ⊢ … = ‖Ser (AD u) k w - ∑ n ∈ range (N + 1), term (AD u) k w n‖
  congr 2; refine sum_congr rfl fun n _ => ?_
  --> n : ℕ;  x✝ : n ∈ range (N + 1)  ⊢ ↑(co u k n) * w ^ n = term (AD u) k w n
  unfold co term AD; /-> ⊢ ↑(↑n ^ k * if u = 0 then A (n + 3) else D (n + 3)) * w ^ n = ↑n ^ k * ↑((if u = 0 then A else D) (n + 3)) * w ^ n -/ split_ifs <;> push_cast <;> rfl

lemma big (F : Facts) {u : ℕ} (hu : u < 2) {w : ℂ} (hw : ‖w‖ ≤ 15) : ‖Ser (AD u) 0 w‖ ≤ Real.exp 150 := by
  have h1 := (norm_sub_norm_le _ _).trans (truncated F u two_pos (w := w) (by linarith [F.2.2.1.1]))
  --> h1 : ‖Ser (AD u) 0 w‖ - ‖∑ n ∈ range (N + 1), ↑(co u 0 n) * w ^ n‖ ≤ 1 / 10 ^ 100
  have h2 : ‖∑ n ∈ range (N + 1), co u 0 n * w ^ n‖ ≤ ∑ n ∈ range (N + 1), |co u 0 n| * 15 ^ n :=
    norm_sum_le_of_le _ fun n _ => by rw [norm_mul, norm_pow, norm_real, Real.norm_eq_abs]; /-> n : ℕ;  x✝ : n ∈ range (N + 1)  ⊢ |co u 0 n| * ‖w‖ ^ n ≤ |co u 0 n| * 15 ^ n -/ gcongr
  linarith [F.2.2.2.1 u hu]

lemma crude (F : Facts) {s : ℕ} (hs : s < 2) {w : ℂ} (hw : w = 10 * (Numerics.sign s + I)) :
    (10 ^ 25 ≤ (starRingEnd ℂ (Ser A 0 w) * Ser A 1 w).re ∧ ‖Ser D 0 w / Ser A 0 w‖ ≤ 9) ∧
      ‖Ser D 0 w / Ser A 0 w - cx (ratio s)‖ ≤ 1 / 10 ^ 25 := by
  have p : ∀ n, cx (power s n) = w ^ n := fun n => by
    --> n : ℕ  ⊢ cx (power s n) = w ^ n
    induction n with
    --> ⊢ cx (power s 0) = w ^ 0
    | zero => rw [cx, power, power.eq_1 s 0 1]; /-> ⊢ { re := if 0 = 0 then one 0 else 10 * (sign s * power s (0 - 1) 0 - sign 0 * if 0 = 0 then one 1 else 10 * (sign s * power s (0 - 1) 1 - sign 1 * power s (0 - 1) (1 - 1))), im := if 0 = 0 then one 1 else 10 * (sign s * power s (0 - 1) 1 - sign 1 * power s (0 - 1) (1 - 1)) } = w ^ 0 -/ simp [Numerics.one, Complex.ext_iff]
    | succ n ih =>
      --> ih : cx (power s n) = w ^ n  ⊢ cx (power s (n + 1)) = w ^ (n + 1)
      rw [pow_succ, ← ih, cx, power, power.eq_1 s (n + 1) 1, hw]
      --> ⊢ { re := if n + 1 = 0 then one 0 else 10 * (sign s * power s (n + 1 - 1) 0 - sign 0 * power s (n + 1 - 1) (1 - 0)), im := if n + 1 = 0 then one 1 else 10 * (sign s * power s (n + 1 - 1) 1 - sign 1 * power s (n + 1 - 1) (1 - 1)) } = cx (power s n) * (10 * (↑(sign s) + I))
      apply Complex.ext <;> simp [cx, sign0, sign1] <;> ring
  have n : ‖w‖ ≤ reach := by
    have : ‖Numerics.sign s + I‖ ≤ 2 := (norm_add_le _ _).trans (by interval_cases s <;> norm_num [sign0, sign1])
    rw [hw, norm_mul, Complex.norm_ofNat]; /-> ⊢ 10 * ‖↑(sign s) + I‖ ≤ reach -/ linarith [F.2.2.1.1]
  have t : ∀ u, ∀ k < 2, ‖Ser (AD u) k w - cx (corner s u k)‖ ≤ 1 / 10 ^ 100 := fun u k hk => by
    --> u k : ℕ;  hk : k < 2  ⊢ ‖Ser (AD u) k w - cx (corner s u k)‖ ≤ 1 / 10 ^ 100
    unfold corner; simp only [cx_sum, cx_mul, p]; /-> ⊢ ‖Ser (AD u) k w - ∑ x ∈ range (N + 1), ↑(co u k x) * w ^ x‖ ≤ 1 / 10 ^ 100 -/ exact truncated F u hk n
  have r : cx (ratio s) = cx (corner s 1 0) / cx (corner s 0 0) := by
    apply Complex.ext <;> simp [cx, ratio, div_re, div_im, sign0, sign1] <;> ring
  obtain ⟨h1, h2, h3, h4⟩ := F.2.2.2.2.1 s hs
  --> h1 : 10 ^ 26 ≤ corner s 0 0 0 * corner s 0 1 0 + corner s 0 0 1 * corner s 0 1 1
  --> h2 : 2 ≤ hyp (corner s 0 0 0) (corner s 0 0 1)
  --> h3 : hyp (corner s 0 0 0) (corner s 0 0 1) + hyp (corner s 0 1 0) (corner s 0 1 1) ≤ 10 ^ 60
  --> h4 : hyp (ratio s 0) (ratio s 1) ≤ 8
  simp only [hyp_eq] at h2 h3 h4
  --> h2 : 2 ≤ ‖cx (corner s 0 0)‖;  h3 : ‖cx (corner s 0 0)‖ + ‖cx (corner s 0 1)‖ ≤ 10 ^ 60
  --> h4 : ‖cx (ratio s)‖ ≤ 8
  rw [r] at h4 ⊢
  --> h4 : ‖cx (corner s 1 0) / cx (corner s 0 0)‖ ≤ 8
  --> ⊢ … ∧ ‖Ser D 0 w / Ser A 0 w - cx (corner s 1 0) / cx (corner s 0 0)‖ ≤ 1 / 10 ^ 25
  exact crude_of (t 0 0 two_pos) (t 0 1 one_lt_two) (t 1 0 two_pos) h1 h2 h3 h4

lemma side (F : Facts) {s : ℕ} (hs : s < 2) {m : ℂ} (hm : ‖m + s * π * I - cx (weyl s)‖ ≤ 2 / 10 ^ 25) :
    (∀ t : ℝ, 0 < (yy A D m (t + s * π * I) * rot (Th a b turn (cexp (t + s * π * I)).re)).re) ∧
      ∃ C, ∀ t : ℝ, time cells ≤ t → ‖yy A D m (t + s * π * I)‖ * Real.exp t ≤ C := by
  have P := par F
  --> P : Par a b c
  obtain ⟨hg, t0, x0, nodes, H⟩ := F.2.2.2.2.2.1
  --> hg : Real.cos turn ≤ -1 / 4;  t0 : time 0 ≤ -60;  x0 : node 0 ≤ 1 / 1000000
  --> nodes : ∀ j < cells + 1, 0 < node j ∧ node j ≤ reach ∧ |time j| ≤ 100
  --> H : ∀ s < 2, hyp (weyl s 0) (weyl s 1) ≤ 7 ∧ far s < mode s (freq s) 1 ∧ (∀ j < cells, cell s j < turned s j 0 0) ∧ ∀ j < cells + 1, ∀ k < 2, |series 0 k s j| ≤ 10 ^ 9
  obtain ⟨w7, fr, cl, bd⟩ := H s hs
  --> w7 : hyp (weyl s 0) (weyl s 1) ≤ 7;  fr : far s < mode s (freq s) 1
  --> cl : ∀ j < cells, cell s j < turned s j 0 0;  bd : ∀ j < cells + 1, ∀ k < 2, |series 0 k s j| ≤ 10 ^ 9
  have s1 : |Numerics.sign s| = 1 := by interval_cases s <;> simp [sign0, sign1]
  have ex : ∀ t : ℝ, cexp (t + s * π * I) = (Numerics.sign s * Real.exp t : ℝ) := fun t => by
    --> t : ℝ  ⊢ cexp (↑t + ↑s * ↑π * I) = ↑(sign s * rexp t)
    interval_cases s <;> simp [sign0, sign1]
  have rs : RS a b c (Numerics.sign s) (fun t => yy A D m (t + s * π * I)) fun t => YY A D m (t + s * π * I) :=
    ⟨s1, fun t => ray_d ((recAD.sol P m).d1 _), fun t => (ray_d ((recAD.sol P m).d2 _)).congr_deriv (by
      --> t : ℝ
      --> ⊢ -qq a b c (cexp (↑t + ↑s * ↑π * I)) * yy A D m (↑t + ↑s * ↑π * I) = -↑(qr a b c (sign s * rexp t)) * yy A D m (↑t + ↑s * ↑π * I)
      rw [ex, qq, qr]; push_cast; /-> ⊢ -(↑c * (↑(sign s) * cexp ↑t) + (↑b + ↑a ^ 2 / 4) * (↑(sign s) * cexp ↑t) ^ 2 + ↑a / 2 * (↑(sign s) * cexp ↑t) ^ 3 + (↑(sign s) * cexp ↑t) ^ 4 / 4) * yy A D m (↑t + ↑s * ↑π * I) = -(↑c * (↑(sign s) * cexp ↑t) + (↑b + ↑a ^ 2 / 4) * (↑(sign s) * cexp ↑t) ^ 2 + ↑a / 2 * (↑(sign s) * cexp ↑t) ^ 3 + (↑(sign s) * cexp ↑t) ^ 4 / 4) * yy A D m (↑t + ↑s * ↑π * I) -/ rfl)⟩
  rw [hyp_eq] at w7
  --> w7 : ‖cx (weyl s)‖ ≤ 7
  have m8 : ‖m + s * π * I‖ ≤ 8 := by linarith [(norm_sub_norm_le _ _).trans hm]
  have et : ∀ j < cells + 1, Real.exp (time j) = node j := fun j hj => by rw [time, trim_eq, Real.exp_log (nodes j hj).1]
  have pt : ∀ j < cells + 1, ∀ k < 2, ‖(Ser A k (cexp (time j + s * π * I)) * (time j + (m + s * π * I)) +
      k * Ser A 0 (cexp (time j + s * π * I)) + Ser D k (cexp (time j + s * π * I))) *
      rot (Th a b turn (Numerics.sign s * Real.exp (time j))) - cx (turned s j k)‖ ≤ Numerics.eta := by
    intro j hj k hk
    --> j : ℕ;  hj : j < cells + 1;  k : ℕ;  hk : k < 2
    --> ⊢ ‖… * rot (Th a b turn (sign s * rexp (time j))) - cx (turned s j k)‖ ≤ Numerics.eta
    obtain ⟨n1, n2, n3⟩ := nodes j hj
    --> n1 : 0 < node j;  n2 : node j ≤ reach;  n3 : |time j| ≤ 100
    have t : ∀ u, ∀ k < 2, ‖Ser (AD u) k (cexp (time j + s * π * I)) - series u k s j‖ ≤ 1 / 10 ^ 100 := fun u k hk => by
      --> hk✝ : k✝ < 2;  u : ℕ
      --> ⊢ ‖Ser (AD u) k (cexp (↑(time j) + ↑s * ↑π * I)) - ↑(series u k s j)‖ ≤ 1 / 10 ^ 100
      rw [ex, et j hj, series, trim_eq, horner_eq (F := horner u k _) (c := co u k) (w := Numerics.sign s * node j)
        (by rw [horner]; rfl) fun m _ => by rw [horner]; /-> hm : ‖m✝ + ↑s * ↑π * I - cx (weyl s)‖ ≤ 2 / 10 ^ 25;  rs : RS a b c (sign s) (fun t => yy A D m✝ (↑t + ↑s * ↑π * I)) fun t => YY A D m✝ (↑t + ↑s * ↑π * I);  m8 : ‖m✝ + ↑s * ↑π * I‖ ≤ 8;  m : ℕ;  x✝ : m < N + 1  ⊢ (if m + 1 = 0 then 0 else co u k (N + 1 - (m + 1)) + sign s * node j * horner u k (sign s * node j) (m + 1 - 1)) = co u k (N + 1 - (m + 1)) + sign s * node j * horner u k (sign s * node j) m -/ rfl]
      --> ⊢ ‖Ser (AD u) k ↑(sign s * node j) - ↑(∑ i ∈ range (N + 1), co u k i * (sign s * node j) ^ i)‖ ≤ 1 / 10 ^ 100
      simp only [ofReal_sum, ofReal_mul (co _ _ _), ofReal_pow]
      --> ⊢ ‖Ser (AD u) k ↑(sign s * node j) - ∑ x ∈ range (N + 1), ↑(co u k x) * ↑(sign s * node j) ^ x‖ ≤ 1 / 10 ^ 100
      exact truncated F u hk (by rwa [norm_real, Real.norm_eq_abs, abs_mul, s1, one_mul, abs_of_pos n1])
    have : cx (turned s j k) = (series 0 k s j * (time j + cx (weyl s)) + k * series 0 0 s j + series 1 k s j) *
        rot (Th a b turn (Numerics.sign s * Real.exp (time j))) := by
      rw [et j hj, show Th a b turn (Numerics.sign s * node j) = angle s j by simp only [angle, trim_eq, add_sub_cancel_right, Th], rot]
      --> ⊢ cx (turned s j k) = … * cexp (↑(-angle s j) * I)
      apply Complex.ext <;> simp [cx, turned, exp_re, exp_im]
      --> ⊢ series 0 k s j * weyl s 1 * Real.cos (angle s j) - (series 0 k s j * (time j + weyl s 0) + ↑k * series 0 0 s j + series 1 k s j) * Real.sin (angle s j) = -((series 0 k s j * (time j + weyl s 0) + ↑k * series 0 0 s j + series 1 k s j) * Real.sin (angle s j)) + series 0 k s j * weyl s 1 * Real.cos (angle s j)
      ring
    rw [this, ← sub_mul, norm_mul, rot_norm, mul_one]
    --> ⊢ ‖… + … - (↑(series 0 k s j) * (↑(time j) + cx (weyl s)) + ↑k * ↑(series 0 0 s j) + ↑(series 1 k s j))‖ ≤ Numerics.eta
    exact point_err hk (t 0 k hk) (t 1 k hk) (t 0 0 two_pos) hm m8 n3 ((norm_real _).trans_le (bd j hj k hk))
  have p0 : ∀ j < cells + 1, ‖yy A D m (time j + s * π * I) * rot (Th a b turn (Numerics.sign s * Real.exp (time j))) -
      cx (turned s j 0)‖ ≤ Numerics.eta := fun j hj => le_of_eq_of_le (by rw [yy]; congr 3; push_cast; ring) (pt j hj 0 two_pos)
  have p1 : ∀ j < cells + 1, ‖YY A D m (time j + s * π * I) * rot (Th a b turn (Numerics.sign s * Real.exp (time j))) -
      cx (turned s j 1)‖ ≤ Numerics.eta := fun j hj => le_of_eq_of_le (by rw [YY]; congr 3; push_cast; ring) (pt j hj 1 one_lt_two)
  have e0 : 0 < Numerics.eta := by norm_num [Numerics.eta]
  have eT : Real.exp (time cells) = reach := et _ (by omega)
  obtain ⟨C, hC⟩ := rs.far P (by rw [c, add_sub_cancel_right]; exact F.2.1.2.2.1) (o := freq s) e0 (eT ▸ F.2.2.1.1)
    (by rw [eT]; rfl) (p0 cells (by omega)) (p1 cells (by omega)) (by
      --> ⊢ FarOK Numerics.eta (time cells) (freq s) (cx (turned s cells 1) + (1 + ↑(freq s) * I) * cx (turned s cells 0)) (cx (turned s cells 1) + (1 + -↑(freq s) * I) * cx (turned s cells 0))
      have md : ∀ o : ℝ, cx (turned s cells 1) + (1 + o * I) * cx (turned s cells 0) = cx (mode s o) := fun o => by
        --> o : ℝ  ⊢ cx (turned s cells 1) + (1 + ↑o * I) * cx (turned s cells 0) = cx (mode s o)
        apply Complex.ext <;> simp [cx, mode, sign0, sign1] <;> ring
      rw [md, ← ofReal_neg, md, FarOK, eT, ← hyp_eq, ← hyp_eq]; /-> ⊢ hyp (mode s (-freq s) 0) (mode s (-freq s) 1) + 2 * (Numerics.eta * (2 + |freq s|)) + 2 * ((max (hyp (mode s (freq s) 0) (mode s (freq s) 1)) (hyp (mode s (-freq s) 0) (mode s (-freq s) 1)) + 2 * (Numerics.eta * (2 + |freq s|))) * (rexp (8 / reach) - 1)) < (cx (mode s (freq s))).im -/ exact fr)
  --> C : ℝ
  --> hC : ∀ (t : ℝ), time cells ≤ t → 0 < (yy A D m (↑t + ↑s * ↑π * I) * rot (Th Numerics.a b turn (sign s * rexp t))).re ∧ ‖yy A D m (↑t + ↑s * ↑π * I)‖ * rexp t ≤ C
  refine ⟨fun t => ?_, C, fun t ht => (hC t ht).2⟩
  --> t : ℝ  ⊢ 0 < (yy A D m (↑t + ↑s * ↑π * I) * rot (Th a b turn (cexp (↑t + ↑s * ↑π * I)).re)).re
  rw [ex, ofReal_re]
  --> ⊢ 0 < (yy A D m (↑t + ↑s * ↑π * I) * rot (Th a b turn (sign s * rexp t))).re
  rcases le_or_gt (time cells) t with h1 | h1
  --> h1 : time cells ≤ t
  · exact (hC t h1).1
  --> h1 : t < time cells
  rcases le_total (time 0) t with h0 | h0
  --> h0 : time 0 ≤ t
  · obtain ⟨j, hj, j1, j2⟩ := cover time h0 _ h1
    --> j : ℕ;  hj : j < cells;  j1 : time j ≤ t;  j2 : t ≤ time (j + 1)
    refine rs.cell P e0 (p0 j (by omega)) (p1 j (by omega)) ?_ j1 j2
    --> ⊢ CellOK Numerics.eta (time j) (time (j + 1)) (cx (turned s j 0)) (cx (turned s j 1))
    rw [CellOK, et _ (by omega), ← hyp_eq, ← hyp_eq]; /-> ⊢ Numerics.eta + (max (hyp (turned s j 0 0) (turned s j 0 1)) (hyp (turned s j 1 0) (turned s j 1 1) / lip (node (j + 1))) + 2 * Numerics.eta) * (rexp (2 * lip (node (j + 1)) * (time (j + 1) - time j)) - 1) < (cx (turned s j 0)).re -/ exact cl j hj
  --> h0 : t ≤ time 0
  have hw : |Numerics.sign s * Real.exp t| ≤ 1 / 1000000 := by
    rw [abs_mul, s1, one_mul, Real.abs_exp]; /-> ⊢ rexp t ≤ 1 / 1000000 -/ exact (Real.exp_le_exp.2 h0).trans ((et 0 (by omega)).trans_le x0)
  obtain ⟨a1, a2⟩ := recAD.small P ((norm_real _).trans_le hw)
  --> a1 : ‖Ser A 0 ↑(sign s * rexp t) - 1‖ ≤ 1 / 100;  a2 : ‖Ser D 0 ↑(sign s * rexp t)‖ ≤ 1 / 100
  rw [yy, ex, add_assoc, add_comm _ m]
  --> ⊢ 0 < ((Ser A 0 ↑(sign s * rexp t) * (↑t + (m + ↑s * ↑π * I)) + Ser D 0 ↑(sign s * rexp t)) * rot (Th a b turn (sign s * rexp t))).re
  exact near_zero P hg (h0.trans t0) hw a1 a2 m8

lemma line (F : Facts) (m : ℂ)
    (hm : ‖m + (Real.log 200 / 2 + π / 4 * I) + Ser D 0 (10 * (1 + I)) / Ser A 0 (10 * (1 + I))‖ ≤ 1 / 10 ^ 25) :
    (∀ z, Edge z → 0 < (yy A D m z * rot (Th a b turn (cexp z).re)).re) ∧
      ∃ C T, ∀ z, Edge z → T ≤ z.re → ‖yy A D m z‖ * Real.exp z.re ≤ C := by
  have r := (crude F two_pos (w := 10 * (1 + I)) (by simp [sign0])).2
  --> r : ‖Ser D 0 (10 * (1 + I)) / Ser A 0 (10 * (1 + I)) - cx (ratio 0)‖ ≤ 1 / 10 ^ 25
  have key := fun s hs => side F (s := s) hs (m := m) (by
    --> s : ℕ;  hs : s < 2  ⊢ ‖m + ↑s * ↑π * I - cx (weyl s)‖ ≤ 2 / 10 ^ 25
    refine le_trans (le_of_eq ?_) ((norm_sub_le_of_le hm r).trans (by norm_num))
    --> ⊢ ‖m + ↑s * ↑π * I - cx (weyl s)‖ = ‖m + (↑(Real.log 200) / 2 + ↑π / 4 * I) + Ser D 0 (10 * (1 + I)) / Ser A 0 (10 * (1 + I)) - (Ser D 0 (10 * (1 + I)) / Ser A 0 (10 * (1 + I)) - cx (ratio 0))‖
    generalize Ser D 0 _ / _ = z
    --> z : ℂ
    --> ⊢ ‖m + ↑s * ↑π * I - cx (weyl s)‖ = ‖m + (↑(Real.log 200) / 2 + ↑π / 4 * I) + z - (z - cx (ratio 0))‖
    congr 1; unfold weyl; generalize Real.log 200 = x
    --> x : ℝ
    --> ⊢ (m + ↑s * ↑π * I - cx fun f => if f = 0 then -ratio 0 0 - x / 2 else -ratio 0 1 - π / 4 + ↑s * π) = m + (↑x / 2 + ↑π / 4 * I) + z - (z - cx (ratio 0))
    apply Complex.ext <;> simp [cx] <;> ring)
  --> key : ∀ s < 2, (∀ (t : ℝ), 0 < (yy A D m (↑t + ↑s * ↑π * I) * rot (Th a b turn (cexp (↑t + ↑s * ↑π * I)).re)).re) ∧ ∃ C, ∀ (t : ℝ), time cells ≤ t → ‖yy A D m (↑t + ↑s * ↑π * I)‖ * rexp t ≤ C
  have ed : ∀ z, Edge z → z = z.re + (0 : ℕ) * π * I ∨ z = z.re + (1 : ℕ) * π * I := fun z hz =>
    hz.imp (fun h => by simp [Complex.ext_iff, h]) fun h => by simp [Complex.ext_iff, h]
  obtain ⟨a0, C0, b0⟩ := key 0 two_pos
  --> a0 : ∀ (t : ℝ), 0 < (yy A D m (↑t + ↑0 * ↑π * I) * rot (Th a b turn (cexp (↑t + ↑0 * ↑π * I)).re)).re
  --> C0 : ℝ;  b0 : ∀ (t : ℝ), time cells ≤ t → ‖yy A D m (↑t + ↑0 * ↑π * I)‖ * rexp t ≤ C0
  obtain ⟨a1, C1, b1⟩ := key 1 one_lt_two
  --> a1 : ∀ (t : ℝ), 0 < (yy A D m (↑t + ↑1 * ↑π * I) * rot (Th a b turn (cexp (↑t + ↑1 * ↑π * I)).re)).re
  --> C1 : ℝ;  b1 : ∀ (t : ℝ), time cells ≤ t → ‖yy A D m (↑t + ↑1 * ↑π * I)‖ * rexp t ≤ C1
  refine ⟨fun z hz => ?_, max C0 C1, time cells, fun z hz ht => ?_⟩ <;> rcases ed z hz with h | h
  --> z : ℂ;  hz : Edge z;  h : z = ↑z.re + ↑0 * ↑π * I
  --> ⊢ 0 < (yy A D m z * rot (Th a b turn (cexp z).re)).re
  · rw [h]; /-> ⊢ 0 < (yy A D m (↑z.re + ↑0 * ↑π * I) * rot (Th a b turn (cexp (↑z.re + ↑0 * ↑π * I)).re)).re -/ apply a0
  --> z : ℂ;  hz : Edge z;  h : z = ↑z.re + ↑1 * ↑π * I
  --> ⊢ 0 < (yy A D m z * rot (Th a b turn (cexp z).re)).re
  · rw [h]; /-> ⊢ 0 < (yy A D m (↑z.re + ↑1 * ↑π * I) * rot (Th a b turn (cexp (↑z.re + ↑1 * ↑π * I)).re)).re -/ apply a1
  --> z : ℂ;  hz : Edge z;  ht : time cells ≤ z.re;  h : z = ↑z.re + ↑0 * ↑π * I
  --> ⊢ ‖yy A D m z‖ * rexp z.re ≤ max C0 C1
  · exact le_max_of_le_left (by simpa only [← h] using b0 _ ht)
  --> z : ℂ;  hz : Edge z;  ht : time cells ≤ z.re;  h : z = ↑z.re + ↑1 * ↑π * I
  --> ⊢ ‖yy A D m z‖ * rexp z.re ≤ max C0 C1
  · exact le_max_of_le_right (by simpa only [← h] using b1 _ ht)

/-! ### The constants -/

lemma val_a : val L (fun l => SA 1 1 l 1) = a := by
  rw [(seg (fun x => x) val_one SA.eq_1).2 0 (by norm_num [aden]), zero_mul, add_zero, a]

lemma val_bb : val L (fun l => SB 1 1 l 1) = b * b := by
  obtain ⟨h0, h1⟩ := seg (fun x => mulw L x x) val_one SB.eq_1
  --> h0 : (val L fun l => SB 0 1 l 1) = val L (given 1)
  --> h1 : ∀ (v : ℕ), 1 ≠ 0 → (val L fun l => SB (v + 1) 1 l 1) = (0 + 1 * val L (mulw L (fun l => SB v 1 l 1) fun l => SB v 1 l 1)) / 1
  rw [h1 0 one_ne_zero, val_mulw, h0, zero_add, one_mul, div_one]; /-> ⊢ val L (given 1) * val L (given 1) = b * b -/ rfl

lemma atan_series (s : ℕ) {x : ℕ → ℝ} (h0 : x 0 = 0)
    (h : ∀ v, under s (v + 1) ≠ 0 → x (v + 1) = (Numerics.over s (v + 1) + odds s (v + 1) * x v) / under s (v + 1)) :
    |Real.arctan (base s)⁻¹ - x (blocks s)| ≤ 2 / base s ^ (2 * (blocks s * chunk)) := by
  have p2 : 2 ≤ base s := by unfold base; /-> ⊢ 2 ≤ if s = 0 then 5 else 239 -/ split_ifs <;> norm_num
  have o : ∀ v, 0 < odds s v := fun v => prod_pos fun _ _ => by positivity
  refine le_of_eq_of_le ?_ (arctan_err p2 _)
  --> ⊢ … = |Real.arctan (base s)⁻¹ - ∑ i ∈ range (blocks s * chunk), (-1) ^ i * (base s)⁻¹ ^ (2 * i + 1) / ↑(2 * i + 1)|
  rw [← sum_blocks, horner_eq (w := (base s)⁻¹ ^ (2 * chunk)) h0
    (c := fun j => ∑ l ∈ range chunk, (-1) ^ (j * chunk + l) / (2 * (j * chunk + l : ℕ) + 1) / base s ^ (2 * l + 1)) fun v _ => ?_]
  --> ⊢ |Real.arctan (base s)⁻¹ - ∑ i ∈ range (blocks s), (∑ l ∈ range chunk, (-1) ^ (i * chunk + l) / (2 * ↑(i * chunk + l) + 1) / base s ^ (2 * l + 1)) * ((base s)⁻¹ ^ (2 * chunk)) ^ i| = |Real.arctan (base s)⁻¹ - ∑ j ∈ range (blocks s), ∑ l ∈ range chunk, (-1) ^ (j * chunk + l) * (base s)⁻¹ ^ (2 * (j * chunk + l) + 1) / ↑(2 * (j * chunk + l) + 1)|
  · congr 2; refine sum_congr rfl fun j _ => ?_
    --> j : ℕ;  x✝ : j ∈ range (blocks s)
    --> ⊢ (∑ l ∈ range chunk, (-1) ^ (j * chunk + l) / (2 * ↑(j * chunk + l) + 1) / base s ^ (2 * l + 1)) * ((base s)⁻¹ ^ (2 * chunk)) ^ j = …
    rw [sum_mul]; refine sum_congr rfl fun l _ => ?_
    --> l : ℕ;  x✝ : l ∈ range chunk  ⊢ … * ((base s)⁻¹ ^ (2 * chunk)) ^ j = …
    push_cast; /-> ⊢ (-1) ^ (j * chunk + l) / (2 * (↑j * ↑chunk + ↑l) + 1) / base s ^ (2 * l + 1) * ((base s)⁻¹ ^ (2 * chunk)) ^ j = … / (2 * (↑j * ↑chunk + ↑l) + 1) -/ ring
  --> v : ℕ;  x✝ : v < blocks s
  --> ⊢ x (v + 1) = ∑ l ∈ range chunk, (-1) ^ ((blocks s - (v + 1)) * chunk + l) / (2 * ↑((blocks s - (v + 1)) * chunk + l) + 1) / base s ^ (2 * l + 1) + (base s)⁻¹ ^ (2 * chunk) * x v
  have := o (v + 1)
  --> this : 0 < odds s (v + 1)
  have u : under s (v + 1) ≠ 0 := by rw [under]; /-> ⊢ odds s (v + 1) * base s ^ (2 * chunk) ≠ 0 -/ positivity
  rw [h v u, add_div, Numerics.over, sum_div]; congr 1
  --> ⊢ ∑ i ∈ range chunk, (-1) ^ ((blocks s - (v + 1)) * chunk + i) * under s (v + 1) / (2 * ↑((blocks s - (v + 1)) * chunk + i) + 1) / base s ^ (2 * i + 1) / under s (v + 1) = …
  · exact sum_congr rfl fun l _ => by field_simp
  --> ⊢ odds s (v + 1) * x v / under s (v + 1) = (base s)⁻¹ ^ (2 * chunk) * x v
  · rw [under, inv_pow]; /-> ⊢ odds s (v + 1) * x v / (odds s (v + 1) * base s ^ (2 * chunk)) = (base s ^ (2 * chunk))⁻¹ * x v -/ field_simp

lemma pi_err : |π - val L machin| ≤ pierror := by
  obtain ⟨a0, a1⟩ := seg (fun x => x) val_one S0.eq_1
  --> a0 : (val L fun l => S0 0 1 l 1) = val L zero
  --> a1 : ∀ (v : ℕ), under 0 (v + 1) ≠ 0 → (val L fun l => S0 (v + 1) 1 l 1) = («over» 0 (v + 1) + odds 0 (v + 1) * val L fun l => S0 v 1 l 1) / under 0 (v + 1)
  obtain ⟨b0, b1⟩ := seg (fun x => x) val_one S1.eq_1
  --> b0 : (val L fun l => S1 0 1 l 1) = val L zero
  --> b1 : ∀ (v : ℕ), under 1 (v + 1) ≠ 0 → (val L fun l => S1 (v + 1) 1 l 1) = («over» 1 (v + 1) + odds 1 (v + 1) * val L fun l => S1 v 1 l 1) / under 1 (v + 1)
  have h0 := abs_le.1 (atan_series 0 (x := fun v => val L fun l => S0 v 1 l 1) (a0.trans val_zero) a1)
  --> h0 : (-(2 / base 0 ^ (2 * (blocks 0 * chunk))) ≤ Real.arctan (base 0)⁻¹ - val L fun l => S0 (blocks 0) 1 l 1) ∧ (Real.arctan (base 0)⁻¹ - val L fun l => S0 (blocks 0) 1 l 1) ≤ 2 / base 0 ^ (2 * (blocks 0 * chunk))
  have h1 := abs_le.1 (atan_series 1 (x := fun v => val L fun l => S1 v 1 l 1) (b0.trans val_zero) b1)
  --> h1 : (-(2 / base 1 ^ (2 * (blocks 1 * chunk))) ≤ Real.arctan (base 1)⁻¹ - val L fun l => S1 (blocks 1) 1 l 1) ∧ (Real.arctan (base 1)⁻¹ - val L fun l => S1 (blocks 1) 1 l 1) ≤ 2 / base 1 ^ (2 * (blocks 1 * chunk))
  have m : 4 * Real.arctan (base 0)⁻¹ - Real.arctan (base 1)⁻¹ = π / 4 := Real.four_mul_arctan_inv_5_sub_arctan_inv_239
  simp only [val, machin, sum_sub_distrib, ← mul_sum, pierror, div_eq_mul_inv _ (_ ^ _)] at *
  --> a0 : ∑ x ∈ range (L + 1), S0 0 1 x 1 = ∑ l ∈ range (L + 1), zero l
  --> a1 : ∀ (v : ℕ), under 0 (v + 1) ≠ 0 → ∑ x ∈ range (L + 1), S0 (v + 1) 1 x 1 = («over» 0 (v + 1) + odds 0 (v + 1) * ∑ x ∈ range (L + 1), S0 v 1 x 1) / under 0 (v + 1)
  --> b0 : ∑ x ∈ range (L + 1), S1 0 1 x 1 = ∑ l ∈ range (L + 1), zero l
  --> b1 : ∀ (v : ℕ), under 1 (v + 1) ≠ 0 → ∑ x ∈ range (L + 1), S1 (v + 1) 1 x 1 = («over» 1 (v + 1) + odds 1 (v + 1) * ∑ x ∈ range (L + 1), S1 v 1 x 1) / under 1 (v + 1)
  --> h0 : -(2 * (base 0 ^ (2 * (blocks 0 * chunk)))⁻¹) ≤ Real.arctan (base 0)⁻¹ - ∑ x ∈ range (L + 1), S0 (blocks 0) 1 x 1 ∧ Real.arctan (base 0)⁻¹ - ∑ x ∈ range (L + 1), S0 (blocks 0) 1 x 1 ≤ 2 * (base 0 ^ (2 * (blocks 0 * chunk)))⁻¹
  --> h1 : -(2 * (base 1 ^ (2 * (blocks 1 * chunk)))⁻¹) ≤ Real.arctan (base 1)⁻¹ - ∑ x ∈ range (L + 1), S1 (blocks 1) 1 x 1 ∧ Real.arctan (base 1)⁻¹ - ∑ x ∈ range (L + 1), S1 (blocks 1) 1 x 1 ≤ 2 * (base 1 ^ (2 * (blocks 1 * chunk)))⁻¹
  --> ⊢ |π - (16 * ∑ i ∈ range (L + 1), S0 (blocks 0) 1 i 1 - 4 * ∑ i ∈ range (L + 1), S1 (blocks 1) 1 i 1)| ≤ 32 * (base 0 ^ (2 * (blocks 0 * chunk)))⁻¹ + 8 * (base 1 ^ (2 * (blocks 1 * chunk)))⁻¹
  rw [abs_le]; /-> ⊢ -(… + …) ≤ π - (16 * ∑ i ∈ range (L + 1), S0 (blocks 0) 1 i 1 - 4 * ∑ i ∈ range (L + 1), S1 (blocks 1) 1 i 1) ∧ π - (16 * ∑ i ∈ range (L + 1), S0 (blocks 0) 1 i 1 - 4 * ∑ i ∈ range (L + 1), S1 (blocks 1) 1 i 1) ≤ 32 * (base 0 ^ (2 * (blocks 0 * chunk)))⁻¹ + 8 * (base 1 ^ (2 * (blocks 1 * chunk)))⁻¹ -/ constructor <;> linarith

lemma lam_eq : lam = ∑ j ∈ range pieces, piece j / ten * ten⁻¹ ^ j := by
  obtain ⟨a0, a1⟩ := seg (fun x => x) val_one S2.eq_1
  --> a0 : (val L fun l => S2 0 1 l 1) = val L zero
  --> a1 : ∀ (v : ℕ), ten ≠ 0 → (val L fun l => S2 (v + 1) 1 l 1) = (piece (pieces - (v + 1)) + 1 * val L fun l => S2 v 1 l 1) / ten
  exact horner_eq (F := fun v => val L fun l => S2 v 1 l 1) (c := fun j => piece j / ten) (a0.trans val_zero) fun v _ =>
    (a1 v (pow_ne_zero _ (by norm_num))).trans (by ring)

lemma eps_pos (F : Facts) : 0 < eps := by
  have : 0 < lam := lt_of_lt_of_le (by positivity) F.2.2.2.2.2.2.1.1
  rw [eps]; /-> ⊢ 0 < lam / 10 ^ digits / 24 -/ positivity

lemma lam_err (F : Facts) : |(1 + lam) * Real.exp (-2 * π * b) - lam| ≤ eps / 3 := by
  obtain ⟨l0, l1, r1, s1, s0, H⟩ := F.2.2.2.2.2.2.1
  --> l0 : 1 / 10 ^ digits ≤ lam;  l1 : lam ≤ 1;  r1 : |root| ≤ 1;  s1 : -1 ≤ small;  s0 : small ≤ 0
  --> H : 3 * (|∑ l ∈ range (L + 1), (S6 1 1 l 1 - S2 pieces 1 l 1)| + 4 * halved * (|small| ^ (groups * group) / ↑(groups * group).factorial) + 8 * pierror) / eps ≤ 1
  obtain ⟨b0, b2, -⟩ := F.2.1
  --> b0 : 0.1 ≤ b;  b2 : b ≤ 2
  replace l0 : 0 < lam := lt_of_lt_of_le (by positivity) l0
  replace b0 : 0 < b := by linarith
  have hp : 0 < halved := pow_pos two_pos _
  have hs : small = -2 * val L machin * b / halved := by
    obtain ⟨a0, a1⟩ := seg (fun x => mulw L x (given 1)) val_one S3.eq_1
    --> a0 : (val L fun l => S3 0 1 l 1) = val L machin
    --> a1 : ∀ (v : ℕ), halved ≠ 0 → (val L fun l => S3 (v + 1) 1 l 1) = (0 + -2 * val L (mulw L (fun l => S3 v 1 l 1) (given 1))) / halved
    refine (a1 0 hp.ne').trans ?_
    --> ⊢ (0 + -2 * val L (mulw L (fun l => S3 0 1 l 1) (given 1))) / halved = -2 * val L machin * b / halved
    rw [val_mulw, a0, zero_add, mul_assoc]; /-> ⊢ -2 * (val L machin * val L (given 1)) / halved = -2 * (val L machin * b) / halved -/ rfl
  have hr : root = ∑ i ∈ range (groups * Numerics.group), small ^ i / i.factorial := by
    have p : ∀ v, (val L fun l => SP v 1 l 1) = small ^ v := fun v => by
      --> v : ℕ  ⊢ (val L fun l => SP v 1 l 1) = small ^ v
      obtain ⟨a0, a1⟩ := seg (fun x => mulw L x fun p => S3 1 1 p 1) val_one SP.eq_1
      --> a0 : (val L fun l => SP 0 1 l 1) = val L one
      --> a1 : ∀ (v : ℕ), 1 ≠ 0 → (val L fun l => SP (v + 1) 1 l 1) = (0 + 1 * val L (mulw L (fun l => SP v 1 l 1) fun p => S3 1 1 p 1)) / 1
      induction v with
      --> ⊢ (val L fun l => SP 0 1 l 1) = small ^ 0
      | zero => rw [a0, pow_zero, val_one]
      --> ih : (val L fun l => SP v 1 l 1) = small ^ v  ⊢ (val L fun l => SP (v + 1) 1 l 1) = small ^ (v + 1)
      | succ v ih => rw [a1 v one_ne_zero, val_mulw, ih, zero_add, one_mul, div_one, pow_succ]; /-> ⊢ (small ^ v * val L fun p => S3 1 1 p 1) = small ^ v * small -/ rfl
    obtain ⟨a0, a1⟩ := seg' (fun x => mulw L x fun p => SP Numerics.group 1 p 1) S4.eq_1
    --> a0 : (val L fun l => S4 0 1 l 1) = val L zero
    --> a1 : ∀ (v : ℕ), rising (v + 1) 0 ≠ 0 → (val L fun l => S4 (v + 1) 1 l 1) = (val L (grouped (v + 1)) + 1 * val L (mulw L (fun l => S4 v 1 l 1) fun p => SP group 1 p 1)) / rising (v + 1) 0
    refine taylor_eq (F := fun v => val L fun l => S4 v 1 l 1) rising.eq_1 (a0.trans val_zero) fun v hv => (a1 v hv).trans ?_
    --> v : ℕ;  hv : rising (v + 1) 0 ≠ 0
    --> ⊢ (val L (grouped (v + 1)) + 1 * val L (mulw L (fun l => S4 v 1 l 1) fun p => SP group 1 p 1)) / rising (v + 1) 0 = (∑ i ∈ range group, rising (v + 1) i * small ^ i + (val L fun l => S4 v 1 l 1) * small ^ group) / rising (v + 1) 0
    rw [val_mulw, p, one_mul]; congr 2
    --> ⊢ val L (grouped (v + 1)) = ∑ i ∈ range group, rising (v + 1) i * small ^ i
    simp only [← p, val, grouped, mul_sum]; /-> ⊢ ∑ l ∈ range (L + 1), ∑ i ∈ range group, rising (v + 1) i * SP i 1 l 1 = ∑ x ∈ range group, ∑ i ∈ range (L + 1), rising (v + 1) x * SP x 1 i 1 -/ exact sum_comm
  have h5 : ∀ v, (val L fun l => S5 v 1 l 1) = root ^ 2 ^ v := fun v => by
    --> v : ℕ  ⊢ (val L fun l => S5 v 1 l 1) = root ^ 2 ^ v
    obtain ⟨a0, a1⟩ := seg (fun x => mulw L x x) val_one S5.eq_1
    --> a0 : (val L fun l => S5 0 1 l 1) = val L fun l => S4 groups 1 l 1
    --> a1 : ∀ (v : ℕ), 1 ≠ 0 → (val L fun l => S5 (v + 1) 1 l 1) = (0 + 1 * val L (mulw L (fun l => S5 v 1 l 1) fun l => S5 v 1 l 1)) / 1
    induction v with
    --> ⊢ (val L fun l => S5 0 1 l 1) = root ^ 2 ^ 0
    | zero => rw [a0, pow_zero, pow_one]; /-> ⊢ (val L fun l => S4 groups 1 l 1) = root -/ rfl
    --> ih : (val L fun l => S5 v 1 l 1) = root ^ 2 ^ v
    --> ⊢ (val L fun l => S5 (v + 1) 1 l 1) = root ^ 2 ^ (v + 1)
    | succ v ih => rw [a1 v one_ne_zero, val_mulw, ih]; /-> ⊢ (0 + 1 * (root ^ 2 ^ v * root ^ 2 ^ v)) / 1 = root ^ 2 ^ (v + 1) -/ ring
  have h6 : (val L fun l => S6 1 1 l 1) = root ^ 2 ^ halvings * (1 + lam) := by
    obtain ⟨a0, a1⟩ := seg (fun x => mulw L x lamplus) val_one S6.eq_1
    --> a0 : (val L fun l => S6 0 1 l 1) = val L fun l => S5 halvings 1 l 1
    --> a1 : ∀ (v : ℕ), 1 ≠ 0 → (val L fun l => S6 (v + 1) 1 l 1) = (0 + 1 * val L (mulw L (fun l => S6 v 1 l 1) lamplus)) / 1
    rw [a1 0 one_ne_zero, val_mulw, a0, h5, zero_add, one_mul, div_one, ← val_one]
    --> ⊢ root ^ 2 ^ halvings * val L lamplus = root ^ 2 ^ halvings * (val L one + lam)
    exact congrArg _ sum_add_distrib
  have hpi := Real.pi_pos
  --> hpi : 0 < π
  have e := exp_err (z := -2 * π * b / halved) (2 ^ halvings) (by decide) hr r1 s1 s0 (div_nonpos_of_nonpos_of_nonneg (by nlinarith) hp.le)
  --> e : |rexp (↑(2 ^ halvings) * (-2 * π * b / halved)) - root ^ 2 ^ halvings| ≤ (|-2 * π * b / halved - small| + 2 * (|small| ^ (groups * group) / ↑(groups * group).factorial)) * ↑(2 ^ halvings)
  have d : |-2 * π * b / halved - small| * halved ≤ 2 * 2 * pierror := by
    rw [hs, ← sub_div, abs_div, abs_of_pos hp, div_mul_cancel₀ _ hp.ne', abs_sub_comm,
      show -2 * val L machin * b - -2 * π * b = 2 * b * (π - val L machin) by ring, abs_mul, abs_of_pos (by positivity)]
    --> ⊢ 2 * b * |π - val L machin| ≤ 2 * 2 * pierror
    gcongr; /-> ⊢ |π - val L machin| ≤ pierror -/ exact pi_err
  rw [Nat.cast_pow, Nat.cast_ofNat, ← halved, mul_div_cancel₀ _ hp.ne'] at e
  --> e : |rexp (-2 * π * b) - root ^ 2 ^ halvings| ≤ … * halved
  rw [div_le_one (eps_pos F), sum_sub_distrib, ← val, h6, ← lam] at H
  --> H : 3 * (|root ^ 2 ^ halvings * (1 + lam) - lam| + … + 8 * pierror) ≤ eps
  generalize root ^ 2 ^ halvings = x at *
  --> x : ℝ;  H : 3 * (|x * (1 + lam) - lam| + … + 8 * pierror) ≤ eps
  --> h6 : (val L fun l => S6 1 1 l 1) = x * (1 + lam);  e : |rexp (-2 * π * b) - x| ≤ …
  generalize Real.exp (-2 * π * b) = E at *
  --> E : ℝ;  e : |E - x| ≤ …  ⊢ |(1 + lam) * E - lam| ≤ eps / 3
  rw [show (1 + lam) * E - lam = x * (1 + lam) - lam + (1 + lam) * (E - x) by ring]
  --> ⊢ |x * (1 + lam) - lam + (1 + lam) * (E - x)| ≤ eps / 3
  refine (abs_add_le _ _).trans ?_
  --> ⊢ |x * (1 + lam) - lam| + |(1 + lam) * (E - x)| ≤ eps / 3
  have : |(1 + lam) * (E - x)| ≤ 2 * |E - x| := by rw [abs_mul, abs_of_pos (by positivity)]; gcongr; /-> ⊢ 1 + lam ≤ 2 -/ linarith
  linarith

/-! ### The block polynomials -/

def sysG : Sys := ⟨fun _ => 1, fun _ => 1, grhs, fun p l x u v f => gterm p l u v f
  (x (u - 1) v f) (x (u - 1) v (1 - f)) (x (u - 1) (v - 1) f) (x (u - 1) (v - 1) (1 - f))
  (x (source u) v f) (x (source u) (v - 1) f) (x (source u) (v - 2) f) (x (source u) (v - 3) f)
  (x (source u) v (1 - f)) (x (source u) (v - 1) (1 - f)) (x (source u) (v - 2) (1 - f))⟩

def sysM : Sys := ⟨ups, downs, mrhs, fun p l x u v f => mterm p l u v f
  (x (u - 1) 0 f) (x (u - 1) 0 (1 - f)) (x (u - 1) 1 f) (x (u - 1) 1 (1 - f))⟩

lemma roundG0 : Rounds sysG 0 Numerics.GW0 Numerics.GS0 Numerics.GR0 :=
  .zero (fun _ _ _ _ => rfl) fun _ _ _ => rfl
lemma roundG1 : Rounds sysG 1 Numerics.GW1 Numerics.GS1 Numerics.GR1 :=
  roundG0.step rfl Numerics.GT0.eq_1 Numerics.GW1.eq_1 Numerics.GS1.eq_1 Numerics.GR1.eq_1

-- Left out here: 86 repetitive declarations (roundG2, roundG3, roundG4, …, roundG).
lemma roundM0 : Rounds sysM 0 Numerics.MW0 Numerics.MS0 Numerics.MR0 :=
  .zero (fun _ _ _ _ => rfl) fun _ _ _ => rfl

-- Left out here: 87 repetitive declarations (roundM1, roundM2, roundM3, …, roundM).

lemma K_ge : 2 ≤ K := by decide
lemma X_pos : (0 : ℝ) < X := Nat.cast_pos.2 (by decide)

def gval : Nd := ∑ p ∈ range L, GW p + GY

def gfull (u v f : ℕ) (x : Nd) : ℝ :=
  if u < 2 ∨ v < 3 ∨ degree u + 3 < v then 0 else
    (if u < K + 2 then 1 else 0) * (cc * (x (u - 1) v f - Numerics.sign f * x (u - 1) v (1 - f)) -
      a * ((source u + 1 / 2) * (x (u - 1) v f + Numerics.sign f * x (u - 1) v (1 - f)) + x (u - 1) (v - 1) f +
        Numerics.sign f * x (u - 1) (v - 1) (1 - f))) -
    2 * b * b * (source u * x (source u) v f + x (source u) (v - 1) f) -
    4 * b * Numerics.sign f * (source u * source u * x (source u) v (1 - f) + 2 * source u * x (source u) (v - 1) (1 - f) +
      x (source u) (v - 2) (1 - f)) +
    2 * (source u * source u * source u * x (source u) v f + 3 * source u * source u * x (source u) (v - 1) f +
      3 * source u * x (source u) (v - 2) f + x (source u) (v - 3) f)

lemma gval_eq (u v f : ℕ) : gval u v f = (if u = 1 ∧ v = 3 ∧ f = 0 then 1 else 0) + gfull u v f gval := by
  have R : Rounds sysG L GW GS GR := roundG
  have := R.solve (Y := GY) (u := u) (v := v) (f := f) (gfull u v f)
    (fun x y => by simp only [gfull, Pi.add_apply]; /-> x y : Nd  ⊢ (long) -/ split_ifs <;> ring)
    (fun p x => by
      --> p : ℕ;  x : Nd  ⊢ ∑ l ∈ range (L - p + 1), sysG.op p l x u v f = gfull u v f x
      have z : ∀ p y : ℝ, (if p = 0 then 0 else p * y) = p * y := fun p y => by split_ifs with h <;> simp [h]
      have s : ∀ t, ∑ l ∈ range (L - p + 1), pcut t (L - p) l = val L (param t) := fun t => sum_cut _ (by omega) (by omega)
      have v0 : val L (param 0) = cc := rfl
      have v1 : val L (param 1) = a := val_a
      have v2 : val L (param 2) = b * b := val_bb
      have v3 : val L (param 3) = b := rfl
      have v4 : val L (param 4) = 1 := val_one
      simp only [sysG, gterm, gfull, z]
      split_ifs
      --> h✝ : u < 2 ∨ v < 3 ∨ degree u + 3 < v  ⊢ ∑ x ∈ range (L - p + 1), 0 = 0
      · simp
      --> h✝¹ : ¬(u < 2 ∨ v < 3 ∨ degree u + 3 < v);  h✝ : u < K + 2  ⊢ (long)
      all_goals simp only [sum_add_distrib, ← sum_mul, s, v0, v1, v2, v3, v4, sum_const_zero]; push_cast; ring)
    one_ne_zero (by
      --> ⊢ GY u v f = (GR u v f + sysG.al u * sysG.op L 0 GY u v f) / sysG.de u
      rw [GY]
      rcases u.eq_zero_or_pos with rfl | h
      · simp [sysG, gterm]
      --> h : u > 0  ⊢ (long)
      simp only [show u - 1 < u by omega, show u - 2 - 2 * (u - (K + 2)) < u by omega, if_true]; rfl)
  --> this : sysG.de u * (∑ p ∈ range L, GW p + GY) u v f = (val L fun x => sysG.rhs x u v f) + sysG.al u * gfull u v f (∑ p ∈ range L, GW p + GY)
  simp only [sysG, one_mul] at this
  --> this : (∑ p ∈ range L, GW p + GY) u v f = (val L fun x => grhs x u v f) + gfull u v f (∑ p ∈ range L, GW p + GY)
  rw [gval, this]; congr 1
  --> ⊢ (val L fun x => grhs x u v f) = if u = 1 ∧ v = 3 ∧ f = 0 then 1 else 0
  unfold grhs; split_ifs
  --> h✝ : u = 1 ∧ v = 3 ∧ f = 0  ⊢ (val L fun x => one x) = 1
  exacts [val_one, val_zero]

lemma val_gword (k i f : ℕ) : ∑ l ∈ range (L + 1), gword l k i f = gval k i f := by
  unfold gword; split_ifs with h
  --> h : i < 3 ∨ degree k + 3 < i  ⊢ ∑ x ∈ range (L + 1), 0 = gval k i f
  · rw [gval_eq, gfull, if_pos (Or.inr h), if_neg (by omega)]; /-> ⊢ ∑ x ∈ range (L + 1), 0 = 0 + 0 -/ simp
  --> h : ¬(i < 3 ∨ degree k + 3 < i)
  --> ⊢ (∑ x ∈ range (L + 1), if x < L then GW x k i f else GY k i f) = gval k i f
  rw [sum_range_succ, if_neg (lt_irrefl _), sum_congr rfl fun l hl => if_pos (mem_range.1 hl)]
  --> ⊢ ∑ x ∈ range L, GW x k i f + GY k i f = gval k i f
  simp only [gval, Pi.add_apply, Finset.sum_apply]

lemma gstep {x : ℝ} {u d d' : ℕ} {v w : ℂ} (hu : 2 ≤ u) (h1 : Pol x (fun i => cx (gval (u - 1) i)) d v)
    (h2 : Pol x (fun i => cx (gval (source u) i)) d' w) (e1 : u < K + 2 → d + 1 ≤ degree u)
    (e2 : source u ≠ 0 → d' + 3 ≤ degree u) : Pol x (fun i => cx (gval u i)) (degree u)
      ((if u < K + 2 then 1 else 0 : ℝ) * ga a cc (x + source u) * v + eb b (x + source u) * w) := by
  obtain ⟨t, ht⟩ : ∃ t : ℝ, (if u < K + 2 then 1 else 0) = t := ⟨_, rfl⟩
  obtain ⟨s, hs⟩ : ∃ s, source u = s := ⟨_, rfl⟩
  rw [ht]; rw [hs] at h2 e2 ⊢
  --> e2 : s ≠ 0 → d' + 3 ≤ degree u;  h2 : Pol x (fun i => cx (gval s i)) d' w
  --> ⊢ Pol x (fun i => cx (gval u i)) (degree u) (↑t * ga a cc (x + ↑s) * v + eb b (x + ↑s) * w)
  have p1 : Pol x (fun i => t * (ga a cc s * cx (gval (u - 1) i) + (1 + I) * I * a * cx (gval (u - 1) (i - 1)))) (degree u)
      (t * ga a cc (x + s) * v) := by
    split_ifs at ht with h
    --> h : u < K + 2;  ht : 1 = t
    · exact (((h1.cmul _).add (h1.up.cmul _)).cmul _).eq' (by omega) (by simp only [ga]; push_cast; ring) fun _ => rfl
    --> h : ¬u < K + 2;  ht : 0 = t
    · simpa [← ht] using Pol.nil
  have p2 : Pol x (fun i => eb b s * cx (gval s i) + 2 * (s + b * I) * (3 * s + b * I) * cx (gval s (i - 1)) +
      (6 * s + 4 * b * I) * cx (gval s (i - 2)) + 2 * cx (gval s (i - 3))) (degree u) (eb b (x + s) * w) := by
    have p := (((h2.cmul (eb b s)).add (h2.up.cmul (2 * (s + b * I) * (3 * s + b * I)))).add
      (h2.up.up.cmul (6 * s + 4 * b * I))).add (h2.up.up.up.cmul 2)
    --> p : Pol x (fun i => eb b ↑s * cx (gval s i) + 2 * (↑s + ↑b * I) * (3 * ↑s + ↑b * I) * cx (gval s (i - 1)) + (6 * ↑s + 4 * ↑b * I) * cx (gval s (i - 1 - 1)) + 2 * cx (gval s (i - 1 - 1 - 1))) (max (max (max d' (d' + 1)) (d' + 1 + 1)) (d' + 1 + 1 + 1)) (eb b ↑s * w + 2 * (↑s + ↑b * I) * (3 * ↑s + ↑b * I) * (↑x * w) + (6 * ↑s + 4 * ↑b * I) * (↑x * (↑x * w)) + 2 * (↑x * (↑x * (↑x * w))))
    replace p := p.eq' le_rfl (v' := eb b (x + s) * w) (by simp only [eb]; push_cast; ring) fun _ => rfl
    --> p : Pol x (fun x => eb b ↑s * cx (gval s x) + … * cx (gval s (x - 1)) + (6 * ↑s + 4 * ↑b * I) * cx (gval s (x - 1 - 1)) + 2 * cx (gval s (x - 1 - 1 - 1))) … (eb b (x + ↑s) * w)
    refine ⟨fun i hi => ?_, p.sum⟩
    --> i : ℕ;  hi : i < 3 ∨ degree u + 3 < i
    --> ⊢ eb b ↑s * cx (gval s i) + 2 * (↑s + ↑b * I) * (3 * ↑s + ↑b * I) * cx (gval s (i - 1)) + (6 * ↑s + 4 * ↑b * I) * cx (gval s (i - 2)) + 2 * cx (gval s (i - 3)) = 0
    by_cases h : s = 0
    --> h : s = 0
    · have : ∀ i, cx (gval s i) = 0 := fun i => by rw [h, cx, gval_eq, gval_eq]; /-> hi : i✝ < 3 ∨ degree u + 3 < i✝  ⊢ { re := (if 0 = 1 ∧ i = 3 ∧ 0 = 0 then 1 else 0) + gfull 0 i 0 gval, im := (if 0 = 1 ∧ i = 3 ∧ 1 = 0 then 1 else 0) + gfull 0 i 1 gval } = 0 -/ simp [gfull, Complex.ext_iff]
      simp [this]
    --> h : ¬s = 0
    · exact p.zero i (by omega)
  refine (p1.add p2).eq (by omega) rfl (fun i hi _ => ?_) fun i i1 i2 => ?_ <;> rw [cx, gval_eq u, gval_eq u]
  --> i : ℕ;  hi : i < 3 ∨ degree u + 3 < i
  --> x✝ : ↑t * (ga a cc ↑s * cx (gval (u - 1) i) + (1 + I) * I * ↑a * cx (gval (u - 1) (i - 1))) + (eb b ↑s * cx (gval s i) + 2 * (↑s + ↑b * I) * (3 * ↑s + ↑b * I) * cx (gval s (i - 1)) + (6 * ↑s + 4 * ↑b * I) * cx (gval s (i - 2)) + 2 * cx (gval s (i - 3))) = 0
  --> ⊢ { re := (if u = 1 ∧ i = 3 ∧ 0 = 0 then 1 else 0) + gfull u i 0 gval, im := (if u = 1 ∧ i = 3 ∧ 1 = 0 then 1 else 0) + gfull u i 1 gval } = 0
  · simp [gfull, hi, show u ≠ 1 by omega, Complex.ext_iff]
  --> i : ℕ;  i1 : 3 ≤ i;  i2 : i ≤ degree u + 3
  --> ⊢ { re := (if u = 1 ∧ i = 3 ∧ 0 = 0 then 1 else 0) + gfull u i 0 gval, im := (if u = 1 ∧ i = 3 ∧ 1 = 0 then 1 else 0) + gfull u i 1 gval } = ↑t * (ga a cc ↑s * cx (gval (u - 1) i) + (1 + I) * I * ↑a * cx (gval (u - 1) (i - 1))) + (eb b ↑s * cx (gval s i) + 2 * (↑s + ↑b * I) * (3 * ↑s + ↑b * I) * cx (gval s (i - 1)) + (6 * ↑s + 4 * ↑b * I) * cx (gval s (i - 2)) + 2 * cx (gval s (i - 3)))
  simp only [gfull, show ¬(u < 2 ∨ i < 3 ∨ degree u + 3 < i) by omega, show u ≠ 1 by omega, false_and, if_false, ht, hs]
  apply Complex.ext <;> simp [cx, ga, eb, sign0, sign1, sq] <;> ring

lemma gpol (x : ℝ) (k : ℕ) : k < K + 2 → Pol x (fun i => cx (gval k i)) (3 * (k - 1) / 2) (gp a b cc x k) := by
  induction k using Nat.twoStepInduction with
  --> ⊢ 0 < K + 2 → Pol x (fun i => cx (gval 0 i)) (3 * (0 - 1) / 2) (gp Numerics.a b cc x 0)
  | zero => exact fun _ => Pol.nil.eq' le_rfl rfl fun i => by rw [cx, gval_eq, gval_eq]; /-> x✝ : 0 < K + 2;  i : ℕ  ⊢ { re := (if 0 = 1 ∧ i = 3 ∧ 0 = 0 then 1 else 0) + gfull 0 i 0 gval, im := (if 0 = 1 ∧ i = 3 ∧ 1 = 0 then 1 else 0) + gfull 0 i 1 gval } = 0 -/ simp [gfull, Complex.ext_iff]
  | one =>
    --> ⊢ 1 < K + 2 → Pol x (fun i => cx (gval 1 i)) (3 * (1 - 1) / 2) (gp Numerics.a b cc x 1)
    exact fun _ => Pol.one.eq' le_rfl rfl fun i => by
      --> x✝ : 1 < K + 2;  i : ℕ  ⊢ cx (gval 1 i) = if i = 3 then 1 else 0
      rw [cx, gval_eq, gval_eq]; /-> ⊢ { re := (if 1 = 1 ∧ i = 3 ∧ 0 = 0 then 1 else 0) + gfull 1 i 0 gval, im := (if 1 = 1 ∧ i = 3 ∧ 1 = 0 then 1 else 0) + gfull 1 i 1 gval } = if i = 3 then 1 else 0 -/ by_cases h : i = 3 <;> simp [gfull, Complex.ext_iff, h]
  | more k h0 h1 =>
    --> h0 : k < K + 2 → Pol x (fun i => cx (gval k i)) (3 * (k - 1) / 2) (gp Numerics.a b cc x k)
    --> h1 : k + 1 < K + 2 → Pol x (fun i => cx (gval (k + 1) i)) (3 * (k + 1 - 1) / 2) (gp Numerics.a b cc x (k + 1))
    --> ⊢ k + 2 < K + 2 → Pol x (fun i => cx (gval (k + 2) i)) (3 * (k + 2 - 1) / 2) (gp Numerics.a b cc x (k + 2))
    intro hk
    --> hk : k + 2 < K + 2
    --> ⊢ Pol x (fun i => cx (gval (k + 2) i)) (3 * (k + 2 - 1) / 2) (gp a b cc x (k + 2))
    have s : source (k + 2) = k := by rw [source]; /-> ⊢ k + 2 - 2 - 2 * (k + 2 - (K + 2)) = k -/ omega
    have d : degree (k + 2) = 3 * (k + 1) / 2 := by rw [degree, s]
    have := gstep (u := k + 2) (by omega) (h1 (by omega)) (by rw [s]; exact h0 (by omega)) (by omega) (by omega)
    --> this : Pol x (fun i => cx (gval (k + 2) i)) (degree (k + 2)) (↑(if k + 2 < K + 2 then 1 else 0) * ga a cc (x + ↑(source (k + 2))) * gp a b cc x (k + 1) + eb b (x + ↑(source (k + 2))) * gp a b cc x k)
    exact this.eq' (by omega) (by rw [if_pos hk, s, gp]; simp) fun _ => rfl

lemma epol (x : ℝ) {r : ℕ} (hr : r < 2) :
    Pol x (fun i => cx (gval (K + 2 + r) i)) (3 * (K + 1) / 2) (eb b (x + (K - r : ℕ)) * gp a b cc x (K - r)) := by
  have key : ∀ r d v, Pol x (fun i => cx (gval (K + 2 + r - 1) i)) d v →
      Pol x (fun i => cx (gval (K + 2 + r) i)) (3 * (K + 1) / 2) (eb b (x + (K - r : ℕ)) * gp a b cc x (K - r)) := by
    intro r d v h
    --> hr : r✝ < 2;  d : ℕ;  v : ℂ;  h : Pol x (fun i => cx (gval (K + 2 + r - 1) i)) d v
    --> ⊢ Pol x (fun i => cx (gval (K + 2 + r) i)) (3 * (K + 1) / 2) (eb b (x + ↑(K - r)) * gp a b cc x (K - r))
    have s : source (K + 2 + r) = K - r := by rw [source]; /-> ⊢ K + 2 + r - 2 - 2 * (K + 2 + r - (K + 2)) = K - r -/ omega
    have d : degree (K + 2 + r) = 3 * (K - r + 1) / 2 := by rw [degree, s]
    have := gstep (by omega) h (by rw [s]; exact gpol x _ (by omega)) (by omega) (by omega)
    --> this : Pol x (fun i => cx (gval (K + 2 + r) i)) (degree (K + 2 + r)) (↑(if K + 2 + r < K + 2 then 1 else 0) * ga a cc (x + ↑(source (K + 2 + r))) * v + eb b (x + ↑(source (K + 2 + r))) * gp a b cc x (K - r))
    exact this.eq' (by omega) (by rw [if_neg (by omega), s]; simp) fun _ => rfl
  have := key 0 _ _ (gpol x _ (by omega))
  --> this : Pol x (fun i => cx (gval (K + 2 + 0) i)) (3 * (K + 1) / 2) (eb b (x + ↑(K - 0)) * gp a b cc x (K - 0))
  interval_cases r
  --> hr : 0 < 2
  --> ⊢ Pol x (fun i => cx (gval (K + 2 + 0) i)) (3 * (K + 1) / 2) (eb b (x + ↑(K - 0)) * gp a b cc x (K - 0))
  exacts [this, key 1 _ _ this]

lemma npol (x : ℝ) (k : ℕ) : Pol x (fun i => numpoly k i) (2 * k) (nums top x k) := by
  induction k with
  --> ⊢ Pol x (fun i => ↑(numpoly 0 i)) (2 * 0) ↑(nums (↑top) x 0)
  | zero => exact Pol.one.eq' le_rfl (by simp [nums]) fun i => by rw [numpoly]; /-> i : ℕ  ⊢ ↑(if 0 = 0 then ↑(if i = 3 then 1 else 0) else ((↑0 - 1) ^ 2 - ↑top ^ 2) * numpoly (0 - 1) i + 2 * (↑0 - 1) * numpoly (0 - 1) (i - 1) + numpoly (0 - 1) (i - 1 - 1)) = if i = 3 then 1 else 0 -/ split_ifs <;> simp_all
  | succ k ih =>
    --> ih : Pol x (fun i => ↑(numpoly k i)) (2 * k) ↑(nums (↑top) x k)
    --> ⊢ Pol x (fun i => ↑(numpoly (k + 1) i)) (2 * (k + 1)) ↑(nums (↑top) x (k + 1))
    refine (((ih.cmul (k ^ 2 - top ^ 2)).add (ih.up.cmul (2 * k))).add ih.up.up).eq' (by omega) ?_ fun i => ?_
    --> ⊢ ↑(nums (↑top) x (k + 1)) = (↑k ^ 2 - ↑top ^ 2) * ↑(nums (↑top) x k) + 2 * ↑k * (↑x * ↑(nums (↑top) x k)) + ↑x * (↑x * ↑(nums (↑top) x k))
    · rw [nums, prod_range_succ, ← nums, nm]; push_cast; /-> ⊢ ↑(nums (↑top) x k) * ((↑x + ↑k) ^ 2 - ↑top ^ 2) = … -/ ring
    --> i : ℕ
    --> ⊢ ↑(numpoly (k + 1) i) = (↑k ^ 2 - ↑top ^ 2) * ↑(numpoly k i) + 2 * ↑k * ↑(numpoly k (i - 1)) + ↑(numpoly k (i - 1 - 1))
    · rw [numpoly, if_neg (by omega), Nat.add_sub_cancel]; push_cast; /-> ⊢ ((↑k + 1 - 1) ^ 2 - ↑top ^ 2) * ↑(numpoly k i) + 2 * (↑k + 1 - 1) * ↑(numpoly k (i - 1)) + ↑(numpoly k (i - 1 - 1)) = … -/ ring

lemma wpol (x : ℝ) {k : ℕ} (hk : k < K) :
    Pol x (fun i => cx fun f => ∑ l ∈ range (L + 1), weighted k l f i) (7 * k / 2) (nums top x k * gp a b cc x (k + 1)) := by
  have p := (gpol x (k + 1) (by omega)).conv (fun u => numpoly k (u + 3)) (2 * k)
  --> p : Pol x (fun i => ∑ u ∈ range (2 * k + 1), ↑(numpoly k (u + 3)) * cx (gval (k + 1) (i - u))) (3 * (k + 1 - 1) / 2 + 2 * k) ((∑ u ∈ range (2 * k + 1), ↑(numpoly k (u + 3)) * ↑x ^ u) * gp a b cc x (k + 1))
  rw [Pol.eval (fun x => npol x k) (by unfold nums nm; fun_prop) (by omega)] at p
  --> p : Pol x … (3 * (k + 1 - 1) / 2 + 2 * k) (↑(nums (↑top) x k) * gp a b cc x (k + 1))
  refine (p.eq' (d' := 7 * k / 2) (by omega) rfl fun _ => rfl).trunc.eq' le_rfl rfl fun i => ?_
  --> i : ℕ
  --> ⊢ (cx …) = if 7 * k / 2 + 4 < i then 0 else ∑ u ∈ range (2 * k + 1), ↑(numpoly k (u + 3)) * cx (gval (k + 1) (i - u))
  unfold weighted; split_ifs
  --> h✝ : 7 * k / 2 + 4 < i  ⊢ (cx fun f => ∑ x ∈ range (L + 1), 0) = 0
  · simp [cx_zero]
  --> h✝ : ¬7 * k / 2 + 4 < i
  --> ⊢ (cx fun f => ∑ x ∈ range (L + 1), ∑ u ∈ range (2 * k + 1), numpoly k (u + 3) * gword x (k + 1) (i - u) f) = …
  simp only [sum_comm (s := range (L + 1)), ← mul_sum, val_gword, cx_sum, cx_mul]

lemma zpol (x : ℝ) (k : ℕ) : k < K →
    Pol x (fun i => cx fun f => ∑ l ∈ range (L + 1), summed k l f i) (7 * k / 2) (zp a b cc top X x k) := by
  induction k with
  | zero =>
    --> ⊢ 0 < K → Pol x (fun i => cx fun f => ∑ l ∈ range (L + 1), summed 0 l f i) (7 * 0 / 2) (zp Numerics.a b cc (↑top) (↑X) x 0)
    refine fun hk => (wpol x hk).trunc.eq' le_rfl (by simp [zp, nums, gp]) fun i => ?_
    --> hk : 0 < K;  i : ℕ
    --> ⊢ (cx …) = if 7 * 0 / 2 + 4 < i then 0 else cx fun f => ∑ l ∈ range (L + 1), weighted 0 l f i
    unfold summed; simp only [if_true, add_zero]; /-> ⊢ (cx fun f => ∑ x ∈ range (L + 1), if 7 * 0 / 2 + 4 < i then 0 else weighted 0 x f i) = … -/ split_ifs <;> simp [cx_zero]
  | succ k ih =>
    --> ih : k < K → Pol x (fun i => cx fun f => ∑ l ∈ range (L + 1), summed k l f i) (7 * k / 2) (zp Numerics.a b cc (↑top) (↑X) x k)
    --> ⊢ k + 1 < K → Pol x (fun i => cx fun f => ∑ l ∈ range (L + 1), summed (k + 1) l f i) (7 * (k + 1) / 2) (zp Numerics.a b cc (↑top) (↑X) x (k + 1))
    intro hk
    --> hk : k + 1 < K  ⊢ Pol x … (7 * (k + 1) / 2) (zp a b cc (↑top) (↑X) x (k + 1))
    replace ih := ih (by omega)
    --> ih : Pol x (fun i => cx fun f => ∑ l ∈ range (L + 1), summed k l f i) (7 * k / 2) (zp a b cc (↑top) (↑X) x k)
    have p := (wpol x hk).add ((((ih.cmul ((X * (2 * (k + 1) - 1) * (k + 1) * (k + 1) : ℕ) : ℝ)).add
      (ih.up.cmul ((X * (6 * (k + 1) - 2) * (k + 1) : ℕ) : ℝ))).add
      (ih.up.up.cmul ((X * (6 * (k + 1) - 1) : ℕ) : ℝ))).add (ih.up.up.up.cmul ((X * 2 : ℕ) : ℝ)))
    refine (p.eq' (d' := 7 * (k + 1) / 2) (by omega) rfl fun _ => rfl).trunc.eq' le_rfl ?_ fun i => ?_
    --> ⊢ zp a b cc (↑top) (↑X) x (k + 1) = ↑(nums (↑top) x (k + 1)) * gp a b cc x (k + 1 + 1) + (↑↑(X * (2 * (k + 1) - 1) * (k + 1) * (k + 1)) * zp a b cc (↑top) (↑X) x k + ↑↑(X * (6 * (k + 1) - 2) * (k + 1)) * (↑x * zp a b cc (↑top) (↑X) x k) + ↑↑(X * (6 * (k + 1) - 1)) * (↑x * (↑x * zp a b cc (↑top) (↑X) x k)) + ↑↑(X * 2) * (↑x * (↑x * (↑x * zp a b cc (↑top) (↑X) x k))))
    · rw [zp, dn, show 2 * (k + 1) - 1 = 2 * k + 1 by omega, show 6 * (k + 1) - 2 = 6 * k + 4 by omega,
        show 6 * (k + 1) - 1 = 6 * k + 5 by omega]
      --> ⊢ ↑((2 * (x + ↑k) + 1) * (x + ↑k + 1) ^ 2 * ↑X) * zp a b cc (↑top) (↑X) x k + ↑(nums (↑top) x (k + 1)) * gp a b cc x (k + 2) = … + (↑↑(X * (2 * k + 1) * (k + 1) * (k + 1)) * zp a b cc (↑top) (↑X) x k + ↑↑(X * (6 * k + 4) * (k + 1)) * (↑x * zp a b cc (↑top) (↑X) x k) + ↑↑(X * (6 * k + 5)) * … + …)
      push_cast; /-> ⊢ (2 * (↑x + ↑k) + 1) * (↑x + ↑k + 1) ^ 2 * ↑X * zp a b cc (↑top) (↑X) x k + … = … + (↑X * (2 * ↑k + 1) * (↑k + 1) * (↑k + 1) * zp a b cc (↑top) (↑X) x k + ↑X * (6 * ↑k + 4) * (↑k + 1) * (↑x * zp a b cc (↑top) (↑X) x k) + ↑X * (6 * ↑k + 5) * … + ↑X * 2 * …) -/ ring
    --> i : ℕ  ⊢ (long)
    simp only [summed.eq_1 (k + 1), k.succ_ne_zero, if_false, Nat.add_sub_cancel]; split_ifs
    --> h✝ : 7 * (k + 1) / 2 + 4 < i  ⊢ (cx fun f => ∑ x ∈ range (L + 1), 0) = 0
    · simp [cx_zero]
    --> h✝ : ¬7 * (k + 1) / 2 + 4 < i  ⊢ (long)
    simp only [sum_add_distrib, ← mul_sum, cx_add, cx_mul]; rfl

lemma sum_value (e r f u : ℕ) {m n : ℕ} (h1 : m ≤ L) (h2 : m < n) : ∑ l ∈ range n, value e r f u m l =
    ∑ i ∈ range (count e), (((J - u) * K + r : ℕ) : ℝ) ^ i * ∑ l ∈ range (L + 1), entry e r f i l := by
  have : ∀ l, value e r f u m l = ∑ i ∈ range (count e), (((J - u) * K + r : ℕ) : ℝ) ^ i * cut L (entry e r f i) m l := fun l => by
    --> l : ℕ
    --> ⊢ value e r f u m l = ∑ i ∈ range (count e), ↑((J - u) * K + r) ^ i * cut L (entry e r f i) m l
    rw [value]; generalize (((J - u) * K + r : ℕ) : ℝ) = x
    --> x : ℝ
    --> ⊢ (if m < l then 0 else poly (l + 1 - m) e r f l x (count e)) = ∑ i ∈ range (count e), x ^ i * cut L (entry e r f i) m l
    rw [horner_eq (F := poly _ e r f l x) (c := coef (l + 1 - m) e r f l) (w := x) (by rw [poly]; rfl) fun m _ => by rw [poly]; /-> h1 : m✝ ≤ L;  h2 : m✝ < n;  x✝ : m < count e  ⊢ (if m + 1 = 0 then 0 else coef (l + 1 - m✝) e r f l (count e - (m + 1)) + x * poly (l + 1 - m✝) e r f l x (m + 1 - 1)) = coef (l + 1 - m✝) e r f l (count e - (m + 1)) + x * poly (l + 1 - m✝) e r f l x m -/ rfl]
    --> ⊢ (if m < l then 0 else ∑ i ∈ range (count e), coef (l + 1 - m) e r f l i * x ^ i) = …
    rcases lt_trichotomy l m with h | h | h
    --> h : l < m
    · simp [cut, coef, h, h.not_gt, show l + 1 - m = 0 by omega, mul_comm]
    --> h : l = m
    · simp [cut, coef, h, mul_comm]
    --> h : m < l
    · simp [cut, h, h.not_gt, h.ne']
  simp only [this]; rw [sum_comm]
  --> ⊢ ∑ y ∈ range (count e), ∑ x ∈ range n, ↑((J - u) * K + r) ^ y * cut L (entry e r f y) m x = …
  simp only [← mul_sum, sum_cut _ h1 h2, val]

/-! ### The recurrence -/

def polyAt (e r u : ℕ) (f : ℕ) : ℝ :=
  ∑ i ∈ range (count e), (((J - u) * K + r : ℕ) : ℝ) ^ i * ∑ l ∈ range (L + 1), entry e r f i l

lemma polyAt_eq {r : ℕ} (hr : r < 2) (u : ℕ) {x : ℝ} (hx : ((J - u) * K + r : ℕ) = x) :
    cx (polyAt 0 r u) = gp a b cc x (K + 1 - r) ∧ cx (polyAt 1 r u) = eb b (x + (K - r : ℕ)) * gp a b cc x (K - r) ∧
      cx (polyAt 2 r u) = zp a b cc top X x (K - 1 - r) := by
  have := K_ge
  --> this : 2 ≤ K
  have e : ∀ e, cx (polyAt e r u) = ∑ i ∈ range (count e), (cx fun f => ∑ l ∈ range (L + 1), entry e r f i l) * x ^ i := fun e => by
    --> e : ℕ
    --> ⊢ cx (polyAt e r u) = ∑ i ∈ range (count e), (cx fun f => ∑ l ∈ range (L + 1), entry e r f i l) * ↑x ^ i
    unfold polyAt; rw [cx_sum, hx]; simp only [cx_mul, ofReal_pow]; /-> ⊢ (∑ x_1 ∈ range (count e), ↑x ^ x_1 * cx fun f => ∑ l ∈ range (L + 1), entry e r f x_1 l) = … -/ simp only [mul_comm]
  refine ⟨?_, ?_, ?_⟩ <;> rw [e]
  --> ⊢ ∑ i ∈ range (count 0), (cx fun f => ∑ l ∈ range (L + 1), entry 0 r f i l) * ↑x ^ i = gp a b cc x (K + 1 - r)
  · rw [← Pol.eval (fun x => gpol x (K + 1 - r) (by omega)) (by fun_prop) (n := count 0) (by simp [count, P]; /-> ⊢ 3 * (K + 1 - r - 1) / 2 < 3 * K / 2 + 3 -/ omega)]
    --> ⊢ … = ∑ i ∈ range (count 0), cx (gval (K + 1 - r) (i + 3)) * ↑x ^ i
    simp [entry, val_gword]
  --> ⊢ ∑ i ∈ range (count 1), (cx fun f => ∑ l ∈ range (L + 1), entry 1 r f i l) * ↑x ^ i = …
  · rw [← Pol.eval (fun x => epol x hr) (by unfold eb; fun_prop) (n := count 1) (by simp [count, P]; /-> ⊢ 3 * (K + 1) / 2 < 3 * K / 2 + 3 -/ omega)]
    --> ⊢ … = ∑ i ∈ range (count 1), cx (gval (K + 2 + r) (i + 3)) * ↑x ^ i
    simp [entry, val_gword]
  --> ⊢ ∑ i ∈ range (count 2), (cx fun f => ∑ l ∈ range (L + 1), entry 2 r f i l) * ↑x ^ i = zp a b cc (↑top) (↑X) x (K - 1 - r)
  · rw [← Pol.eval (fun x => zpol x (K - 1 - r) (by omega)) (zp_cont _ _ _ _ _ _) (n := count 2) (by simp [count, PZ]; /-> ⊢ 7 * (K - 1 - r) / 2 < 7 * K / 2 + 3 -/ omega)]
    --> ⊢ … = ∑ i ∈ range (count 2), (cx fun f => ∑ l ∈ range (L + 1), summed (K - 1 - r) l f (i + 3)) * ↑x ^ i
    simp [entry]

def mval : Nd := ∑ p ∈ range L, MW p + MY

lemma mval_eq (F : Facts) {u : ℕ} (u0 : 0 < u) (hu : u ≤ J) (r : ℕ) : downs u * cx (mval u r) =
    (down (((J - u) * K : ℕ) + K - 1) * (if r = 0 then 1 else up ((J - u) * K : ℕ)) : ℝ) * cx (polyAt 2 r u) +
      ups u * (cx (polyAt 0 r u) * cx (mval (u - 1) 0) + cx (polyAt 1 r u) * cx (mval (u - 1) 1)) := by
  obtain ⟨o1, o2⟩ := F.1 u (by omega)
  --> o1 : offset u ≤ length u;  o2 : length u ≤ L
  have R : Rounds sysM L MW MS MR := roundM
  have key := fun f => R.solve (Y := MY) (u := u) (v := r) (f := f) (fun x => cross f (polyAt 0 r u 0) (polyAt 0 r u 1)
      (polyAt 1 r u 0) (polyAt 1 r u 1) (x (u - 1) 0 f) (x (u - 1) 0 (1 - f)) (x (u - 1) 1 f) (x (u - 1) 1 (1 - f)))
    (fun x y => by unfold cross; /-> f : ℕ;  x y : Nd  ⊢ (long) -/ split_ifs <;> simp only [Pi.add_apply] <;> ring)
    (fun p x => by
      --> f p : ℕ;  x : Nd
      --> ⊢ ∑ l ∈ range (L - p + 1), sysM.op p l x u r f = cross f (polyAt 0 r u 0) (polyAt 0 r u 1) (polyAt 1 r u 0) (polyAt 1 r u 1) (x (u - 1) 0 f) (x (u - 1) 0 (1 - f)) (x (u - 1) 1 f) (x (u - 1) 1 (1 - f))
      have s : ∀ e f, ∑ l ∈ range (L - p + 1), cut L (block e r f · u) (length u - p) l = polyAt e r u f := fun e f =>
        (sum_cut _ (by omega) (by omega)).trans (sum_value e r f u o2 (by omega))
      have : ∀ l x0 x1 x2 x3, mterm p l u r f x0 x1 x2 x3 = cross f (cut L (block 0 r 0 · u) (length u - p) l)
          (cut L (block 0 r 1 · u) (length u - p) l) (cut L (block 1 r 0 · u) (length u - p) l)
          (cut L (block 1 r 1 · u) (length u - p) l) x0 x1 x2 x3 := fun l _ _ _ _ => by
        --> l : ℕ;  x✝³ x✝² x✝¹ x✝ : ℝ
        --> ⊢ mterm p l u r f x✝³ x✝² x✝¹ x✝ = cross f (cut L (fun x => block 0 r 0 x u) (length u - p) l) (cut L (fun x => block 0 r 1 x u) (length u - p) l) (cut L (fun x => block 1 r 0 x u) (length u - p) l) (cut L (fun x => block 1 r 1 x u) (length u - p) l) x✝³ x✝² x✝¹ x✝
        have : ∀ e f m, rest e r f m u = Numerics.after e r f m u := fun e f m => ite_eq_right_iff.2 fun h => h ▸ rfl
        simp only [mterm, cut, this, Numerics.after]; split_ifs <;> simp [cross]
      simp only [sysM, this, cross]
      split_ifs <;> simp only [sum_add_distrib, sum_sub_distrib, ← sum_mul, s])
    (show dens X ((J - u) * K : ℕ) K ≠ 0 from (prod_pos fun k _ => dn_pos X_pos (by positivity)).ne')
    (by rw [MY]; simp only [show u - 1 < u by omega, if_true]; /-> f : ℕ  ⊢ (MR u r f + ups u * mterm L 0 u r f (MY (u - 1) 0 f) (MY (u - 1) 0 (1 - f)) (MY (u - 1) 1 f) (MY (u - 1) 1 (1 - f))) / downs u = (MR u r f + sysM.al u * sysM.op L 0 MY u r f) / sysM.de u -/ rfl)
  --> key : ∀ (f : ℕ), sysM.de u * (∑ p ∈ range L, MW p + MY) u r f = (val L fun x => sysM.rhs x u r f) + sysM.al u * cross f (polyAt 0 r u 0) (polyAt 0 r u 1) (polyAt 1 r u 0) (polyAt 1 r u 1) ((∑ p ∈ range L, MW p + MY) (u - 1) 0 f) ((∑ p ∈ range L, MW p + MY) (u - 1) 0 (1 - f)) ((∑ p ∈ range L, MW p + MY) (u - 1) 1 f) ((∑ p ∈ range L, MW p + MY) (u - 1) 1 (1 - f))
  have rhs : ∀ f, val L (mrhs · u r f) =
      down (((J - u) * K : ℕ) + K - 1) * (if r = 0 then 1 else up ((J - u) * K : ℕ)) * polyAt 2 r u f := fun f => by
    --> f : ℕ  ⊢ (val L fun x => mrhs x u r f) = … * polyAt 2 r u f
    rw [val, show L + 1 = offset u + (L + 1 - offset u) by omega, sum_range_add,
      sum_eq_zero fun l hl => show mrhs l u r f = 0 from if_pos (.inr (mem_range.1 hl)), zero_add, polyAt,
      ← sum_value 2 r f u (m := length u - offset u) (n := L + 1 - offset u) (by omega) (by omega), mul_sum]
    --> ⊢ ∑ x ∈ range (L + 1 - offset u), mrhs (offset u + x) u r f = ∑ i ∈ range (L + 1 - offset u), … * value 2 r f u (length u - offset u) i
    exact sum_congr rfl fun l _ => by rw [mrhs, if_neg (by omega), Nat.add_sub_cancel_left]
  simp only [sysM, rhs, ← mval.eq_1] at key
  --> key : ∀ (f : ℕ), downs u * mval u r f = (down (↑((J - u) * K) + ↑K - 1) * if r = 0 then 1 else up ↑((J - u) * K)) * polyAt 2 r u f + ups u * cross f (polyAt 0 r u 0) (polyAt 0 r u 1) (polyAt 1 r u 0) (polyAt 1 r u 1) (mval (u - 1) 0 f) (mval (u - 1) 0 (1 - f)) (mval (u - 1) 1 f) (mval (u - 1) 1 (1 - f))
  generalize down _ * _ = t at key ⊢
  --> t : ℝ;  key : ∀ (f : ℕ), downs u * mval u r f = t * polyAt 2 r u f + …
  --> ⊢ ↑(downs u) * cx (mval u r) = ↑t * cx (polyAt 2 r u) + …
  apply Complex.ext <;> simp only [cx, re_ofReal_mul, im_ofReal_mul, key] <;> simp [cross] <;> left <;> ring

lemma mval_back (F : Facts) (u : ℕ) : u ≤ J → (cx (mval u 0), cx (mval u 1)) =
    back a b cc top X (u * K) ((J - u) * K : ℕ) (cx (mval 0 0), cx (mval 0 1)) := by
  induction u with
  --> ⊢ 0 ≤ J → (cx (mval 0 0), cx (mval 0 1)) = back Numerics.a b cc (↑top) (↑X) (0 * K) ↑((J - 0) * K) (cx (mval 0 0), cx (mval 0 1))
  | zero => simp [back]
  | succ u ih =>
    --> ih : u ≤ J → (cx (mval u 0), cx (mval u 1)) = back Numerics.a b cc (↑top) (↑X) (u * K) ↑((J - u) * K) (cx (mval 0 0), cx (mval 0 1))
    --> ⊢ u + 1 ≤ J → (cx (mval (u + 1) 0), cx (mval (u + 1) 1)) = back Numerics.a b cc (↑top) (↑X) ((u + 1) * K) ↑((J - (u + 1)) * K) (cx (mval 0 0), cx (mval 0 1))
    intro hu
    --> hu : u + 1 ≤ J
    --> ⊢ … = back a b cc (↑top) (↑X) ((u + 1) * K) ↑((J - (u + 1)) * K) (cx (mval 0 0), cx (mval 0 1))
    have e0 := mval_eq F (u := u + 1) (by omega) hu 0
    --> e0 : ↑(downs (u + 1)) * cx (mval (u + 1) 0) = ↑(down (↑((J - (u + 1)) * K) + ↑K - 1) * if 0 = 0 then 1 else up ↑((J - (u + 1)) * K)) * cx (polyAt 2 0 (u + 1)) + ↑(ups (u + 1)) * (cx (polyAt 0 0 (u + 1)) * cx (mval (u + 1 - 1) 0) + cx (polyAt 1 0 (u + 1)) * cx (mval (u + 1 - 1) 1))
    have e1 := mval_eq F (u := u + 1) (by omega) hu 1
    --> e1 : ↑(downs (u + 1)) * cx (mval (u + 1) 1) = ↑(down (↑((J - (u + 1)) * K) + ↑K - 1) * if 1 = 0 then 1 else up ↑((J - (u + 1)) * K)) * cx (polyAt 2 1 (u + 1)) + ↑(ups (u + 1)) * (cx (polyAt 0 1 (u + 1)) * cx (mval (u + 1 - 1) 0) + cx (polyAt 1 1 (u + 1)) * cx (mval (u + 1 - 1) 1))
    obtain ⟨x, hx⟩ : ∃ x : ℝ, ((J - (u + 1)) * K : ℕ) = x := ⟨_, rfl⟩
    have x0 : 0 ≤ x := hx ▸ Nat.cast_nonneg _
    obtain ⟨a0, a1, a2⟩ := polyAt_eq two_pos (u + 1) (x := x) hx
    --> a0 : cx (polyAt 0 0 (u + 1)) = gp a b cc x (K + 1 - 0)
    --> a1 : cx (polyAt 1 0 (u + 1)) = eb b (x + ↑(K - 0)) * gp a b cc x (K - 0)
    --> a2 : cx (polyAt 2 0 (u + 1)) = zp a b cc (↑top) (↑X) x (K - 1 - 0)
    obtain ⟨b0, b1, b2⟩ := polyAt_eq one_lt_two (u + 1) (x := x + 1) (by rw [Nat.cast_add_one, hx])
    --> b0 : cx (polyAt 0 1 (u + 1)) = gp a b cc (x + 1) (K + 1 - 1)
    --> b1 : cx (polyAt 1 1 (u + 1)) = eb b (x + 1 + ↑(K - 1)) * gp a b cc (x + 1) (K - 1)
    --> b2 : cx (polyAt 2 1 (u + 1)) = zp a b cc (↑top) (↑X) (x + 1) (K - 1 - 1)
    have hd : downs (u + 1) = dens X x K := by rw [← hx]; /-> ⊢ downs (u + 1) = dens (↑X) (↑((J - (u + 1)) * K)) K -/ rfl
    have hn : ups (u + 1) = nums top x K := by rw [← hx]; /-> ⊢ ups (u + 1) = nums (↑top) (↑((J - (u + 1)) * K)) K -/ rfl
    have d0 : (dens X x K : ℂ) ≠ 0 := ofReal_ne_zero.2 (prod_pos fun k _ => dn_pos X_pos (by positivity)).ne'
    have hy : x + K = ((J - u) * K : ℕ) := by
      rw [← hx, show J - u = J - (u + 1) + 1 by omega, add_one_mul, Nat.cast_add]
    rw [a0, a1, a2, hd, hn, hx, Nat.add_sub_cancel, if_pos rfl] at e0
    --> e0 : ↑(dens (↑X) x K) * cx (mval (u + 1) 0) = ↑(down (x + ↑K - 1) * 1) * zp a b cc (↑top) (↑X) x (K - 1 - 0) + ↑(nums (↑top) x K) * (gp a b cc x (K + 1 - 0) * cx (mval u 0) + eb b (x + ↑(K - 0)) * gp a b cc x (K - 0) * cx (mval u 1))
    rw [b0, b1, b2, hd, hn, hx, Nat.add_sub_cancel, if_neg one_ne_zero] at e1
    --> e1 : ↑(dens (↑X) x K) * cx (mval (u + 1) 1) = ↑(down (x + ↑K - 1) * up x) * zp a b cc (↑top) (↑X) (x + 1) (K - 1 - 1) + ↑(nums (↑top) x K) * (gp a b cc (x + 1) K * cx (mval (u + 1 - 1) 0) + eb b (x + 1 + ↑(K - 1)) * gp a b cc (x + 1) (K - 1) * cx (mval (u + 1 - 1) 1))
    rw [add_one_mul, add_comm _ K, back_add, hx, hy, ← ih (by omega)]
    --> ⊢ (cx (mval (u + 1) 0), cx (mval (u + 1) 1)) = back a b cc (↑top) (↑X) K x (cx (mval u 0), cx (mval u 1))
    obtain ⟨k, hk⟩ : ∃ k, K = k + 2 := ⟨K - 2, by have := K_ge; /-> this : 2 ≤ K  ⊢ K = K - 2 + 2 -/ omega⟩
    refine Prod.ext (mul_left_cancel₀ d0 (e0.trans ?_)) (mul_left_cancel₀ d0 (e1.trans ?_))
    --> ⊢ ↑(down (x + ↑K - 1) * 1) * zp a b cc (↑top) (↑X) x (K - 1 - 0) + ↑(nums (↑top) x K) * (gp a b cc x (K + 1 - 0) * cx (mval u 0) + eb b (x + ↑(K - 0)) * gp a b cc x (K - 0) * cx (mval u 1)) = ↑(dens (↑X) x K) * (back a b cc (↑top) (↑X) K x (cx (mval u 0), cx (mval u 1))).1
    · rw [hk, back_fst _ _ _ _ X_pos x0]
      congr 3; simp only [down, dn]; push_cast; /-> ⊢ (2 * (x + (↑k + 2) - 1) + 1) * (x + (↑k + 2) - 1 + 1) ^ 2 * ↑X * 1 = (2 * (x + (↑k + 1)) + 1) * (x + (↑k + 1) + 1) ^ 2 * ↑X -/ ring
    --> ⊢ ↑(down (x + ↑K - 1) * up x) * zp a b cc (↑top) (↑X) (x + 1) (K - 1 - 1) + ↑(nums (↑top) x K) * (gp a b cc (x + 1) K * cx (mval (u + 1 - 1) 0) + eb b (x + 1 + ↑(K - 1)) * gp a b cc (x + 1) (K - 1) * cx (mval (u + 1 - 1) 1)) = ↑(dens (↑X) x K) * (back a b cc (↑top) (↑X) K x (cx (mval u 0), cx (mval u 1))).2
    · rw [hk, back_snd _ _ _ _ X_pos x0]
      congr 2; simp only [down, dn, up, nm]; push_cast; /-> ⊢ (2 * (↑x + (↑k + 2) - 1) + 1) * (↑x + (↑k + 2) - 1 + 1) ^ 2 * ↑X * (↑x ^ 2 - ↑top ^ 2) = (2 * (↑x + 1 + ↑k) + 1) * (↑x + 1 + ↑k + 1) ^ 2 * ↑X * (↑x ^ 2 - ↑top ^ 2) -/ ring

theorem bounds (F : Facts) : Claim (-(lam + 1 / 10 ^ digits)) ∧ ¬Claim (-(lam - 1 / 10 ^ digits)) := by
  obtain ⟨⟨l0, l1, -⟩, ⟨g9, hg⟩, ⟨r0, r1⟩, -⟩ := F.2.2.2.2.2.2
  --> l0 : 1 / 10 ^ digits ≤ lam;  l1 : lam ≤ 1;  g9 : 9 ≤ growth
  --> hg : ↑top - Numerics.slope * (1 + (rexp 1 + rexp (-1)) / 2) + (Numerics.slope * 2 / ↑X + (|a| + 2)) ^ 2 / 4 ≤ growth
  --> r0 : 0 < hyp (result 1 0) (result 1 1)
  --> r1 : (1 + (|result 0 0| + |result 0 1|)) * (46400 * rexp (501 + growth)) / (eps * hyp (result 1 0) (result 1 1)) ≤ 1
  have hv := mval_back F J le_rfl
  --> hv : (cx (mval J 0), cx (mval J 1)) = back a b cc (↑top) (↑X) (J * K) ↑((J - J) * K) (cx (mval 0 0), cx (mval 0 1))
  have res : ∀ r, mval J r = result r := fun r => by ext f; /-> r f : ℕ  ⊢ mval J r f = result r f -/ simp only [mval, result, Pi.add_apply, Finset.sum_apply]
  rw [Nat.sub_self, zero_mul, Nat.cast_zero, show J * K = top + 1 by decide, show cc = c - a * b by rw [c]; ring, res, res] at hv
  --> hv : (cx (result 0), cx (result 1)) = back a b (c - a * b) (↑top) (↑X) (top + 1) 0 (cx (mval 0 0), cx (mval 0 1))
  refine analysis recAD (par F) (by norm_num [a, anum, aden, leastMomentum]) (by linarith [F.2.1.1])
    (fun w hw => ⟨big F two_pos hw, big F one_lt_two hw⟩)
    (fun w hw => hw.elim (fun h => (crude F two_pos (by simpa [sign0] using h)).1)
      fun h => (crude F one_lt_two (by simpa [sign1] using h)).1)
    (line F) top X_pos g9 (by rw [Real.sinh_eq, Real.cosh_eq]; exact hg) hv ?_ (lam_err F) l1 (by positivity) l0
    (le_of_eq (by rw [eps]; generalize (10 : ℝ) ^ digits = x; /-> x : ℝ  ⊢ 24 * (lam / x / 24) = 1 / x * lam -/ ring))
  --> ⊢ (1 + ‖(cx (result 0), cx (result 1)).1‖) * (46400 * rexp (501 + growth)) ≤ eps * ‖(cx (result 0), cx (result 1)).2‖
  rw [div_le_one (mul_pos (eps_pos F) r0), hyp_eq] at r1
  --> r1 : (1 + (|result 0 0| + |result 0 1|)) * (46400 * rexp (501 + growth)) ≤ eps * ‖cx (result 1)‖
  refine le_trans ?_ r1
  --> ⊢ … ≤ (1 + (|result 0 0| + |result 0 1|)) * (46400 * rexp (501 + growth))
  gcongr; /-> ⊢ ‖(cx (result 0), cx (result 1)).1‖ ≤ |result 0 0| + |result 0 1| -/ exact norm_le_abs_re_add_abs_im _

/-! ### The decimals -/

def parts : List ℕ := [384505650185996221828241…(117 characters)… (a table of numbers)

def joined (w : ℕ) : ℕ → ℕ
  | 0 => 0
  | n + 1 => joined w n * 10 ^ w + parts.getD n 0

lemma piece_eq (j : ℕ) (hj : j < pieces) : piece j = parts.getD j 0 := by
  unfold pieces at hj
  --> hj : j < 77
  interval_cases j <;> rfl

lemma lam_joined : lam = joined width pieces / 10 ^ (width * pieces) := by
  suffices ∀ n ≤ pieces, ∑ j ∈ range n, piece j / ten * ten⁻¹ ^ j = joined width n / ten ^ n by
    --> this : ∀ n ≤ pieces, ∑ j ∈ range n, piece j / ten * ten⁻¹ ^ j = ↑(joined width n) / ten ^ n
    rw [lam_eq, this _ le_rfl, ten, pow_mul]
  intro n hn
  --> n : ℕ;  hn : n ≤ pieces
  induction n with
  --> hn : 0 ≤ pieces  ⊢ ∑ j ∈ range 0, piece j / ten * ten⁻¹ ^ j = ↑(joined width 0) / ten ^ 0
  | zero => simp [joined]
  | succ n ih =>
    --> ih : n ≤ pieces → ∑ j ∈ range n, piece j / ten * ten⁻¹ ^ j = ↑(joined width n) / ten ^ n
    --> hn : n + 1 ≤ pieces
    --> ⊢ ∑ j ∈ range (n + 1), piece j / ten * ten⁻¹ ^ j = ↑(joined width (n + 1)) / ten ^ (n + 1)
    have : ten ≠ 0 := pow_ne_zero _ (by norm_num)
    rw [sum_range_succ, ih (by omega), piece_eq n hn, joined, inv_pow, Nat.cast_add, Nat.cast_mul, Nat.cast_pow, Nat.cast_ofNat, ← ten]
    --> ⊢ ↑(joined width n) / ten ^ n + ↑(parts.getD n 0) / ten * (ten ^ n)⁻¹ = (↑(joined width n) * ten + ↑(parts.getD n 0)) / ten ^ (n + 1)
    field_simp; /-> ⊢ … * ten ^ (n + 1) = ten ^ n * ten * (↑(joined width n) * ten + ↑(parts.getD n 0)) -/ ring

lemma scientific (m e : ℕ) : (OfScientific.ofScientific m true e : ℝ) = m / 10 ^ e := by
  rw [← Rat.cast_ofScientific, show (OfScientific.ofScientific m true e : ℚ) = Rat.ofScientific m true e from rfl,
    Rat.ofScientific_true_def, Rat.mkRat_eq_div]; simp

theorem decimals {m m' e : ℕ} (h : e = width * pieces ∧ digits ≤ e ∧ m = joined width pieces + 10 ^ (e - digits) ∧
    joined width pieces = m' + 10 ^ (e - digits)) (F : Facts) :
    Claim (-OfScientific.ofScientific m true e) ∧ ¬Claim (-OfScientific.ofScientific m' true e) := by
  obtain ⟨h0, h1, h2, h3⟩ := h
  --> h0 : e = width * pieces;  h1 : digits ≤ e;  h2 : m = joined width pieces + 10 ^ (e - digits)
  --> h3 : joined width pieces = m' + 10 ^ (e - digits)
  have := bounds F
  --> this : Claim (-(lam + 1 / 10 ^ digits)) ∧ ¬Claim (-(lam - 1 / 10 ^ digits))
  rw [lam_joined, ← h0] at this
  --> this : Claim (-(↑(joined width pieces) / 10 ^ e + 1 / 10 ^ digits)) ∧ ¬Claim (-(↑(joined width pieces) / 10 ^ e - 1 / 10 ^ digits))
  generalize joined width pieces = n at *
  --> n : ℕ;  h2 : m = n + 10 ^ (e - digits);  h3 : n = m' + 10 ^ (e - digits)
  --> this : Claim (-(↑n / 10 ^ e + 1 / 10 ^ digits)) ∧ ¬Claim (-(↑n / 10 ^ e - 1 / 10 ^ digits))
  generalize digits = d at *
  --> d : ℕ;  h1 : d ≤ e;  h2 : m = n + 10 ^ (e - d);  h3 : n = m' + 10 ^ (e - d)
  --> this : Claim (-(↑n / 10 ^ e + 1 / 10 ^ d)) ∧ ¬Claim (-(↑n / 10 ^ e - 1 / 10 ^ d))
  have p : (1 : ℝ) / 10 ^ d = (10 ^ (e - d) : ℕ) / 10 ^ e := by
    rw [Nat.cast_pow, Nat.cast_ofNat, pow_sub₀ _ (by norm_num) h1]; /-> ⊢ 1 / 10 ^ d = 10 ^ e * (10 ^ d)⁻¹ / 10 ^ e -/ field_simp
  rw [p, ← add_div, ← sub_div, ← Nat.cast_add, ← h2, h3, Nat.cast_add m', add_sub_cancel_right] at this
  --> this : Claim (-(↑m / 10 ^ e)) ∧ ¬Claim (-(↑m' / 10 ^ e))
  rwa [scientific, scientific]

end BF
end

theorem main : Facts → Claim (-0.038450565018599622182824…(152922 characters)) ∧ ¬Claim (-0.038450565018599622182824…(152922 characters)) :=
  BF.decimals (by decide +kernel)
```
